# Free energy of a quantum antiferromagnet on the breathing kagome lattice: bounds proved in Lean

## Problem

Each cell x of an L by L torus has three spins 1/2 (S = Pauli matrices / 2), called A(x), B(x) and C(x). With T(a, b, c) = a·b + b·c + c·a, the Hamiltonian is

H = Σ over x of [ T(A(x), B(x), C(x)) + (7/10) T(A(x), B(x−(1,0)), C(x−(0,1))) ].

The partition function at inverse temperature 3/2 is Z(L) = trace of exp(−(3/2) H). The number is the limit of log Z(L) / L², with the natural logarithm.

## Result

The exact value is between 2.83634239316392584830231 and 2.83634239344032407191121. The bounds differ by 9.7e-11 of the upper one.

## The claim in Lean 4

```lean
import Mathlib

namespace Problem

noncomputable section

abbrev Cell (L : ℕ) := ZMod L × ZMod L

abbrev Site (L : ℕ) := Cell L × Fin 3

abbrev Config (L : ℕ) := Site L → Bool

variable (L : ℕ) [NeZero L]

/-- The operator `S(p)·S(q)`, which for `p ≠ q` is half the swap of the two spins, minus 1/4. -/
def exchange (p q : Site L) : Matrix (Config L) (Config L) ℝ :=
  Matrix.of fun s t => (if t = s ∘ Equiv.swap p q then 1 / 2 else 0) - (if t = s then 1 / 4 else 0)

def triangle (a b c : Site L) : Matrix (Config L) (Config L) ℝ :=
  exchange L a b + exchange L b c + exchange L c a

def hamiltonian : Matrix (Config L) (Config L) ℝ :=
  ∑ x : Cell L, (triangle L (x, 0) (x, 1) (x, 2)
    + (7 / 10 : ℝ) • triangle L (x, 0) (x - (1, 0), 1) (x - (0, 1), 2))

def partition : ℝ := (NormedSpace.exp ((-3 / 2 : ℝ) • hamiltonian L)).trace

end

end Problem

noncomputable def value : ℝ :=
  Filter.limsup (fun n : ℕ => Real.log (Problem.partition (n + 1)) / ((n : ℝ) + 1) ^ 2) Filter.atTop

def Lower (b : ℝ) : Prop := b ≤ value

def Upper (b : ℝ) : Prop := value ≤ b
```

## Numerical facts for the lower bound

The proof assumes some finite numerical facts, as the proposition `Facts`, with their definitions in the namespace `Numerics`. They were checked in ball arithmetic by a generated program, which isn't shown.

## Proof for the lower bound

Comments that start with `-->` or `/->` are Lean's own output: what is new in the first goal and its hypotheses before the next tactic, apart from very long entries. In them, … is a subterm that hasn't changed since that goal or hypothesis was last shown.

```lean
open Lean Meta in
/-- Only for speed: no linters, and the elaborator forgets the instances and simp lemmas that this file has no use for. -/
elab "#trim " names:str : command => do
  Elab.Command.lintersRef.set #[]
  let used : Std.HashSet String := .ofList (names.getString.splitOn " ")
  let env ← getEnv
  let known (e : Expr) := e.constName?.all fun n => used.contains n.toString || (env.getModuleIdxFor? n).all fun i => env.header.modules[i]!.module.getRoot != `Mathlib
  let basic := [``CoeFun, ``CoeSort, ``Coe, ``CoeTC, ``CoeOut, ``CoeHead, ``CoeTail, ``CoeHTCT, ``CoeDep, ``Real, ``Nat, ``Int, ``Rat, ``NNReal, ``TrivSqZeroExt]
  let wanted (e : InstanceEntry) := known e.val || (e.keys.take 2).any fun | .const c _ => basic.contains c | _ => false
  let env := instanceExtension.modifyState env fun s => { s with discrTree := (s.discrTree.values.filter wanted).foldl (fun t e => t.insertKeyValue e.keys e) {} }
  setEnv <| simpExtension.modifyState env fun s => { s with post := (s.post.values.filter fun e => e.rfl || e.backwardRfl || known e.proof).foldl (fun t e => t.insertKeyValue e.keys e) {} }
#trim "… (36800 characters of data)"

section -- K.Spec

/-! Generated by gen/pre.py. -/
namespace Numerics
theorem impMap {a b c : Prop} (h : ¬a ∨ b) (f : b → c) : a → c := fun x => f (h.resolve_left (not_not_intro x))
theorem allMap {n : ℕ} {p q : ℕ → Prop} (h : ∀ i, i < n → p i) (f : ∀ {i}, p i → q i) : ∀ i, i < n → q i := fun i hi => f (h i hi)
theorem andMap {a b c d : Prop} (h : a ∧ b) (f : a → c) (g : b → d) : c ∧ d := h.imp f g
theorem orMap {a b c d : Prop} (h : a ∨ b) (f : a → c) (g : b → d) : c ∨ d := h.imp f g
theorem ite1 {c : Prop} {_ : Decidable c} {x k a : ℕ} (h : (if c then x else bad k a) = 1) : c ∧ x = 1 := by
  by_cases hc : c
  · exact ⟨hc, by rwa [if_pos hc] at h⟩
  · simp [hc, bad] at h
open Classical in
noncomputable def cite {α : Type} (c : Prop) (x y : α) : α := if c then x else y
theorem ite_cite {α : Type} {c : Prop} {d : Decidable c} (x y : α) : @ite α c d x y = cite c x y := by unfold cite; congr
theorem cold {c : Prop} (x y : ℕ) : cite (0 = 1 ∧ c) x y = y ∧ cite (0 = 2 ∧ c) x y = y ∧ cite (1 = 2 ∧ c) x y = y := by simp [cite]
theorem dead (x y : ℕ) : cite (0 = 1) x y = y ∧ cite (late 0 = 1) x y = y := by simp [cite, late]
theorem likely {c : Prop} : c ∨ 0 < Numerics.nil ∨ 0 < never ∨ 0 < nix ↔ c := by simp [Numerics.nil, never, nix]
theorem tagged {k : ℕ} (x y : ℕ) : cite (k ≤ k) x y = x := by simp [cite]


set_option allowUnsafeReducibility true in
attribute [irreducible] Numerics.junk Numerics.bulk Numerics.nw Numerics.nsh Numerics.ng Numerics.npm Numerics.nsp Numerics.nt Numerics.nf Numerics.nsc Numerics.nfr Numerics.nex Numerics.nslot Numerics.njob Numerics.ndat Numerics.jmax Numerics.ncon Numerics.osh Numerics.og Numerics.oi Numerics.osp Numerics.ot Numerics.ofa Numerics.osc Numerics.oex Numerics.oxp Numerics.ofr Numerics.oinc Numerics.ojob Numerics.odat Numerics.ocon Numerics.oif Numerics.depth Numerics.cgr Numerics.dmax Numerics.mmax Numerics.hmax Numerics.npatch Numerics.t_e1 Numerics.t_ee Numerics.t_U Numerics.t_I Numerics.t_R Nu … (3886 more characters)

set_option genInjectivity false in
set_option genSizeOf false in
structure Job where
  J : ℕ
  fr : ℕ → ℕ
  ls : ℕ → ℕ → ℕ
  nj : ℕ → ℕ
  cm : ℕ → ℕ
  cum : ℕ → ℕ → ℕ
  lmu : ℕ → ℕ
  lpn : ℕ → ℕ
  pp : ℕ → ℕ
  pof : ℕ → ℕ
  lu : ℕ → ℕ
  db : ℕ → ℕ → ℕ
  dct : ℕ → ℕ
  val : ℕ → ℕ → ℕ
  vc : ℕ → ℕ
  vr : ℕ → ℕ
  vA : ℕ → ℕ
  vw : ℕ → ℕ
  vmode : ℕ → ℕ
  ve : ℕ → ℕ
  hp : ℕ → ℕ
  hpar : ℕ → ℕ
  lX : ℕ → ℕ
  lY : ℕ → ℕ
  lwid : ℕ → ℕ
  own : ℕ → ℕ
  nobj : ℕ → ℕ
  lw : ℕ → ℕ
  tot : ℕ → ℕ
  rng : ℕ → ℕ
  dec : ℕ → ℕ
  sp : ℕ → ℕ
  slt : ℕ → ℕ
  vseg : ℕ → ℕ
  sst : ℕ → ℕ
  nch : ℕ → ℕ
  sad : ℕ → ℕ
  tst : ℕ → ℕ
  opw : ℕ → ℕ
  orow : ℕ → ℕ
  bd : ℕ → ℕ
  td : ℕ → ℕ
  sd : ℕ → ℕ
  nd : ℕ → ℕ
  vu : ℕ → ℕ
  hz : ℕ → ℕ
  hb : ℕ → ℕ
  hi0 : ℕ → ℕ
  mem : ℕ → ℕ
  hat : ℕ → ℝ

-- Left out here: 105 repetitive declarations (CoefOK, of, HeadOK, …, Plain).
theorem Plain.of {«f» : ℕ} (hh : Plain_ «f» = 1) : Plain «f» := by
  unfold Plain_ at hh
  --> hh : (if ldiff (fpm f) 0 npm 0 (nl (flay f)) = 0 then 1 else bad 777236 f) = 1
  have hh0 := ite1 hh
  --> hh0 : ldiff (fpm f) 0 npm 0 (nl (flay f)) = 0 ∧ 1 = 1
  exact ⟨hh0.1⟩

-- Left out here: 45 repetitive declarations (Factor, of, BStep, …, Result).
theorem Result.of {«n» : ℕ} (hh : Result_ «n» = 1) : Result «n» := by
  unfold Result_ at hh
  have hh0 := ite1 hh
  have hh1 := ite1 hh0.2
  have hh2 := ite1 hh1.2
  have hh3 := ite1 hh2.2
  have hh4 := ite1 hh3.2
  --> hh4 : ((∀ r < 9, Sweeps_ r (which r 0 0) (which r 0 1) = 1) ∧ Sweeps_ 9 (which 9 0 0) (which 9 0 1) = 1) ∧ (if ∀ k < hmax + 1, Swept_ (which n 2 (k + 5)) n 3 (hmax + 5) 2 (k + 5) 1e-3 (drift k) = 1 then if lowb ≤ centre - width_ then if centre + width_ ≤ upb then 1 else bad 777418 n else bad 777419 n else bad 777420 n) = 1
  have hh5 := ite1 hh4.2
  --> hh5 : (∀ k < hmax + 1, Swept_ (which n 2 (k + 5)) n 3 (hmax + 5) 2 (k + 5) 1e-3 (drift k) = 1) ∧ (if lowb ≤ centre - width_ then if centre + width_ ≤ upb then 1 else bad 777418 n else bad 777419 n) = 1
  have hh6 := ite1 hh5.2
  --> hh6 : lowb ≤ centre - width_ ∧ (if centre + width_ ≤ upb then 1 else bad 777418 n) = 1
  have hh7 := ite1 hh6.2
  --> hh7 : centre + width_ ≤ upb ∧ 1 = 1
  exact ⟨hh0.1,
    (andMap hh1.1 (fun h722 => (RingOK.of h722)) (fun h722 => (RingOK.of h722))),
    (allMap hh2.1 (fun h725 => (allMap h725 (fun h726 => (Cost.of h726))))),
    (andMap hh3.1 (fun h728 => h728) (fun h728 => (allMap h728 (fun h729 => (allMap h729 (fun h730 => (impMap h730 (fun h731 => (Steps.of h731))))))))),
    (andMap hh4.1 (fun h733 => (allMap h733 (fun h734 => (Sweeps.of h734)))) (fun h733 => (Sweeps.of h733))),
    (allMap hh5.1 (fun h737 => (Swept.of h737))),
    hh6.1,
    hh7.1⟩

-- Left out here: 23 repetitive declarations (mu, wlo, wid, …, dctB).

noncomputable def Job.dctC (Z : Job) («q» : ℕ) : ℕ := ((Numerics.Job.dct Z «q»))

-- Left out here: 10 repetitive declarations (ndI, ndR, decI, …, mac1).

theorem mac1I_eq («x0» : ℕ) («y0» : ℕ) («m» : ℕ) : mac1I «x0» «y0» «m» Numerics.nil Numerics.nil Numerics.nil Numerics.nil Numerics.nil Numerics.nil Numerics.nil Numerics.nil Numerics.nil Numerics.nil Numerics.nil Numerics.nil Numerics.nil Numerics.nil Numerics.nil Numerics.nil Numerics.nil Numerics.nil Numerics.nil Numerics.nil Numerics.nil Numerics.nil Numerics.nil Numerics.nil Numerics.nil Numerics.nil Numerics.nil Numerics.nil Numerics.nil Numerics.nil Numerics.nil Numerics.nil Numerics.nil Numerics.nil Numerics.nil Numerics.nil Numerics.nil Numerics.nil Numerics.nil Numerics.nil Numerics.nil Numerics.nil Numerics.nil Numerics.nil Numerics.nil Numerics.nil Numerics.nil Numerics.nil Numerics.nil Numerics.nil Numerics.nil Numerics.nil Numerics.nil Numerics.nil Numerics.nil Numerics.nil Numerics.nil Numerics.nil Numerics.nil Numerics.nil Numerics.nil Numerics.nil Numerics.nil Numerics.nil Numerics.nil Numerics.nil Numerics.nil Numerics.nil Numerics.nil Numerics.nil Numerics.nil Numerics.nil Numerics.nil Numerics.nil Numerics.nil Numerics.nil Numerics.nil Numerics.nil Numerics.nil Numerics.nil Numerics.nil Numerics.nil Numerics.nil Numerics.nil Numerics.nil Numerics.nil Numerics.nil Numerics.nil Numerics.nil Numerics.nil Numerics.nil Numerics.nil Numerics.nil Numerics.nil Numerics.nil Numerics.nil Numerics.nil Numerics.nil Numerics.nil Numerics.nil Numerics.nil Numerics.nil Numerics.nil Numerics.nil Numerics.nil Numerics.nil Numerics.nil Numerics.nil Numerics.nil Numerics.nil Numerics.nil Numerics.nil Numerics.nil Numerics.nil Numerics.nil Numerics.nil Numerics.nil Numerics.nil Numerics.nil Numerics.nil Numerics.nil Numerics.nil Numerics.nil Numerics.nil Numerics.nil Numerics.nil Numerics.nil Numerics.nil Numerics.nil Numerics.nil Numerics.nil Numerics.nil Numerics.nil Numerics.nil Numerics.nil Numerics.nil Numerics.nil Numerics.nil Numerics.nil Numerics.nil Numerics.nil Numerics.nil Numerics.nil Numerics.nil Numerics.nil Numerics.nil Numerics.nil Numerics.nil Numerics.nil Numerics.nil Numerics.nil Numerics.nil Numerics.nil Numerics.nil Numerics.nil Numerics.nil Numerics.nil Numerics.nil Numerics.nil Numerics.nil Numerics.nil Numerics.nil Numerics.nil Numerics.nil Numerics.nil Numerics.nil Numerics.nil Numerics.nil Numerics.nil Numerics.nil Numerics.nil Numerics.nil Numerics.nil Numerics.nil Numerics.nil Numerics.nil Numerics.nil Numerics.nil Numerics.nil Numerics.nil = Numerics.mac1 «x0» «y0» «m» := id rfl

noncomputable def mac4 («x0» : ℕ) («y0» : ℕ) («x1» : ℕ) («y1» : ℕ) («x2» : ℕ) («y2» : ℕ) («x3» : ℕ) («y3» : ℕ) («m» : ℕ) : ℕ := (let «ts0» : ℕ := («x0» + «y0»); let «th0» : ℕ := ((Numerics.«hi» «x0») * (Numerics.«hi» «y0»)); let «l0» : ℕ := ((Numerics.«lo» «x0») * (Numerics.«lo» «y0»)); let «tc0» : … (the rest restates the numerics in Lean)

theorem mac4I_eq («x0» : ℕ) («y0» : ℕ) («x1» : ℕ) («y1» : ℕ) («x2» : ℕ) («y2» : ℕ) («x3» : ℕ) («y3» : ℕ) («m» : ℕ) : mac4I «x0» «y0» «x1» «y1» «x2» «y2» «x3» «y3» «m» Numerics.nil Numerics.nil Numerics.nil Numerics.nil Numerics.nil Numerics.nil Numerics.nil Numerics.nil Numerics.nil Numerics.nil Numerics.nil Numerics.nil Numerics.nil Numerics.nil Numerics.nil Numerics.nil Numerics.nil Numerics.nil Numerics.nil Numerics.nil Numerics.nil Numerics.nil Numerics.nil Numerics.nil Numerics.nil Numerics.nil Numerics.nil Numerics.nil Numerics.nil Numerics.nil Numerics.nil Numerics.nil Numerics.nil Nume … (5253 more characters)

-- Left out here: 191 repetitive declarations (quad, one, singles, …, of).

noncomputable def Job.vcode (Z : Job) («V» : ℕ) : ℕ := ((((16 : ℕ) * (Numerics.Job.pp Z (Numerics.Job.vc Z «V»))) + ((4294967296 : ℕ) * (Numerics.Job.vr Z «V»))))

-- Left out here: 83 repetitive declarations (CodeOK_, CodeOK, of, …, JobOK).
theorem Job.JobOK.of {Z : Job} {«z» : ℕ} (hh : Job.JobOK_ Z «z» = 1) : Job.JobOK Z «z» := by
  unfold Job.JobOK_ at hh
  --> hh : (if Z.nch 0 < 268435456 then if ∀ q < Z.nch 0, Z.csq q < 1152921504606846976 then if ∀ t < Z.nobj 0, ¬(Z.own t = t ∧ t % 4 % 3 ≠ 0) ∨ Z.ListRows_ t (Z.lw t) = 1 then if ∀ i < jn Z.J, Z.FrameOK_ i (jfr Z.J i) = 1 then 1 else bad 777671 z else bad 777672 z else bad 777673 z else bad 777674 z) = 1
  have hh0 := ite1 hh
  --> hh0 : Z.nch 0 < 268435456 ∧ (if ∀ q < Z.nch 0, Z.csq q < 1152921504606846976 then if ∀ t < Z.nobj 0, ¬(Z.own t = t ∧ t % 4 % 3 ≠ 0) ∨ Z.ListRows_ t (Z.lw t) = 1 then if ∀ i < jn Z.J, Z.FrameOK_ i (jfr Z.J i) = 1 then 1 else bad 777671 z else bad 777672 z else bad 777673 z) = 1
  have hh1 := ite1 hh0.2
  --> hh1 : (∀ q < Z.nch 0, Z.csq q < 1152921504606846976) ∧ (if ∀ t < Z.nobj 0, ¬(Z.own t = t ∧ t % 4 % 3 ≠ 0) ∨ Z.ListRows_ t (Z.lw t) = 1 then if ∀ i < jn Z.J, Z.FrameOK_ i (jfr Z.J i) = 1 then 1 else bad 777671 z else bad 777672 z) = 1
  have hh2 := ite1 hh1.2
  --> hh2 : (∀ t < Z.nobj 0, ¬(Z.own t = t ∧ t % 4 % 3 ≠ 0) ∨ Z.ListRows_ t (Z.lw t) = 1) ∧ (if ∀ i < jn Z.J, Z.FrameOK_ i (jfr Z.J i) = 1 then 1 else bad 777671 z) = 1
  have hh3 := ite1 hh2.2
  --> hh3 : (∀ i < jn Z.J, Z.FrameOK_ i (jfr Z.J i) = 1) ∧ 1 = 1
  exact ⟨hh0.1,
    hh1.1,
    (allMap hh2.1 (fun h960 => (impMap h960 (fun h961 => (Job.ListRows.of h961))))),
    (allMap hh3.1 (fun h963 => (Job.FrameOK.of h963)))⟩

-- Left out here: 8 repetitive declarations (heads, pds, grads, …, terms).

theorem _root_.Facts.unit (h0 : Facts) : (((0 : ℕ) < Numerics.«ndat») ∧ (((Numerics.«an» (0 : ℕ)) = (1 : ℕ)) ∧ ((Numerics.«aent» (0 : ℕ) (0 : ℕ)) = (0 : ℕ)))) :=
  h0.2.2.2.2.2.2.2.2.1

theorem _root_.Facts.axes (h0 : Facts) : (∀ «a» : ℕ, «a» < ((2 : ℕ) * Numerics.«ndat») → (Numerics.AxisOK «a» (Numerics.«ash» «a»))) :=
  (allMap h0.2.2.2.2.2.2.2.2.2.1 (fun h976 => (AxisOK.of h976)))

theorem _root_.Facts.trees (h0 : Facts) : (∀ «d» : ℕ, «d» < Numerics.«ndat» → ((((Numerics.«dkind» «d») = (1 : ℕ)) ∨ ((Numerics.«dkind» «d») = (2 : ℕ))) → (Numerics.TreeOK «d» (Numerics.«nv» «d») (Numerics.«an» (Numerics.«nc» «d»))))) :=
  (allMap h0.2.2.2.2.2.2.2.2.2.2.1 (fun h978 => (impMap h978 (fun h979 => (TreeOK.of h979)))))

theorem _root_.Facts.facts (h0 : Facts) : (∀ «f» : ℕ, «f» < Numerics.«nf» → (Numerics.FactOK «f»)) :=
  (allMap h0.2.2.2.2.2.2.2.2.2.2.2.1 (fun h981 => (FactOK.of h981)))

theorem _root_.Facts.consts (h0 : Facts) : (Numerics.Consts (0 : ℕ)) :=
  (Consts.of h0.2.2.2.2.2.2.2.2.2.2.2.2.1)

theorem _root_.Facts.main (h0 : Facts) : (Numerics.Main (0 : ℕ)) :=
  (Main.of h0.2.2.2.2.2.2.2.2.2.2.2.2.2.1)

theorem _root_.Facts.layers (h0 : Facts) : ((Numerics.Layer (0 : ℕ) Numerics.«t_Ka» Numerics.«t_Kb» Numerics.«t_U» Numerics.«t_Q») ∧ (∀ «l» : ℕ, «l» < Numerics.«depth» → (Numerics.Layer («l» + (1 : ℕ)) (Numerics.«l_K» «l») (Numerics.«l_K» «l») (Numerics.«l_V» «l») Numerics.«t_Q»))) := …  -- left out, as it's much like another proof

theorem _root_.Facts.claims (h0 : Facts) : (Numerics.Claims (0 : ℕ)) :=
  (Claims.of h0.2.2.2.2.2.2.2.2.2.2.2.2.2.2.2.1)

theorem _root_.Facts.patches (h0 : Facts) : (∀ «P» : ℕ, «P» < Numerics.«npatch» → (Numerics.PatchOK «P»)) :=
  (allMap h0.2.2.2.2.2.2.2.2.2.2.2.2.2.2.2.2.1 (fun h990 => (PatchOK.of h990)))

theorem _root_.Facts.jobs (h0 : Facts) : (∀ «i» : ℕ, «i» < (8 : ℕ) → (∀ «J» : ℕ, «J» < Numerics.«njob» → ((((Numerics.«lane» «J») % (8 : ℕ)) ≠ «i») ∨ ((Numerics.«job» «J») = (1 : ℕ))))) :=
  h0.2.2.2.2.2.2.2.2.2.2.2.2.2.2.2.2.2.1

theorem _root_.Facts.result (h0 : Facts) : (Numerics.Result (10 : ℕ)) :=
  (Result.of h0.2.2.2.2.2.2.2.2.2.2.2.2.2.2.2.2.2.2.1)

/-- What a finished job has established about its tables. -/
structure Job.Run (Z : Job) : Prop where
  mem_eq : Z.mem = Z.memB
  hat_eq : Z.hat = Z.hatB
  ok : Z.JobOK 0

theorem letSwap {α β : Type} (f : α → β) (v s : α) (r : β) (h : v = s) (k : f s = r) : f v = r := h ▸ k
theorem funEq {α β : Type} (f g : α → β) (h : ∀ x, f x = g x) : f = g := funext h
theorem runIntro (J x : ℕ) (Z : Job) (hJ : J = Z.J) (h1 : Z.mem = Z.memB) (h2 : Z.hat = Z.hatB) (h3 : x = Z.JobOK_ 0) :
    x = 1 → ∃ Z : Job, Z.J = J ∧ Z.Run := fun h => ⟨Z, hJ.symm, h1, h2, .of (h3 ▸ h)⟩

section
open Lean Meta Elab Tactic

/-- Replaces the left sides of the equations by their right sides. -/
def bridgeSubst (eqs : Array (Expr × Expr × Expr)) (e : Expr) : MetaM (Expr × Expr) := do
  let all : Std.HashSet Expr := .ofArray (eqs.map (·.1))
  let vars := (collectFVars {} e).fvarSet
  let eqs := eqs.filter fun q => q.1.fvarId?.all vars.contains
  withLocalDeclsDND (← eqs.mapM fun q => return (`x, ← inferType q.1)) fun xs => do
    let b := e.replace fun t => if !t.hasFVar then some t else if all.contains t then (eqs.findIdx? (·.1 == t)).map (xs[·]!) else none
    let used := (xs.zip eqs).filter fun q => b.containsFVar q.1.fvarId!
    let f ← mkLambdaFVars (used.map (·.1)) b
    let r := f.betaRev (used.map (·.2.2.1)).reverse
    return (r, ← mkExpectedTypeHint (← used.foldlM (fun h q => mkCongr h q.2.2.2) (← mkExpectedTypeHint (← mkEqRefl f) (← mkEq f f))) (← mkEq e r))

def bridgeLemma (n : Name) (h : Expr) : MetaM Expr := do mkAuxTheorem (← inferType h) h (kind? := n.updatePrefix .anonymous)

def bridgeSimp (n : Name) (e r : Expr) : TacticM Expr := do
  let g ← mkFreshExprSyntheticOpaqueMVar (← mkEq e r)
  let rest ← (tryCatchRuntimeEx · fun x => throwError "bridge {n} {x.toMessageData}") <| Tactic.withoutRecover <| evalTacticAt (← `(tactic| set_option simprocs false in simp only [$(mkCIdent n):term, ↓cold, ↓dead, ↓likely, ↓tagged, ↓ite_cite, Job.rd, nword, half, Job.quad, Job.one, Job.singles, Job.short, Job.octet, Job.dot, Job.corrected, Job.running, Job.load, Job.gterm, Job.grun, Job.fterm1, Job.floop, Job.fresult, Job.cell, Job.fball, Job.sources, Job.octets, Job.tail, Job.operand0, schur, ↓chargeI_eq, ↓posI_eq, ↓lrowI_eq, ↓placeI_eq, ↓plusI_eq, ↓netI_eq, ↓lowI_eq, ↓finI_eq, ↓mac1I_eq, ↓mac4I_eq, ↓pickI_eq, ↓hidxI_eq, ↓flipI_eq, Job.ndI, Job.ndR, Job.decI, Job.decR, Job.spI, Job.spR, Job.cmI, Job.cmR])) g.mvarId!
  unless rest.isEmpty do throwError "bridge {n} {← rest.mapM (·.getType)}"
  mkAuxTheorem (← mkEq e r) (← instantiateMVars g) (kind? := n.updatePrefix .anonymous)

/-- Proves `e = r`, replacing each local function by the global one of the same name. -/
partial def bridgeEq (args : Array Expr) (e r : Expr) : TacticM Expr := do
  match e with
  | .lam n t b _ => withLocalDeclD n t fun x => do
    let h ← bridgeEq (if args.size = 1 then args.push x else args) (b.instantiate1 x) (r.app x)
    return mkAppN (mkConst ``funEq) #[t, ← inferType (r.app x), e, r, ← mkLambdaFVars #[x] h]
  | .letE n t v b _ =>
    if t.isForall && (← getEnv).contains (``Job ++ n) then
      let s := mkAppN (mkConst (``Job ++ n)) args
      return mkAppN (mkConst ``letSwap) #[t, ← inferType r, .lam n t b .default, v, s, r, ← bridgeLemma n (← bridgeEq args v s), ← bridgeEq args (b.instantiate1 s) r]
    bridgeEq args (b.instantiate1 v) r
  | _ => bridgeSimp r.getAppFn.constName! e r

def bridgeEnd (J e : Expr) (defs : Array (Name × Expr × Expr × Expr)) : TacticM Expr := withLocalDeclD `Z (mkConst ``Job) fun Z => do
  let fields := getStructureFields (← getEnv) ``Job
  let spec (n : Name) := mkApp (mkConst (``Job ++ n)) Z
  let vals ← fields.mapM fun n => do
    if n == `J then return J
    if let some d := defs.find? (·.1 == n) then return d.2.1
    let k := (← getConstInfo (``job ++ n)).type.getForallArity - (← inferType (spec n)).getForallArity
    let some v := defs.findSome? (·.2.2.1.find? (·.isAppOfArity (``job ++ n) k)) | throwError "missing {n}"
    return v
  withLocalDeclsDND (← (fields.zip vals).mapM fun q => return (q.1, ← mkEq q.2 (spec q.1))) fun hs => do
    let mut eqs := vals.zip ((fields.map spec).zip hs)
    for (n, x, v, h) in defs do
      if !fields.contains n && (← getEnv).contains (``Job ++ n) then
        let (w, k) ← bridgeSubst eqs v
        eqs := eqs.push (x, spec n, ← mkEqTrans h (← mkEqTrans k (← bridgeEq #[Z] w (spec n))))
    let recs ← #[`mem, `hat].mapM fun n => withLocalDeclD `p (mkConst ``Nat) fun p => do
      let i := fields.idxOf n
      let some eq ← getUnfoldEqnFor? (``job ++ n) | throwError "no equation"
      let h := mkAppN (mkConst eq) (vals[i]!.getAppArgs.push p)
      let v ← mkLambdaFVars #[p] (← inferType h).appArg!
      let h := mkAppN (mkConst ``funEq) #[mkConst ``Nat, ← inferType ((spec n).app p), vals[i]!, v, ← mkLambdaFVars #[p] h]
      let (w, k) ← bridgeSubst eqs v
      let k ← mkEqTrans (← bridgeLemma `subst k) (← bridgeLemma n (← bridgeEq #[Z] w (spec (n.appendAfter "B"))))
      bridgeLemma `fix (← mkEqTrans (← mkEqSymm hs[i]!) (← mkEqTrans h k))
    let h := mkAppN (mkConst ``runIntro) #[J, e, Z, hs[0]!, recs[0]!, recs[1]!, (← bridgeSubst eqs e).2]
    return mkAppN (← mkLambdaFVars (#[Z] ++ hs) h) (#[mkAppN (mkConst ``Job.mk) vals] ++ (← vals.mapM (mkEqRefl ·)))

/-- The local definitions of `e`, around `h` applied to them and their equations. The kernel unfolds them only once. -/
partial def bridgeChain (e h : Expr) : Expr :=
  if let .letE n t v b _ := e.consumeMData.headBeta.consumeMData then
    .letE n t v (bridgeChain b (mkApp2 (h.liftLooseBVars 0 1) (.bvar 0) (mkApp2 (mkConst ``Eq.refl [1]) t (.bvar 0)))) false
  else h

partial def bridgeLets (J e : Expr) (defs : Array (Name × Expr × Expr × Expr)) : TacticM Expr := do
  let .letE n t v b _ := e.consumeMData.headBeta.consumeMData | bridgeLemma `lets (← mkLambdaFVars (defs.flatMap fun d => #[d.2.1, d.2.2.2]) (← bridgeEnd J e defs))
  withLocalDeclD n t fun x => do withLocalDeclD `h (← mkEq x v) fun h => bridgeLets J (b.instantiate1 x) (defs.push (n, x, v, h))

elab "plain_form" : tactic => withMainContext do
  let some (_, l, r) := (← instantiateMVars (← getMainTarget)).consumeMData.eq? | failure
  (← getMainGoal).assign (← bridgeSimp l.getAppFn.constName! l r)

elab "job_bridge" : tactic => withMainContext do
  let J := (← getLocalDeclFromUserName `J).toExpr
  let e := (← getConstInfo ``job).value!.bindingBody!.instantiate1 J
  (← getMainGoal).assign (bridgeChain e (← bridgeLets J e #[]))

-- Left out here: 19 repetitive declarations (job_run, nterm_eq, npair_eq, …, alt_flip).
end
end Numerics
namespace Kag
open Finset Function Numerics
noncomputable section
variable {a b c d e f x y z w n q : ℕ} {g h : ℕ → ℕ → ℝ}

theorem brk_swap : brk a b c x y z = (-1) ^ (a + b + c) * brk a c b y x z := by
  rw [brk_alt, brk_alt, alt_flip _ fun i i' _ => alt_flip _ fun j j' _ => alt_flip (h := fun l l' => ind y (i' + j) * ind x (l + i) * ind z (j' + l')) 1 fun l l' _ => by ac_rfl]
  --> ⊢ ((-1) ^ a * ((-1) ^ b * ((-1) ^ c * 1)) * alt a fun i' i => alt b fun j' j => alt c fun l l' => ↑(ind y (i' + j)) * ↑(ind x (l + i)) * ↑(ind z (j' + l'))) = (-1) ^ (a + b + c) * alt a fun i i' => alt c fun j j' => alt b fun l l' => ↑(ind y (i + l')) * ↑(ind x (j + i')) * ↑(ind z (l + j'))
  refine congrArg₂ _ (by ring) (congrArg _ (funext₂ fun _ _ => ?_))
  --> ⊢ (alt b fun j' j => alt c fun l l' => ↑(ind y (x✝¹ + j)) * ↑(ind x (l + x✝)) * ↑(ind z (j' + l'))) = alt c fun j j' => alt b fun l l' => ↑(ind y (x✝¹ + l')) * ↑(ind x (j + x✝)) * ↑(ind z (l + j'))
  simp only [alt, mul_sum]
  --> ⊢ ∑ x_1 ∈ range (b + 1), ∑ i ∈ range (c + 1), (-1) ^ x_1 * ↑(b.choose x_1) * ((-1) ^ i * ↑(c.choose i) * (↑(ind y (x✝¹ + (b - x_1))) * ↑(ind x (i + x✝)) * ↑(ind z (x_1 + (c - i))))) = ∑ x_1 ∈ range (c + 1), ∑ i ∈ range (b + 1), (-1) ^ x_1 * ↑(c.choose x_1) * ((-1) ^ i * ↑(b.choose i) * (↑(ind y (x✝¹ + (b - i))) * ↑(ind x (x_1 + x✝)) * ↑(ind z (i + (c - x_1)))))
  exact sum_comm.trans (sum_lt fun _ _ => sum_lt fun _ _ => mul_left_comm ..)

-- Left out here: 32 repetitive declarations (brk_refl, wig, lad, …, cg_zero).

theorem cg_swap (a b c x y z : ℕ) : cg a b c x y z = (-1) ^ (a + b + c) * cg b a c y x z := by
  obtain t | t := (em (Tri a b c)).symm
  --> t : ¬Tri a b c
  · rw [cg_zero t, cg_zero (by omega), mul_zero]
  --> t : Tri a b c
  have r x y z : wraw a b c x y z = (-1) ^ (a + b + c) * wraw b a c y x z := by
    rw [wraw_eq t, wraw_eq (by omega), brk_swap, show a + b - c + (b + c - a) + (c + a - b) = a + b + c by omega]
    --> ⊢ (-1) ^ (a + b + c) * brk (a + b - c) (c + a - b) (b + c - a) y x z * (fw a x * fw b y * fw c z) = (-1) ^ (a + b + c) * (brk (b + a - c) (a + c - b) (c + b - a) y x z * (fw b y * fw a x * fw c z))
    ac_rfl
  have n : wnorm a b c = wnorm b a c := by rw [wnorm, wnorm, sum_comm]; /-> ⊢ √(∑ y ∈ range (2 * b + 1), ∑ x ∈ range (2 * a + 1), wraw a b c x y 0 ^ 2) = √(∑ x ∈ range (2 * b + 1), ∑ y ∈ range (2 * a + 1), wraw b a c x y 0 ^ 2) -/ simp only [r, mul_pow, sq ((-1 : ℝ) ^ (_ : ℕ)), sign_sq, one_mul]
  simp only [cg, realify, wig, r, n]
  ring

-- Left out here: 20 repetitive declarations (cg_ortho, cg_unit, act, …, cast_mod).
end
end Kag
namespace Numerics
open Finset Kag
noncomputable section
variable {P : Type} {a b c e i k l m n r s t u w : ℕ} {x y ε δ : ℝ} {d d' : ℕ → ℝ} {f g : P → ℕ → ℕ}

theorem clip_lt : clip a < 2 ^ 61 := Nat.mod_lt _ (by simp)
theorem tick_nonneg : 0 ≤ tick w := by unfold tick ulp; /-> ⊢ 0 ≤ ↑(ulps 1 1 w) * (1 / 2 ^ (57 + 50 * (w - 1))) * 0.501953125 -/ positivity
theorem ulps_eq : ↑((n + 3 * (c - 1)) / c) * tick w = ulps n c w * ulp (w - 1) * 0.501953125 := by simp [tick, ulps, mul_assoc]

def series (w : ℕ) (d : ℕ → ℝ) : ℝ := ∑ k ∈ range w, rho ^ k * d k
theorem series_add : series w (fun k => d k + d' k) = series w d + series w d' := by simp only [series, mul_add, sum_add_distrib]
theorem series_sub : series w (fun k => d k - d' k) = series w d - series w d' := by simp only [series, mul_sub, sum_sub_distrib]
theorem series_sum {d : ℕ → ℕ → ℝ} : series w (∑ t ∈ range n, d t ·) = ∑ t ∈ range n, series w (d t) := by simp only [series, mul_sum]; /-> ⊢ ∑ x ∈ range w, ∑ i ∈ range n, rho ^ x * d i x = ∑ t ∈ range n, ∑ k ∈ range w, rho ^ k * d t k -/ exact sum_comm
theorem series_mul : series w (d · * x) = series w d * x := by simp only [series, sum_mul, mul_assoc]
theorem mul_series : series w (x * d ·) = x * series w d := by simp only [mul_comm x, series_mul]
theorem series_zero : series w (fun _ => 0) = 0 := by simp [series]

def num (w : ℕ) (x : ℕ → ℕ) : ℝ := ∑ k ∈ range w, wv (x k) k
theorem num_eq {x} : num w x = series w fun k => wv (x k) 0 := sum_lt fun _ _ => wv_eq ..
def Words (w : ℕ) (x : ℕ → ℕ) : Prop := ∀ k < w, x k < 2 ^ 61
/-- A sum of `c` words, after at most `l` subtractions. -/
def Val (l c a : ℕ) (x : ℝ) : Prop := a + 2 ^ 64 * l < 2 ^ 126 → a / 2 ^ 57 - c * 8 = x

namespace Val
theorem word : Val l 1 a (wv a 0) := fun _ => by simp [wv_zero]
theorem zero : Val l 1 ZERO 0 := fun _ => by norm_num
theorem get (h : Val 99 1 a x) (s : a < 2 ^ 62) : wv a 0 = x := (word (l := 0) (by omega)).symm.trans (h (by omega))
theorem succ (h : Val l c a x) : Val (l + 1) c a x := fun _ => h (by omega)
theorem bad : Val l c BAD x := fun _ => by omega
theorem congr (h : Val l c a x) (e : x = y) : Val l c a y := e ▸ h
theorem add (h : Val l c a x) (g : Val l k b y) : Val l (c + k) (a + b) (x + y) := fun _ => by rw [← h (by omega), ← g (by omega)]; push_cast; /-> ⊢ (↑a + ↑b) / 2 ^ 57 - (↑c + ↑k) * 8 = ↑a / 2 ^ 57 - ↑c * 8 + (↑b / 2 ^ 57 - ↑k * 8) -/ ring
theorem sum {f : ℕ → ℕ} (h : ∀ t < n, Val l 1 (f t) (d t)) : Val l n (∑ t ∈ range n, f t) (∑ t ∈ range n, d t) := by
  induction n with
  --> h : ∀ t < 0, Val l 1 (f t) (d t)  ⊢ Val l 0 (∑ t ∈ range 0, f t) (∑ t ∈ range 0, d t)
  | zero => simp [Val]
  --> ih : (∀ t < n, Val l 1 (f t) (d t)) → Val l n (∑ t ∈ range n, f t) (∑ t ∈ range n, d t)
  --> h : ∀ t < n + 1, Val l 1 (f t) (d t)
  --> ⊢ Val l (n + 1) (∑ t ∈ range (n + 1), f t) (∑ t ∈ range (n + 1), d t)
  | succ n ih => rw [sum_range_succ, sum_range_succ]; /-> ⊢ Val l (n + 1) (∑ x ∈ range n, f x + f n) (∑ x ∈ range n, d x + d n) -/ exact (Nat.forall_lt_succ_right.1 h).elim (add ∘ ih)
theorem sub (h : Val l c a x) (s : b ≤ 2 ^ 64) (e : x + c * 8 - b / 2 ^ 57 - 8 = y) : Val (l + 1) 1 (csub a b) y := by
  unfold csub
  --> ⊢ Val (l + 1) 1 (if b ≤ a then a - b else 9223372036854775808 * 9223372036854775808) y
  split_ifs with z <;> intro _ <;> [skip; omega]
  --> z : b ≤ a;  a✝ : a - b + 2 ^ 64 * (l + 1) < 2 ^ 126  ⊢ ↑(a - b) / 2 ^ 57 - ↑1 * 8 = y
  rw [← e, ← h (by omega), Nat.cast_sub z]; /-> ⊢ (↑a - ↑b) / 2 ^ 57 - ↑1 * 8 = ↑a / 2 ^ 57 - ↑c * 8 + ↑c * 8 - ↑b / 2 ^ 57 - 8 -/ ring
theorem csub (h : Val l (r + 1) a x) (s : r ≤ 16) : Val (l + 1) 1 (csub a (r * ZERO)) x := h.sub (by omega) (by push_cast; /-> ⊢ x + (↑r + 1) * 8 - ↑r * 1152921504606846976 / 2 ^ 57 - 8 = x -/ ring)
theorem net (h : Val l (r + 1) a x) : Val (l + 1) 1 (net a r) x := by
  unfold Numerics.net
  --> ⊢ Val (l + 1) 1 (if r < 16 then Numerics.csub a (r % 16 * 1152921504606846976) else 9223372036854775808 * 9223372036854775808) x
  split_ifs with s
  --> s : r < 16  ⊢ Val (l + 1) 1 (Numerics.csub a (r % 16 * 1152921504606846976)) x
  exacts [(Nat.mod_eq_of_lt s).symm ▸ h.csub s.le, bad]
theorem plus (h : Val l 1 a x) (g : Val l 1 b y) : Val (l + 1) 1 (plus a b) (x + y) := by
  rw [Numerics.plus]; /-> ⊢ Val (l + 1) 1 (Numerics.csub (a + b) 1152921504606846976) (x + y) -/ exact (h.add g).sub (by simp) (by push_cast; /-> ⊢ x + y + 2 * 8 - 1152921504606846976 / 2 ^ 57 - 8 = x + y -/ ring)
theorem flip (h : Val 97 1 a x) : Val 98 1 (flip n a) ((-1) ^ n * x) := by
  rw [Numerics.flip, Numerics.csub, neg_one_pow_eq_pow_mod_two]
  --> ⊢ Val 98 1 (if n % 2 = 0 then a else if a ≤ 2305843009213693952 then 2305843009213693952 - a else 9223372036854775808 * 9223372036854775808) ((-1) ^ (n % 2) * x)
  split_ifs with e z
  --> e : n % 2 = 0  ⊢ Val 98 1 a ((-1) ^ (n % 2) * x)
  · intro; rw [← h (by omega), e]; /-> a✝ : a + 2 ^ 64 * 98 < 2 ^ 126  ⊢ ↑a / 2 ^ 57 - ↑1 * 8 = (-1) ^ 0 * (↑a / 2 ^ 57 - ↑1 * 8) -/ ring
  --> e : ¬n % 2 = 0;  z : a ≤ 2305843009213693952
  --> ⊢ Val 98 1 (2305843009213693952 - a) ((-1) ^ (n % 2) * x)
  · intro; rw [← h (by omega), Nat.mod_two_ne_zero.1 e, Nat.cast_sub z]; /-> a✝ : 2305843009213693952 - a + 2 ^ 64 * 98 < 2 ^ 126  ⊢ (↑2305843009213693952 - ↑a) / 2 ^ 57 - ↑1 * 8 = (-1) ^ 1 * (↑a / 2 ^ 57 - ↑1 * 8) -/ ring
  --> e : ¬n % 2 = 0;  z : ¬a ≤ 2305843009213693952
  --> ⊢ Val 98 1 (9223372036854775808 * 9223372036854775808) ((-1) ^ (n % 2) * x)
  · exact bad
end Val

def Digits (d : ℕ → ℝ) (x : ℝ) (e : ℕ) : Prop := |d 0 - x| ≤ e * (257 / 2 ^ 66) ∧ |d 2| ≤ e * (1 / 128) ∧ d 0 + rho * d 1 + rho ^ 2 * d 2 = x ∧ |x| ≤ e * 2304
/-- The three parts of `x`, computed with `e` roundings, whatever the cap `p` on addresses. -/
def Calc (l c : ℕ) (f : P → ℕ → ℕ) (x : ℝ) (e : ℕ) : Prop := ∃ d, Digits d x e ∧ ∀ p m, Val l c (f p m) (d m)

namespace Calc

theorem zero : Calc l 1 (fun (_ : P) _ => ZERO) 0 0 := ⟨0, by simp [Digits], fun _ _ => .zero⟩
theorem none : Calc l 0 (fun (_ : P) _ => 0) 0 0 := ⟨0, by simp [Digits], by simp [Val]⟩
theorem mono (h : Calc l c f x e) (v : x = y := by rfl) (s : c = k ∧ e = n := by omega) : Calc l k f y n := by rwa [← v, ← s.1, ← s.2]
theorem or (h : Calc l c g x e) (s : ∀ p m, f p m = g p m ∨ BAD ≤ f p m) : Calc l c f x e :=
  h.imp fun _ h => ⟨h.1, fun p m => (s p m).elim (· ▸ h.2 p m) fun _ _ => by omega⟩
theorem ite {p : Prop} [Decidable p] (a : p → Calc l c f x e) (b : ¬p → Calc l c g x e) : Calc l c (fun q m => if p then f q m else g q m) x e := by
  split_ifs with h
  --> h : p  ⊢ Calc l c (fun q m => f q m) x e
  exacts [a h, b h]

theorem add : Calc l c f x e → Calc l k g y n → Calc l (c + k) (fun p m => f p m + g p m) (x + y) (e + n)
  | ⟨_, a, u⟩, ⟨_, b, v⟩ => by
    --> ⊢ Calc l (c + k) (fun p m => f p m + g p m) (x + y) (e + n)
    refine ⟨_, ?_, fun p m => (u p m).add (v p m)⟩
    --> ⊢ Digits (fun m => w✝¹ m + w✝ m) (x + y) (e + n)
    simp only [Digits, Nat.cast_add, add_mul, add_sub_add_comm]
    --> ⊢ |w✝¹ 0 - x + (w✝ 0 - y)| ≤ ↑e * (257 / 2 ^ 66) + ↑n * (257 / 2 ^ 66) ∧ |w✝¹ 2 + w✝ 2| ≤ ↑e * (1 / 128) + ↑n * (1 / 128) ∧ w✝¹ 0 + w✝ 0 + rho * (w✝¹ 1 + w✝ 1) + rho ^ 2 * (w✝¹ 2 + w✝ 2) = x + y ∧ |x + y| ≤ ↑e * 2304 + ↑n * 2304
    have t := @norm_add_le_of_le ℝ _
    --> t : ∀ {a₁ a₂ r₁ r₂ : ℝ}, ‖a₁‖ ≤ r₁ → ‖a₂‖ ≤ r₂ → ‖a₁ + a₂‖ ≤ r₁ + r₂
    exact ⟨t a.1 b.1, t a.2.1 b.2.1, by rw [← a.2.2.1, ← b.2.2.1]; ring, t a.2.2.2 b.2.2.2⟩
theorem sum {f : ℕ → P → ℕ → ℕ} (h : ∀ t < n, Calc l 1 (f t) (d t) 1) : Calc l n (∑ t ∈ range n, f t · ·) (∑ t ∈ range n, d t) n := by
  induction n with
  --> h : ∀ t < 0, Calc l 1 (f t) (d t) 1
  --> ⊢ Calc l 0 (fun x1 x2 => ∑ t ∈ range 0, f t x1 x2) (∑ t ∈ range 0, d t) 0
  | zero => exact none
  --> ih : (∀ t < n, Calc l 1 (f t) (d t) 1) → Calc l n (fun x1 x2 => ∑ t ∈ range n, f t x1 x2) (∑ t ∈ range n, d t) n
  --> h : ∀ t < n + 1, Calc l 1 (f t) (d t) 1
  --> ⊢ Calc l (n + 1) (fun x1 x2 => ∑ t ∈ range (n + 1), f t x1 x2) (∑ t ∈ range (n + 1), d t) (n + 1)
  | succ n ih => simp only [sum_range_succ]; /-> ⊢ Calc l (n + 1) (fun x1 x2 => ∑ t ∈ range n, f t x1 x2 + f n x1 x2) (∑ t ∈ range n, d t + d n) (n + 1) -/ exact (Nat.forall_lt_succ_right.1 h).elim (add ∘ ih)
theorem map {φ : ℕ → ℕ} (h : Calc l c f x e) (v : ∀ {a x}, Val l c a x → Val k 1 (φ a) x) : Calc k 1 (fun p m => φ (f p m)) x e := h.imp fun _ h => ⟨h.1, (v <| h.2 · ·)⟩
theorem csub (h : Calc l r f x e) (s : r ≤ 16) : Calc (l + 1) 1 (fun p m => csub (f p m + ZERO) (r * ZERO)) x e := ((h.add zero).mono (add_zero _) ⟨rfl, rfl⟩).map (φ := (Numerics.csub · _)) (.csub · s)
theorem plus (a : Calc l 1 f x e) (b : Calc l 1 g y n) : Calc (l + 1) 1 (fun p m => plus (f p m) (g p m)) (x + y) (e + n) := by
  simp only [Numerics.plus]; /-> ⊢ Calc (l + 1) 1 (fun p m => Numerics.csub (f p m + g p m) 1152921504606846976) (x + y) (e + n) -/ exact (a.add b).map (φ := (Numerics.csub · ZERO)) (.sub · (by simp) (by push_cast; /-> x✝ : Val l (1 + 1) a✝ x✝¹  ⊢ x✝¹ + 2 * 8 - 1152921504606846976 / 2 ^ 57 - 8 = x✝¹ -/ ring))
theorem loop {f : ℕ → P → ℕ → ℕ} (s : n < 8) (h : ∀ t < n, Calc l 1 (f t) (d t) 1) :
    Calc (l + 1) 1 (fun p m => Numerics.csub (∑ t ∈ range (n % 8), f t p m + ZERO) (n % 8 * ZERO)) (∑ t ∈ range n, d t) n :=
  (Nat.mod_eq_of_lt s).symm ▸ (sum h).csub (by omega)
theorem net (h : Calc l (r + 1) f x e) : Calc (l + 1) 1 (fun p m => net (f p m) r) x e := h.map (φ := (Numerics.net · r)) .net

theorem run {f : ℕ → ℕ → P → ℕ → ℕ} (h : ∀ {l} i, ∀ k < 8, i + k ≤ n → Calc (l + 1) 1 (f i k) (∑ t ∈ range k, d (i + t)) k) :
    Calc (l + 2) 1 (fun p m => if n < 8 then f 0 n p m else Numerics.net (∑ t ∈ range n, f t 1 p m) (n - 1)) (∑ t ∈ range n, d t) n :=
  ite (fun s => (h 0 n s (by omega)).mono (by simp)) fun _ => net (sum (d := d) fun t s => (h t 1 (by simp) s).mono (sum_range_one _)).mono

theorem chunks {f : ℕ → ℕ → P → ℕ → ℕ} (h : ∀ i, ∀ n ≤ c, Calc l 1 (f i n) (∑ t ∈ range n, d (i + t)) (n / u + n % u)) (z : 0 < c ∧ u ∣ c ∧ (u = 1 ∨ u = 4) := by decide) :
    Calc (l + 1) 1 (fun p m => Numerics.net (∑ t ∈ range ((n - 1) / c + 1), f (i + c * t) (min c (n - c * t)) p m) ((n - 1) / c)) (∑ t ∈ range n, d (i + t)) (n / u + n % u) := by
  suffices ∀ q k, min (c * q) n = k → Calc l q (∑ t ∈ range q, f (i + c * t) (min c (n - c * t)) · ·) (∑ t ∈ range k, d (i + t)) (k / u + k % u) from
    net (this _ _ (by have := Nat.lt_mul_div_succ (n - 1) z.1; /-> this✝ : ∀ (q k : ℕ), min (c * q) n = k → Calc l q (fun x1 x2 => ∑ t ∈ range q, f (i + c * t) (min c (n - c * t)) x1 x2) (∑ t ∈ range k, d (i + t)) (k / u + k % u);  this : n - 1 < c * ((n - 1) / c + 1)  ⊢ min (c * ((n - 1) / c + 1)) n = n -/ omega))
  --> ⊢ ∀ (q k : ℕ), min (c * q) n = k → Calc l q (fun x1 x2 => ∑ t ∈ range q, f (i + c * t) (min c (n - c * t)) x1 x2) (∑ t ∈ range k, d (i + t)) (k / u + k % u)
  rintro q _ rfl
  --> q : ℕ  ⊢ Calc l q … (∑ t ∈ range (min (c * q) n), d (i + t)) (min (c * q) n / u + min (c * q) n % u)
  induction q with
  --> ⊢ Calc l 0 (fun x1 x2 => ∑ t ∈ range 0, …) (∑ t ∈ range (min (c * 0) n), d (i + t)) (min (c * 0) n / u + min (c * 0) n % u)
  | zero => simpa using none
  | succ q ih =>
    --> ih : Calc l q (fun x1 x2 => ∑ t ∈ range q, f (i + c * t) (min c (n - c * t)) x1 x2) (∑ t ∈ range (min (c * q) n), d (i + t)) (min (c * q) n / u + min (c * q) n % u)
    --> ⊢ Calc l (q + 1) (fun x1 x2 => ∑ t ∈ range (q + 1), …) (∑ t ∈ range (min (c * (q + 1)) n), d (i + t)) (min (c * (q + 1)) n / u + min (c * (q + 1)) n % u)
    simp only [sum_range_succ, show min (c * (q + 1)) n = min (c * q) n + min c (n - c * q) by rw [mul_add]; omega, sum_range_add _ _ (min ..), ← add_assoc]
    --> ⊢ Calc l (q + 1) (fun x1 x2 => ∑ t ∈ range q, … + f (i + c * q) (min c (n - c * q)) x1 x2) (∑ x ∈ range (min (c * q) n), d (i + x) + ∑ x ∈ range (min c (n - c * q)), d (i + min (c * q) n + x)) ((min (c * q) n + min c (n - c * q)) / u + (min (c * q) n + min c (n - c * q)) % u)
    obtain s | s := le_total (c * q) n
    --> s : c * q ≤ n
    · exact (ih.add (h _ _ (min_le_left ..))).mono (by rw [min_eq_left s]) (by have := z.2.1.mul_right q; /-> this : u ∣ c * q  ⊢ q + 1 = q + 1 ∧ min (c * q) n / u + min (c * q) n % u + (min c (n - c * q) / u + min c (n - c * q) % u) = … + … -/ rcases z.2.2 with rfl | rfl <;> omega)
    --> s : n ≤ c * q
    · exact (ih.add (h _ _ (min_le_left ..))).mono (by simp [s]) (by simp [s])

theorem fin (h : l < 2 ^ 48) (v : 2 ^ 60 * (a - s) + 2 ^ 32 * c + l - 2 ^ 117 - 2 ^ 56 = x * 2 ^ 114) (le : |x| ≤ 2304) : Calc k 1 (fun (_ : P) m => fin a c l s m) x 1 := by
  refine ⟨fun m => if m = 0 then (8 * (a - s) + ↑(c / 33554432)) / 2 ^ 57 - 8 else wv (Numerics.fin a c l s m) 0, ?_, fun _ m => ?_⟩
  --> ⊢ Digits (fun m => if m = 0 then (8 * (↑a - ↑s) + ↑(c / 33554432)) / 2 ^ 57 - 8 else wv (Numerics.fin a c l s m) 0) x 1
  · have b (a n : ℕ) (h : 0 < n) : (0 : ℝ) ≤ a - n * ↑(a / n : ℕ) ∧ (a - n * ↑(a / n : ℕ) : ℝ) < n := cast_mod a n ▸ ⟨Nat.cast_nonneg _, Nat.cast_lt.2 (Nat.mod_lt a h)⟩
    have ⟨p, q⟩ := b c 33554432 (by simp)
    --> p : 0 ≤ ↑c - ↑33554432 * ↑(c / 33554432);  q : ↑c - ↑33554432 * ↑(c / 33554432) < ↑33554432
    have ⟨u, w⟩ := b (c % 33554432 * 4294967296 + l) 128 (by simp)
    --> u : 0 ≤ ↑(c % 33554432 * 4294967296 + l) - ↑128 * ↑((c % 33554432 * 4294967296 + l) / 128)
    --> w : ↑(c % 33554432 * 4294967296 + l) - ↑128 * ↑((c % 33554432 * 4294967296 + l) / 128) < ↑128
    simp +decide only [Digits, Numerics.fin, low, wv_zero, rho, if_true, if_false, Nat.cast_one, one_mul, le, and_true]
    --> ⊢ |… - x| ≤ 257 / 2 ^ 66 ∧ |↑((c % 33554432 * 4294967296 + l) % 128 * 8796093022208 + 1152921504606846976) / 2 ^ 57 - 8| ≤ 1 / 128 ∧ (8 * (↑a - ↑s) + ↑(c / 33554432)) / 2 ^ 57 - 8 + 1 / 2 ^ 50 * (↑((c % 33554432 * 4294967296 + l) / 128 + 1152358554653425664) / 2 ^ 57 - 8) + (1 / 2 ^ 50) ^ 2 * (↑((c % 33554432 * 4294967296 + l) % 128 * 8796093022208 + 1152921504606846976) / 2 ^ 57 - 8) = x
    rify [cast_mod, abs_le] at h p q u w ⊢
    --> p : 0 ≤ ↑c - 33554432 * ↑(c / 33554432);  q : ↑c - 33554432 * ↑(c / 33554432) < 33554432
    --> h : ↑l < 2 ^ 48
    --> u : 0 ≤ (↑c - 33554432 * ↑(c / 33554432)) * 4294967296 + ↑l - 128 * ↑((c % 33554432 * 4294967296 + l) / 128)
    --> w : (↑c - 33554432 * ↑(c / 33554432)) * 4294967296 + ↑l - 128 * ↑((c % 33554432 * 4294967296 + l) / 128) < 128
    --> ⊢ (long)
    have := l.cast_nonneg (α := ℝ)
    --> this : 0 ≤ ↑l  ⊢ (long)
    and_intros <;> linarith
  --> x✝ : P;  m : ℕ
  --> ⊢ Val k 1 ((fun x m => Numerics.fin a c l s m) x✝ m) ((fun m => if m = 0 then (8 * (↑a - ↑s) + ↑(c / 33554432)) / 2 ^ 57 - 8 else wv (Numerics.fin a c l s m) 0) m)
  dsimp only
  --> ⊢ Val k 1 (Numerics.fin a c l s m) (if m = 0 then … else wv (Numerics.fin a c l s m) 0)
  split_ifs with e <;> [intro z; exact .word]
  --> e : m = 0;  z : Numerics.fin a c l s m + 2 ^ 64 * k < 2 ^ 126
  --> ⊢ ↑(Numerics.fin a c l s m) / 2 ^ 57 - ↑1 * 8 = (8 * (↑a - ↑s) + ↑(c / 33554432)) / 2 ^ 57 - 8
  simp only [Numerics.fin, if_pos e, Numerics.csub] at z ⊢
  --> z : (8 * if s ≤ a then a - s else 9223372036854775808 * 9223372036854775808) + c / 33554432 + 2 ^ 64 * k < 2 ^ 126
  --> ⊢ ↑((8 * if s ≤ a then a - s else 9223372036854775808 * 9223372036854775808) + c / 33554432) / 2 ^ 57 - ↑1 * 8 = …
  split_ifs at z ⊢ with b
  --> b : s ≤ a;  z : 8 * (a - s) + c / 33554432 + 2 ^ 64 * k < 2 ^ 126
  --> ⊢ ↑(8 * (a - s) + c / 33554432) / 2 ^ 57 - ↑1 * 8 = (8 * (↑a - ↑s) + ↑(c / 33554432)) / 2 ^ 57 - 8
  exacts [by push_cast [b, one_mul]; rfl, by omega]

theorem size (h : a < 2 ^ 62 ∧ b < 2 ^ 62) : |wv a 0 * wv b 0| ≤ 24 * 24 :=
  have k {a : ℕ} (h : a < 2 ^ 62) : ‖wv a 0‖ ≤ 24 := abs_le.2 (by rify at h; rw [wv_zero]; /-> h : ↑a < 2 ^ 62  ⊢ -24 ≤ ↑a / 2 ^ 57 - 8 ∧ ↑a / 2 ^ 57 - 8 ≤ 24 -/ constructor <;> linarith [a.cast_nonneg (α := ℝ)])
  norm_mul_le_of_le (k h.1) (k h.2)
theorem mac1 (h : a < 2 ^ 62 ∧ b < 2 ^ 62) : Calc l 1 (fun _ : P => mac1 a b) (wv a 0 * wv b 0) 1 :=
  fin (by unfold lo; omega) (by push_cast [lo, hi, cast_mod, wv_zero]; ring) ((size h).trans (by norm_num))
theorem mac4 {x y : ℕ → ℕ} (h : ∀ i, x i < 2 ^ 62 ∧ y i < 2 ^ 62) :
    Calc l 1 (fun _ : P => mac4 (x 3) (y 3) (x 2) (y 2) (x 1) (y 1) (x 0) (y 0)) (∑ i ∈ range 4, wv (x i) 0 * wv (y i) 0) 1 :=
  fin (by unfold lo; omega) (by push_cast [sum_range_succ, sum_range_zero, lo, hi, cast_mod, wv_zero]; ring) ((norm_sum_le_of_le (E := ℝ) _ fun i _ => size (h i)).trans (by norm_num))

end Calc

theorem Digits.part (h : Digits d x e) : |rho ^ s * (∑ m ∈ range (min (w + 1 - s) 3), rho ^ m * d m - x)|
    ≤ ↑(e * if s = w then 1 else if s = w + 1 then 589824 else 2) * ulp w * 0.501953125 := by
  rw [abs_mul, abs_of_pos (pow_pos rho_pos _), ulp_eq, mul_div_left_comm, mul_assoc]
  --> ⊢ rho ^ s * |… - x| ≤ rho ^ w * (… / 2 ^ 57 * 0.501953125)
  have n0 := e.cast_nonneg (α := ℝ)
  --> n0 : 0 ≤ ↑e
  obtain ⟨r, rfl⟩ | ⟨r, rfl⟩ := (le_or_gt s w).imp Nat.exists_eq_add_of_le Nat.exists_eq_add_of_lt <;>
    simp only [add_assoc, pow_add, mul_assoc, mul_le_mul_iff_right₀ (pow_pos rho_pos _), Nat.add_sub_cancel_left, Nat.sub_self_add]
  --> r : ℕ
  --> ⊢ |∑ x ∈ range (min (r + 1) 3), rho ^ x * d x - x| ≤ rho ^ r * (↑(e * if s = s + r then 1 else if s = s + (r + 1) then 589824 else 2) / 2 ^ 57 * 0.501953125)
  · rcases r with _ | _ | r
    --> ⊢ |∑ x ∈ range (min (0 + 1) 3), rho ^ x * d x - x| ≤ rho ^ 0 * (↑(e * if s = s + 0 then 1 else if s = s + (0 + 1) then 589824 else 2) / 2 ^ 57 * 0.501953125)
    · norm_num; /-> ⊢ |d 0 - x| ≤ ↑e / 144115188075855872 * (257 / 512) -/ linarith [h.1]
    --> ⊢ |∑ x ∈ range (min (0 + 1 + 1) 3), rho ^ x * d x - x| ≤ rho ^ (0 + 1) * (↑(e * if s = s + (0 + 1) then 1 else if s = s + (0 + 1 + 1) then 589824 else 2) / 2 ^ 57 * 0.501953125)
    · norm_num [sum_range_succ, ← h.2.2.1, rho]
      --> ⊢ 1 / 1267650600228229401496703205376 * |d 2| ≤ 1 / 1125899906842624 * (↑e * 2 / 144115188075855872 * (257 / 512))
      linarith [h.2.1]
    --> ⊢ |∑ x ∈ range (min (r + 1 + 1 + 1) 3), rho ^ x * d x - x| ≤ rho ^ (r + 1 + 1) * (↑(e * if s = s + (r + 1 + 1) then 1 else if s = s + (r + 1 + 1 + 1) then 589824 else 2) / 2 ^ 57 * 0.501953125)
    · rw [min_eq_right (by omega)]
      --> ⊢ |∑ x ∈ range 3, rho ^ x * d x - x| ≤ …
      norm_num [sum_range_succ, h.2.2.1]
      --> ⊢ 0 ≤ rho ^ (r + 1 + 1) * (↑e * 2 / 144115188075855872 * (257 / 512))
      unfold rho; /-> ⊢ 0 ≤ (1 / 2 ^ 50) ^ (r + 1 + 1) * (↑e * 2 / 144115188075855872 * (257 / 512)) -/ positivity
  --> r : ℕ
  --> ⊢ rho ^ r * (rho ^ 1 * |∑ x ∈ range (min (w + 1 - (w + (r + 1))) 3), rho ^ x * d x - x|) ≤ ↑(e * if w + (r + 1) = w then 1 else if w + (r + 1) = w + 1 then 589824 else 2) / 2 ^ 57 * 0.501953125
  · have := h.2.2.2
    --> this : |x| ≤ ↑e * 2304
    rcases r with _ | r
    --> ⊢ rho ^ 0 * (rho ^ 1 * |∑ x ∈ range (min (w + 1 - (w + (0 + 1))) 3), rho ^ x * d x - x|) ≤ ↑(e * if w + (0 + 1) = w then 1 else if w + (0 + 1) = w + 1 then 589824 else 2) / 2 ^ 57 * 0.501953125
    · norm_num [rho]; /-> ⊢ 1 / 1125899906842624 * |x| ≤ ↑e * 589824 / 144115188075855872 * (257 / 512) -/ linarith
    --> ⊢ rho ^ (r + 1) * (rho ^ 1 * |∑ x ∈ range (min (w + 1 - (w + (r + 1 + 1))) 3), rho ^ x * d x - x|) ≤ ↑(e * if w + (r + 1 + 1) = w then 1 else if w + (r + 1 + 1) = w + 1 then 589824 else 2) / 2 ^ 57 * 0.501953125
    · have := rho_pos
      --> this : 0 < rho
      grw [pow_succ, rho_pow r]
      --> ⊢ 1 * rho * … ≤ …
      norm_num [rho]; /-> ⊢ 1 / 1125899906842624 * (1 / 1125899906842624 * |x|) ≤ ↑e * 2 / 144115188075855872 * (257 / 512) -/ linarith

def deep (f : ℕ → ℕ → ℕ → ℕ) (k : ℕ) : ℕ := net (∑ m ∈ range (min k 2 + 1), net (∑ t ∈ range (k - m + 1), f t (k - m - t) m) (k - m)) (min k 2)
theorem net_zero : net a 0 = a := by simp [net, csub]
theorem deep_zero {f} : deep f 0 = f 0 0 0 := by simp [deep, net_zero]

def Multi (l w : ℕ) (f : P → ℕ → ℕ) (x ε : ℝ) : Prop := ∃ d, |series w d - x| ≤ ε ∧ ∀ p, ∀ k < w, Val l 1 (f p k) (d k)
def Got (w : ℕ) (f : P → ℕ → ℕ) (z : ℕ → ℕ) : Prop := ∀ k < w, z k < 2 ^ 62 ∧ ∃ p, f p k = z k

theorem Got.val {z} (g : Got w f z) (h : ∀ p, ∀ k < w, Val 99 1 (f p k) (d k)) : num w z = series w d :=
  num_eq.trans (sum_lt fun k l => have ⟨a, p, b⟩ := g k l; congrArg _ ((b ▸ h p k l).get a))
theorem Got.congr {z} (h : Got w f z) (e : ∀ p k, f p k = g p k) : Got w g z := funext₂ e ▸ h
theorem Multi.congr (h : Multi l w f x ε) (e : ∀ p k, g p k = f p k) : Multi l w g x ε := funext₂ e ▸ h
theorem Multi.near (h : Multi l w f x ε) (e : |x - y| ≤ δ) : Multi l w f y (ε + δ) := h.imp fun _ => .imp_left fun h => (abs_sub_le ..).trans (add_le_add h e)
theorem Multi.succ (h : Multi l w f x ε) : Multi (l + 1) w f x ε := h.imp fun _ => .imp_right (· · · · |>.succ)
theorem Multi.get {z} : Multi 99 w f x ε → Got w f z → |num w z - x| ≤ ε | ⟨_, a, b⟩, g => g.val b ▸ a
theorem Multi.plus : Multi l w f x ε → Multi l w g y δ → Multi (l + 1) w (fun p k => plus (f p k) (g p k)) (x + y) (ε + δ)
  | ⟨_, a, u⟩, ⟨_, b, v⟩ => ⟨_, by grw [series_add, add_sub_add_comm, abs_add_le, a, b], fun p k l => (u p k l).plus (v p k l)⟩
theorem Multi.flip : Multi 97 w f x ε → Multi 98 w (fun p k => flip n (f p k)) ((-1) ^ n * x) ε
  | ⟨_, a, u⟩ => ⟨_, by rwa [mul_series, ← mul_sub, abs_mul, abs_neg_one_pow, one_mul], (u · · · |>.flip)⟩

theorem deep_sound {f : ℕ → ℕ → P → ℕ → ℕ} {X : ℕ → ℕ → ℝ} (hw : 0 < w ∧ w ≤ 8) (c : ∀ i < w, ∀ j < w, Calc l 1 (f i j) (X i j) e)
    (b : series w (series w <| X ·) = x := by simp only [num_eq, series_add, series_sum, series_mul, mul_series]) : Multi (l + 2) w (fun p => deep (f · · p)) x (e * tick w) := by
  choose! d dg dv using c
  --> d : ℕ → ℕ → ℕ → ℝ;  dg : ∀ i < w, ∀ j < w, Digits (d i j) (X i j) e
  --> dv : ∀ i < w, ∀ j < w, ∀ (p : P) (m : ℕ), Val l 1 (f i j p m) (d i j m)
  refine ⟨_, ?_, fun p k _ => .net (.sum fun m _ => .net (.sum fun t _ => dv _ (by omega) _ (by omega) p m))⟩
  --> ⊢ |(series w fun k => ∑ t ∈ range (min k 2 + 1), ∑ t_1 ∈ range (k - t + 1), d t_1 (k - t - t_1) t) - x| ≤ ↑e * tick w
  have a : (series w fun k => ∑ m ∈ range (min k 2 + 1), ∑ t ∈ range (k - m + 1), d t (k - m - t) m)
      = ∑ i ∈ range w, ∑ j ∈ range w, rho ^ (i + j) * ∑ m ∈ range (min (w - (i + j)) 3), rho ^ m * d i j m := by
    simp only [series, mul_sum, sum_sigma']
    --> ⊢ ∑ x ∈ (range w).sigma fun a => (range (min a 2 + 1)).sigma fun a_1 => range (a - a_1 + 1), rho ^ x.fst * d x.snd.snd (x.fst - x.snd.fst - x.snd.snd) x.snd.fst = ∑ x ∈ (range w).sigma fun a => (range w).sigma fun a_1 => range (min (w - (a + a_1)) 3), rho ^ (x.fst + x.snd.fst) * (rho ^ x.snd.snd * d x.fst x.snd.fst x.snd.snd)
    clear * -
    refine .symm (sum_nbij' (fun p => ⟨p.1 + p.2.1 + p.2.2, p.2.2, p.1⟩) (fun p => ⟨p.2.2, p.1 - p.2.1 - p.2.2, p.2.1⟩) ?_ ?_ ?_ ?_ ?_) <;> rintro ⟨a, b, c⟩ <;> simp [pow_add, mul_assoc] <;> omega
  obtain ⟨w, rfl⟩ := Nat.exists_eq_add_one.2 hw.1
  --> hw : 0 < w + 1 ∧ w + 1 ≤ 8;  b : (series (w + 1) fun x => series (w + 1) (X x)) = x
  --> dg : ∀ i < w + 1, ∀ j < w + 1, Digits (d i j) (X i j) e
  --> dv : ∀ i < w + 1, ∀ j < w + 1, ∀ (p : P) (m : ℕ), Val l 1 (f i j p m) (d i j m)
  --> a : (series (w + 1) …) = ∑ i ∈ range (w + 1), ∑ j ∈ range (w + 1), rho ^ (i + j) * ∑ m ∈ range (min (w + 1 - (i + j)) 3), rho ^ m * d i j m
  --> ⊢ |(series (w + 1) …) - x| ≤ ↑e * tick (w + 1)
  simp only [series, mul_sum, ← mul_assoc, ← pow_add] at b
  --> b : ∑ k ∈ range (w + 1), ∑ x ∈ range (w + 1), rho ^ (k + x) * X k x = x
  simp only [a, ← b, ← sum_sub_distrib, ← mul_sub]
  --> ⊢ |∑ x ∈ range (w + 1), ∑ x_1 ∈ range (w + 1), rho ^ (x + x_1) * (∑ m ∈ range (min (w + 1 - (x + x_1)) 3), rho ^ m * d x x_1 m - X x x_1)| ≤ ↑e * tick (w + 1)
  refine (norm_sum_le_of_le (E := ℝ) _ fun i p => norm_sum_le_of_le _ fun j q => (dg i (mem_range.1 p) j (mem_range.1 q)).part).trans ?_
  --> ⊢ ∑ b ∈ range (w + 1), ∑ b_1 ∈ range (w + 1), ↑(e * if b + b_1 = w then 1 else if b + b_1 = w + 1 then 589824 else 2) * ulp w * 0.501953125 ≤ ↑e * tick (w + 1)
  simp only [← sum_mul, ← Nat.cast_sum, tick, Nat.add_sub_cancel, ← mul_assoc, ← mul_sum, ← Nat.cast_mul]
  --> ⊢ ↑(e * ∑ i ∈ range (w + 1), ∑ i_1 ∈ range (w + 1), if i + i_1 = w then 1 else if i + i_1 = w + 1 then 589824 else 2) * ulp w * 0.501953125 ≤ ↑(e * ulps 1 1 (w + 1)) * ulp w * 0.501953125
  have := @ulp_pos w
  --> this : 0 < ulp w
  gcongr
  --> ⊢ (∑ i ∈ range (w + 1), …) ≤ ulps 1 1 (w + 1)
  have := hw.2
  --> this : w + 1 ≤ 8
  clear * - this
  interval_cases e : w + 1 <;> cases e <;> decide

theorem resid_spec (h : a < 2 ^ 61) (m : ℕ) : (2 ^ m : ℤ) ∣ a - resid a m ∧ |(resid a m : ℝ) - 1152921504606846976| * 2 ≤ 2 ^ m := by
  suffices _ ∧ |(resid a m : ℤ) - 1152921504606846976| * 2 ≤ (2 ^ m : ℕ) from ⟨this.1, mod_cast this.2⟩
  --> ⊢ 2 ^ m ∣ ↑a - ↑(resid a m) ∧ |↑(resid a m) - 1152921504606846976| * 2 ≤ ↑(2 ^ m)
  simp only [resid, p2, zero_ne_one, false_and, if_false, ← Int.natCast_natAbs]
  generalize e : (if a < ZERO then 2 ^ min m 60 - 1 else 2 ^ min m 60) / 2 = b
  --> b : ℕ;  e : (if a < 1152921504606846976 then 2 ^ min m 60 - 1 else 2 ^ min m 60) / 2 = b
  --> ⊢ 2 ^ m ∣ ↑a - ↑(if m = 0 then 1152921504606846976 else if 60 < m then a else (a + b) % 2 ^ min m 60 + (1152921504606846976 - b)) ∧ ↑(↑(if m = 0 then 1152921504606846976 else if 60 < m then a else (a + b) % 2 ^ min m 60 + (1152921504606846976 - b)) - 1152921504606846976).natAbs * 2 ≤ ↑(2 ^ m)
  split_ifs with z l
  --> z : m = 0
  --> ⊢ 2 ^ m ∣ ↑a - ↑1152921504606846976 ∧ ↑(↑1152921504606846976 - 1152921504606846976).natAbs * 2 ≤ ↑(2 ^ m)
  · simp [z]
  --> z : ¬m = 0;  l : 60 < m  ⊢ 2 ^ m ∣ ↑a - ↑a ∧ ↑(↑a - 1152921504606846976).natAbs * 2 ≤ ↑(2 ^ m)
  · have := Nat.pow_le_pow_right two_pos (show 61 ≤ m from l)
    --> this : 2 ^ 61 ≤ 2 ^ m
    exact ⟨by simp, by omega⟩
  --> z : ¬m = 0;  l : ¬60 < m
  --> ⊢ 2 ^ m ∣ ↑a - ↑((a + b) % 2 ^ min m 60 + (1152921504606846976 - b)) ∧ ↑(↑((a + b) % 2 ^ min m 60 + (1152921504606846976 - b)) - 1152921504606846976).natAbs * 2 ≤ ↑(2 ^ m)
  rw [min_eq_left (not_lt.1 l)] at e ⊢
  --> e : (if a < 1152921504606846976 then 2 ^ m - 1 else 2 ^ m) / 2 = b
  --> ⊢ 2 ^ m ∣ ↑a - ↑((a + b) % 2 ^ m + (1152921504606846976 - b)) ∧ ↑(↑((a + b) % 2 ^ m + (1152921504606846976 - b)) - 1152921504606846976).natAbs * 2 ≤ ↑(2 ^ m)
  replace e : 2 * b ≤ 2 ^ m ∧ 2 ^ m ≤ 2 * b + 2 := by have := m.two_pow_pos; /-> this : 0 < 2 ^ m -/ split_ifs at e <;> omega
  have := Nat.pow_le_pow_right two_pos (not_lt.1 l)
  --> this : 2 ^ m ≤ 2 ^ 60
  have := Nat.mod_lt (a + b) m.two_pow_pos
  --> this : (a + b) % 2 ^ m < 2 ^ m
  refine ⟨?_, by omega⟩
  --> ⊢ 2 ^ m ∣ ↑a - ↑((a + b) % 2 ^ m + (1152921504606846976 - b))
  refine dvd_trans (by simp) (((Nat.dvd_sub_mod (a + b)).natCast.sub (pow_dvd_pow 2 (not_lt.1 l)).natCast).trans (dvd_of_eq ?_))
  --> ⊢ ↑(a + b - (a + b) % 2 ^ m) - ↑(2 ^ 60) = ↑a - ↑((a + b) % 2 ^ m + (1152921504606846976 - b))
  have := Nat.mod_le (a + b) (2 ^ m)
  --> this : (a + b) % 2 ^ m ≤ a + b
  generalize (a + b) % 2 ^ m = r at *
  --> r : ℕ;  this✝ : r < 2 ^ m;  this : r ≤ a + b
  --> ⊢ ↑(a + b - r) - ↑(2 ^ 60) = ↑a - ↑(r + (1152921504606846976 - b))
  omega

-- Left out here: 195 repetitive declarations (digit_val, conv_word, num_sq, …, block_tmul).
end
end Numerics
namespace Numerics.Job
open Finset Kag
noncomputable section
variable {Z : Job} {a b c e i j k l m n o p q r s t u v w A B S V : ℕ}

def M (Z : Job) (a : ℕ) : ℕ := clip (Z.mem a)
abbrev Cap (Z : Job) := {p // ∀ a < p, Z.mem a < 2 ^ 61}
theorem M_lt (Z : Job) (a : ℕ) : Z.M a < 2 ^ 61 := clip_lt
theorem M_add (h : c ≤ 2 ^ 61) : Z.M a + c < 2 ^ 62 := by have := Z.M_lt a; /-> this : Z.M a < 2 ^ 61 -/ omega
theorem rd_lt {p : Z.Cap} (h : a < p) : Z.rd p a = Z.M a := (if_pos (.inl h)).trans (Nat.mod_eq_of_lt (p.2 a h)).symm
theorem rd_val {p : Z.Cap} : Val l 1 (Z.rd p a) (wv (Z.M a) 0) := by
  by_cases h : a < p
  --> h : a < ↑p
  · rw [rd_lt h]; /-> ⊢ Val l 1 (Z.M a) (wv (Z.M a) 0) -/ exact .word
  --> h : ¬a < ↑p
  · rw [rd, if_neg (by omega)]; /-> ⊢ Val l 1 (9223372036854775808 * 9223372036854775808) (wv (Z.M a) 0) -/ exact .bad
theorem guarded {q : Prop} {_ : Decidable q} (s : q → a = b) : (a + if q then 0 else BAD) = b ∨ BAD ≤ a + if q then 0 else BAD :=
  (em q).imp (fun h => by rw [if_pos h, s h, add_zero]) fun h => le_add_left (if_neg h).ge
theorem csub_add : csub (a + b) b = a := by simp [csub]

attribute [local irreducible] net plus fin csub mac1 mac4 M
def el (Z : Job) (c a t : ℕ) : ℝ := wv (Z.M (a + t) + c) 0
def sumOf (Z : Job) (c a b i n : ℕ) : ℝ := ∑ t ∈ range n, Z.el c a (i + t) * Z.el c b (i + t)
theorem el_add : Z.el c (a + i) t = Z.el c a (i + t) := by rw [el, el, add_assoc]

theorem short_calc (hc : c ≤ 2 ^ 61) (h : n < 32) : Calc (l + 1) 1 (fun p : Z.Cap => Z.short p (a + i) (b + i) c n) (Z.sumOf c a b i n) (n / 4 + n % 4) := by
  simp only [sumOf, ← el_add]
  --> ⊢ Calc (l + 1) 1 … (∑ x ∈ range n, Z.el c (a + i) x * Z.el c (b + i) x) (n / 4 + n % 4)
  generalize a + i = a, b + i = b
  --> ⊢ Calc (l + 1) 1 (fun p => Z.short (↑p) a b c n) (∑ x ∈ range n, Z.el c a x * Z.el c b x) (n / 4 + n % 4)
  have lt {a b} := And.intro (@M_add Z a c hc) (@M_add Z b c hc)
  --> lt : ∀ {a b : ℕ}, Z.M a + c < 2 ^ 62 ∧ Z.M b + c < 2 ^ 62
  have x {a b} : Calc l 1 (fun p : Z.Cap => Z.quad p a b c) (∑ t ∈ range 4, Z.el c a t * Z.el c b t) 1 :=
    (Calc.mac4 (x := fun i => Z.M (a + i) + c) (y := fun i => Z.M (b + i) + c) fun _ => lt).or fun p m => guarded fun h => by simp (disch := omega) only [rd_lt, Nat.reduceSubDiff, add_zero]
  have y (z : n % 4 ≠ 0) : Calc l (n % 4) (fun p : Z.Cap => Z.rest p a b c n) (∑ t ∈ range (n % 4), Z.el c a (n / 4 * 4 + t) * Z.el c b (n / 4 * 4 + t)) (n % 4) :=
    (Calc.sum fun _ _ => .mac1 lt).or fun p m => guarded fun h => by
      --> z : n % 4 ≠ 0;  p : Z.Cap;  m : ℕ
      --> h : 2 ≤ a + (n / 4 * 4 + 2) ∧ a + (n / 4 * 4 + 2) < ↑p ∧ 2 ≤ b + (n / 4 * 4 + 2) ∧ b + (n / 4 * 4 + 2) < ↑p
      --> ⊢ (if 1 < n % 4 then (if 2 < n % 4 then Z.one (↑p) (a + (n / 4 * 4 + 2)) (b + (n / 4 * 4 + 2)) c m else 0) + Z.one (↑p) (a + (n / 4 * 4 + 2) - 1) (b + (n / 4 * 4 + 2) - 1) c m else 0) + Z.one (↑p) (a + (n / 4 * 4 + 2) - 2) (b + (n / 4 * 4 + 2) - 2) c m = ∑ t ∈ range (n % 4), mac1 (Z.M (a + (n / 4 * 4 + t)) + c) (Z.M (b + (n / 4 * 4 + t)) + c) m
      simp (disch := omega) only [one, rd_lt]
      --> ⊢ (if 1 < n % 4 then (if 2 < n % 4 then mac1 (Z.M (a + (n / 4 * 4 + 2)) + c) (Z.M (b + (n / 4 * 4 + 2)) + c) m else 0) + mac1 (Z.M (a + (n / 4 * 4 + 2) - 1) + c) (Z.M (b + (n / 4 * 4 + 2) - 1) + c) m else 0) + mac1 (Z.M (a + (n / 4 * 4 + 2) - 2) + c) (Z.M (b + (n / 4 * 4 + 2) - 2) + c) m = …
      obtain e | e | e : n % 4 = 1 ∨ n % 4 = 2 ∨ n % 4 = 3 := by omega
      all_goals simp [e, sum_range_succ', ← add_assoc]
  refine ((((Calc.sum (n := n / 4) fun t _ => @x (a + t % 8 * 4) (b + t % 8 * 4)).add (.ite (p := n % 4 = 0) (fun e => Calc.none.mono (by rw [e]; rfl)) y)).csub (by omega)).mono ?_).or fun p m => ?_
  --> ⊢ ∑ t ∈ range (n / 4), ∑ t_1 ∈ range 4, Z.el c (a + t % 8 * 4) t_1 * Z.el c (b + t % 8 * 4) t_1 + ∑ t ∈ range (n % 4), Z.el c a (n / 4 * 4 + t) * Z.el c b (n / 4 * 4 + t) = ∑ x ∈ range n, Z.el c a x * Z.el c b x
  · conv_rhs => rw [← Nat.div_add_mod n 4, sum_range_add, Kag.sum_pair]
    --> ⊢ … = ∑ j ∈ range (n / 4), ∑ i ∈ range 4, Z.el c a (i + 4 * j) * Z.el c b (i + 4 * j) + ∑ x ∈ range (n % 4), Z.el c a (4 * (n / 4) + x) * Z.el c b (4 * (n / 4) + x)
    simp only [mul_comm 4, el_add]
    --> ⊢ ∑ x ∈ range (n / 4), ∑ x_1 ∈ range 4, Z.el c a (x % 8 * 4 + x_1) * Z.el c b (x % 8 * 4 + x_1) + … = ∑ x ∈ range (n / 4), ∑ x_1 ∈ range 4, Z.el c a (x_1 + x * 4) * Z.el c b (x_1 + x * 4) + ∑ x ∈ range (n % 4), Z.el c a (n / 4 * 4 + x) * Z.el c b (n / 4 * 4 + x)
    exact congrArg (· + _) (sum_lt fun t _ => by simp only [Nat.mod_eq_of_lt (by omega : t < 8), add_comm])
  --> p : Z.Cap;  m : ℕ
  --> ⊢ Z.short (↑p) a b c n m = csub ((∑ t ∈ range (n / 4), Z.quad (↑p) (a + t % 8 * 4) (b + t % 8 * 4) c m + if n % 4 = 0 then 0 else Z.rest (↑p) a b c n m) + 1152921504606846976) ((n / 4 + n % 4) * 1152921504606846976) ∨ 9223372036854775808 * 9223372036854775808 ≤ Z.short (↑p) a b c n m
  · rw [short, Nat.mod_eq_of_lt (by omega : n / 4 < 8)]
    exact (ite_eq_or_eq ..).imp_right Eq.ge

theorem dot_calc (hc : c ≤ 2 ^ 61) : Calc (l + 6) 1 (fun p : Z.Cap => Z.dot p (a + i) (b + i) c n) (Z.sumOf c a b i n) (n / 4 + n % 4) := by
  refine .ite (short_calc hc) fun _ => .mono (x := Z.sumOf c (a + i) (b + i) 0 n) ?_ (by simp only [sumOf, el_add, zero_add]) ⟨rfl, rfl⟩
  --> x✝ : ¬n < 32
  --> ⊢ Calc (l + 6) 1 (fun p => Z.run5 (↑p) (a + i) (b + i) c 0 n) (Z.sumOf c (a + i) (b + i) 0 n) (n / 4 + n % 4)
  generalize a + i = a, b + i = b
  --> ⊢ Calc (l + 6) 1 (fun p => Z.run5 (↑p) a b c 0 n) (Z.sumOf c a b 0 n) (n / 4 + n % 4)
  have k {l i n} (f : ℕ → ℕ → ℕ → ℕ → ℕ → ℕ → ℕ → ℕ) s z h := Calc.chunks (l := l) (i := i) (n := n) (c := s) (u := 4) (d := Z.el c a * Z.el c b) (f := fun i n (p : Z.Cap) => f p a b c i n) h z
  --> k : ∀ {l i n : ℕ} (f : ℕ → ℕ → ℕ → ℕ → ℕ → ℕ → ℕ → ℕ) (s : ℕ), 0 < s ∧ 4 ∣ s ∧ (4 = 1 ∨ 4 = 4) → (∀ (i n : ℕ), n ≤ s → Calc l 1 (fun p => f (↑p) a b c i n) (∑ t ∈ range n, (Z.el c a * Z.el c b) (i + t)) (n / 4 + n % 4)) → Calc (l + 1) 1 (fun p m => net (∑ t ∈ range ((n - 1) / s + 1), f (↑p) a b c (i + s * t) (min s (n - s * t)) m) ((n - 1) / s)) (∑ t ∈ range n, (Z.el c a * Z.el c b) (i + t)) (n / 4 + n % 4)
  refine k Z.run4 1417500 (by decide) fun _ _ _ => k Z.run3 94500 (by decide) fun _ _ _ => k Z.run2 6300 (by decide) fun _ _ _ => k Z.run1 420 (by decide) fun _ _ _ => k Z.run0 28 (by decide) fun _ _ _ => ?_
  --> x✝¹² : x✝¹³ ≤ 1417500;  x✝⁹ : x✝¹⁰ ≤ 94500;  x✝⁶ : x✝⁷ ≤ 6300;  x✝³ : x✝⁴ ≤ 420;  x✝ : x✝¹ ≤ 28
  --> ⊢ Calc (l + 1) 1 (fun p => Z.run0 (↑p) a b c x✝² x✝¹) (∑ t ∈ range x✝¹, (Z.el c a * Z.el c b) (x✝² + t)) (x✝¹ / 4 + x✝¹ % 4)
  exact (short_calc hc (by omega)).or fun _ _ => .inl (ite_eq_right_iff.2 (· ▸ rfl))

def mixed (a b c d : ℕ → ℝ) (t : ℕ) : ℝ := ∑ r ∈ range 4, (a (8 * t + (4 + r)) + b (8 * t + r)) * (c (8 * t + r) + d (8 * t + (4 + r)))

theorem wino_calc (h : n < 8) : Calc (l + 1) 1 (fun p : Z.Cap => Z.winoM p (a + 8 * i) (b + 8 * i) (c + 8 * i) (e + 8 * i) n)
    (∑ t ∈ range n, mixed (Z.el HALF a) (Z.el HALF b) (Z.el HALF c) (Z.el HALF e) (i + t)) n := by
  have x {a b c e} : Calc l 1 (fun p : Z.Cap => Z.octet p a b c e) _ 1 :=
    (Calc.mac4 (x := fun i => Z.M (a + (4 + i)) + Z.M (b + i)) (y := fun i => Z.M (c + i) + Z.M (e + (4 + i))) fun _ => ⟨M_add (Z.M_lt _).le, M_add (Z.M_lt _).le⟩).or fun p m => guarded fun h => by
      --> p : Z.Cap;  m : ℕ
      --> h : 7 ≤ a + 7 ∧ a + 7 < ↑p ∧ 7 ≤ b + 7 ∧ b + 7 < ↑p ∧ 7 ≤ c + 7 ∧ c + 7 < ↑p ∧ 7 ≤ e + 7 ∧ e + 7 < ↑p
      --> ⊢ (long)
      simp only [↓rd_lt, h, Nat.sub_lt_of_lt]
      simp only [Nat.reduceSubDiff, Nat.reduceAdd, add_zero]
  --> x : ∀ {a b c e : ℕ}, Calc l 1 (fun p => Z.octet (↑p) a b c e) (∑ i ∈ range 4, wv (Z.M (a + (4 + i)) + Z.M (b + i)) 0 * wv (Z.M (c + i) + Z.M (e + (4 + i))) 0) 1
  have k x y : wv (x + HALF) 0 + wv (y + HALF) 0 = wv (x + y) 0 := by push_cast [wv_zero]; /-> ⊢ (↑x + 576460752303423488) / 2 ^ 57 - 8 + ((↑y + 576460752303423488) / 2 ^ 57 - 8) = (↑x + ↑y) / 2 ^ 57 - 8 -/ ring
  refine Calc.or (Calc.loop h fun t _ => x.mono ?_) fun _ _ => (ite_eq_or_eq ..).imp_right Eq.ge
  --> t : ℕ;  x✝ : t < n
  --> ⊢ ∑ i_1 ∈ range 4, wv (Z.M (a + 8 * i + t % 8 * 8 + (4 + i_1)) + Z.M (b + 8 * i + t % 8 * 8 + i_1)) 0 * wv (Z.M (c + 8 * i + t % 8 * 8 + i_1) + Z.M (e + 8 * i + t % 8 * 8 + (4 + i_1))) 0 = …
  simp only [mixed, el, k, Nat.mod_eq_of_lt (by omega : t < 8), mul_add, add_assoc, mul_comm t]

theorem wrun_calc : Calc (l + 4) 1 (fun (p : Z.Cap) m => if n < 8 then Z.winoM p a b c e n m else Z.wrun3 p a b c e 0 n m) (∑ t ∈ range n, mixed (Z.el HALF a) (Z.el HALF b) (Z.el HALF c) (Z.el HALF e) (0 + t)) n := by
  refine .ite (wino_calc (i := 0)) fun _ => .mono (c := 1) (e := n / 1 + n % 1) ?_ rfl
  --> x✝ : ¬n < 8  ⊢ Calc (l + 4) 1 (fun p => Z.wrun3 (↑p) a b c e 0 n) … (n / 1 + n % 1)
  have k {l i n} (f : ℕ → ℕ → ℕ → ℕ → ℕ → ℕ → ℕ → ℕ → ℕ) s z h := Calc.chunks (l := l) (i := i) (n := n) (c := s) (u := 1) (d := mixed (Z.el HALF a) (Z.el HALF b) (Z.el HALF c) (Z.el HALF e)) (f := fun i n (p : Z.Cap) => f p a b c e i n) h z
  refine k Z.wrun2 1575 (by decide) fun _ _ _ => k Z.wrun1 105 (by decide) fun _ _ _ => k Z.wrun0 7 (by decide) fun _ _ _ => ?_
  --> x✝⁶ : x✝⁷ ≤ 1575;  x✝³ : x✝⁴ ≤ 105;  x✝ : x✝¹ ≤ 7
  --> ⊢ Calc (l + 1) 1 (fun p => Z.wrun0 (↑p) a b c e x✝² x✝¹) (∑ t ∈ range x✝¹, mixed (Z.el 576460752303423488 a) (Z.el 576460752303423488 b) (Z.el 576460752303423488 c) (Z.el 576460752303423488 e) (x✝² + t)) (x✝¹ / 1 + x✝¹ % 1)
  exact ((wino_calc (by omega)).mono rfl).or fun _ _ => .inl (ite_eq_right_iff.2 fun h => by simp only [h, wino0, winoM, max_self])

def corr (x : ℕ → ℝ) (q : ℕ) : ℝ := ∑ t ∈ range q, ∑ r ∈ range 4, x (8 * t + (4 + r)) * x (8 * t + r)
def prev (Z : Job) (a q : ℕ) : ℝ := if q = 0 then 0 else wv (Z.M (a + (q - 1))) 0
def row (Z : Job) (w s a t : ℕ) : ℝ := series w fun k => Z.el HALF (a + k * s) t
/-- A row of an operand is followed by its corrections. -/
def Row (Z : Job) (w s a n : ℕ) : Prop := ∀ q ≤ n / 8, |(series w fun k => Z.prev (a + k * s + n) q) - corr (Z.row w s a) q| ≤ q * tick w

theorem Row.of (hw : 0 < w ∧ w ≤ 8) (h : ∀ q < n / 8, Got w (fun p : Z.Cap => Z.correction p a n q s) fun k => Z.M (a + k * s + (n + q))) : Z.Row w s a n := fun q l => by
  --> ⊢ |(series w fun k => Z.prev (a + k * s + n) q) - corr (Z.row w s a) q| ≤ ↑q * tick w
  induction q with
  --> l : 0 ≤ n / 8  ⊢ |(series w fun k => Z.prev (a + k * s + n) 0) - corr (Z.row w s a) 0| ≤ ↑0 * tick w
  | zero => simp [prev, series_zero, corr]
  | succ q ih =>
    --> ih : q ≤ n / 8 → |(series w fun k => Z.prev (a + k * s + n) q) - corr (Z.row w s a) q| ≤ ↑q * tick w
    --> l : q + 1 ≤ n / 8
    --> ⊢ |(series w fun k => Z.prev (a + k * s + n) (q + 1)) - corr (Z.row w s a) (q + 1)| ≤ ↑(q + 1) * tick w
    have x := deep_sound (l := 96) (x := ∑ r ∈ range 4, Z.row w s a (8 * q + (4 + r)) * Z.row w s a (8 * q + r)) hw
      (fun i _ j _ => short_calc (Z := Z) (a := a + i * s + 8 * q + 4) (b := a + j * s + 8 * q) (i := 0) (c := HALF) (n := 4) (by simp) (by simp))
      (by simp only [sumOf, row, el_add, zero_add, series_sum, series_mul, mul_series])
    --> x : Multi (96 + 2) w (fun p => deep fun x1 x2 => Z.short (↑p) (a + x1 * s + 8 * q + 4 + 0) (a + x2 * s + 8 * q + 0) 576460752303423488 4) (∑ r ∈ range 4, Z.row w s a (8 * q + (4 + r)) * Z.row w s a (8 * q + r)) (↑(4 / 4 + 4 % 4) * tick w)
    have := (x.plus (g := fun (p : Z.Cap) k => if q = 0 then ZERO else Z.rd p (a + k * s + n + (q - 1))) ⟨_, ih (by omega), fun _ _ _ => by unfold prev; split_ifs; exacts [.zero, rd_val]⟩).get (h q l)
    --> this : |(num w fun k => Z.M (a + k * s + (n + q))) - (∑ r ∈ range 4, Z.row w s a (8 * q + (4 + r)) * Z.row w s a (8 * q + r) + corr (Z.row w s a) q)| ≤ ↑(4 / 4 + 4 % 4) * tick w + ↑q * tick w
    convert this using 3
    --> ⊢ (series w fun k => Z.prev (a + k * s + n) (q + 1)) = num w fun k => Z.M (a + k * s + (n + q))
    exacts [by simp [prev, num_eq, add_assoc], sum_range_succ_comm .., by push_cast; /-> ⊢ (↑q + 1) * tick w = 1 * tick w + ↑q * tick w -/ ring]

theorem corrected_val {p : Z.Cap} {x} (ho : o = 17 ∨ o = 18) (h : Val 98 1 u x) : Val 99 1 (Z.corrected p o u a b q) (x - ↑(o - 16) * (Z.prev a q + Z.prev b q)) := by
  simp only [corrected, prev]
  --> ⊢ Val 99 1 (if q = 0 then u else if a + (q - 1) < ↑p ∧ b + (q - 1) < ↑p then csub (u + (o - 16) * 2305843009213693952) ((o - 16) * (Z.rd (↑p) (a + (q - 1)) + Z.rd (↑p) (b + (q - 1)))) else 9223372036854775808 * 9223372036854775808) (x - ↑(o - 16) * ((if q = 0 then 0 else wv (Z.M (a + (q - 1))) 0) + if q = 0 then 0 else wv (Z.M (b + (q - 1))) 0))
  split_ifs with _ g
  --> _ : q = 0  ⊢ Val 99 1 u (x - ↑(o - 16) * (0 + 0))
  · exact h.succ.congr (by simp)
  --> _ : ¬q = 0;  g : a + (q - 1) < ↑p ∧ b + (q - 1) < ↑p
  --> ⊢ Val 99 1 (csub … …) (x - ↑(o - 16) * (wv (Z.M (a + (q - 1))) 0 + wv (Z.M (b + (q - 1))) 0))
  · rw [rd_lt g.1, rd_lt g.2]
    --> ⊢ Val 99 1 (csub … ((o - 16) * (Z.M (a + (q - 1)) + Z.M (b + (q - 1))))) …
    exact (h.add .word).sub (by grw [Z.M_lt, Z.M_lt]; omega) (by push_cast [wv_zero]; /-> ⊢ x + (↑(o - 16) * 2305843009213693952 / 2 ^ 57 - 8) + 2 * 8 - ↑(o - 16) * (↑(Z.M (a + (q - 1))) + ↑(Z.M (b + (q - 1)))) / 2 ^ 57 - 8 = x - ↑(o - 16) * (↑(Z.M (a + (q - 1))) / 2 ^ 57 - 8 + (↑(Z.M (b + (q - 1))) / 2 ^ 57 - 8)) -/ ring)
  --> _ : ¬q = 0;  g : ¬(a + (q - 1) < ↑p ∧ b + (q - 1) < ↑p)
  --> ⊢ Val 99 1 (9223372036854775808 * 9223372036854775808) (x - ↑(o - 16) * (wv (Z.M (a + (q - 1))) 0 + wv (Z.M (b + (q - 1))) 0))
  · exact .bad

def dots (Z : Job) (p o a b u v n e f k : ℕ) : ℕ :=
  Z.corrected p o (deep (fun i j => Z.wdot p o (a + i * u) (b + i * v) (a + j * u) (b + j * v) n (min e f)) k) (a + k * u + e) (b + k * v + f) (n / 8)

theorem Row.dots (x : Z.Row w u a e) (y : Z.Row w v b c) (hw : 0 < w ∧ w ≤ 8) (le : n ≤ min e c) (ho : o = 17 ∧ n = min e c ∨ o = 18) :
    Multi 99 w (fun p : Z.Cap => Z.dots p o a b u v n e c) (∑ t ∈ range (min e c), ↑(o - 17 + if t < n then 1 else 0) * (Z.row w u a t * Z.row w v b t)) (↑((o - 16) * (3 * e / 8 + 2 * (o - 16))) * tick w) := by
  obtain ⟨m, hm⟩ := Nat.exists_eq_add_of_le le
  --> m : ℕ;  hm : min e c = n + m
  have k {l a b c d} : Calc (l + 7) 1 (fun p : Z.Cap => Z.wdot p o a b c d n (n + m))
      (↑(o - 16) * (Z.sumOf HALF a d (8 * (n / 8)) (n % 8) + ∑ t ∈ range (n / 8), mixed (Z.el HALF a) (Z.el HALF b) (Z.el HALF c) (Z.el HALF d) (0 + t)) + ↑(o - 17) * Z.sumOf HALF a d n m)
      ((o - 16) * (n % 8 / 4 + n % 8 % 4 + n / 8) + (o - 17) * (m / 4 + m % 4)) := by
    have t {l} := Calc.ite (p := n % 8 = 0) (fun e => by rw [e]; exact .zero) fun _ => short_calc (Z := Z) (l := l) (a := a) (b := d) (i := 8 * (n / 8)) (c := HALF) (n := n % 8) (by simp) (by omega)
    --> t : ∀ {l : ℕ}, Calc (l + 1) 1 (fun q m => if n % 8 = 0 then 1152921504606846976 else Z.short (↑q) (a + 8 * (n / 8)) (d + 8 * (n / 8)) 576460752303423488 (n % 8) m) (Z.sumOf 576460752303423488 a d (8 * (n / 8)) (n % 8)) (n % 8 / 4 + n % 8 % 4)
    have z {l} := Calc.ite (p := n / 8 = 0) (fun e => t.mono (by simp [e])) fun _ => t.plus (@wrun_calc Z a b c d l (n / 8))
    unfold wdot
    --> ⊢ Calc (l + 7) 1 (fun p m_1 => have q := n / 8; have t := if n % 8 = 0 then 1152921504606846976 else Z.shortM (↑p) (a + 8 * q) (d + 8 * q) 576460752303423488 (n % 8) m_1; have z := if q = 0 then t else plus t (if q < 8 then Z.winoM (↑p) a b c d q m_1 else Z.wrun3 (↑p) a b c d 0 q m_1); if o = 17 then z else plus (plus z z) (Z.dot (↑p) (a + n) (d + n) 576460752303423488 (n + m - n) m_1)) … …
    rcases ho with ⟨rfl, -⟩ | rfl <;> simp +decide only [↓reduceIte, Nat.add_sub_cancel_left]
    exacts [z.mono (by simp), ((z.plus z).plus (dot_calc (by simp))).mono (by push_cast; ring)]
  obtain ⟨d, s, z⟩ := deep_sound hw (fun i _ j _ => @k 89 (a + i * u) (b + i * v) (a + j * u) (b + j * v)) rfl
  --> d : ℕ → ℝ
  --> z : ∀ (p : Z.Cap), ∀ k < w, Val (89 + 7 + 2) 1 ((fun p => deep fun x1 x2 => Z.wdot (↑p) o (a + x1 * u) (b + x1 * v) (a + x2 * u) (b + x2 * v) n (n + m)) p k) (d k)
  refine ⟨_, ?_, fun p k l => corrected_val (by omega) (hm ▸ z p k l)⟩
  --> ⊢ |(series w fun k => d k - ↑(o - 16) * (Z.prev (a + k * u + e) (n / 8) + Z.prev (b + k * v + c) (n / 8))) - ∑ t ∈ range (min e c), …| ≤ … * tick w
  have g : ∑ t ∈ range (n + m), ↑(o - 17 + if t < n then 1 else 0) * (Z.row w u a t * Z.row w v b t)
      = ↑(o - 16) * ∑ t ∈ range (8 * (n / 8) + n % 8), Z.row w u a t * Z.row w v b t + ↑(o - 17) * ∑ t ∈ range m, Z.row w u a (n + t) * Z.row w v b (n + t) := by
    rw [Nat.div_add_mod, sum_range_add, mul_sum, mul_sum]
    --> ⊢ ∑ x ∈ range n, ↑(o - 17 + if x < n then 1 else 0) * (Z.row w u a x * Z.row w v b x) + ∑ x ∈ range m, ↑(o - 17 + if n + x < n then 1 else 0) * (Z.row w u a (n + x) * Z.row w v b (n + x)) = ∑ i ∈ range n, ↑(o - 16) * (Z.row w u a i * Z.row w v b i) + ∑ i ∈ range m, ↑(o - 17) * (Z.row w u a (n + i) * Z.row w v b (n + i))
    exact congrArg₂ _ (sum_lt fun _ h => by rw [if_pos h]; congr 2; omega) (by simp)
  have h (A B : ℕ → ℝ) q : ∑ t ∈ range q, mixed A B A B t = ∑ t ∈ range (8 * q), A t * B t + corr A q + corr B q := by
    simp only [Kag.sum_pair, sum_range_add _ 4 4, corr, ← sum_add_distrib, add_comm _ (8 * _)]
    --> ⊢ ∑ t ∈ range q, mixed A B A B t = ∑ x ∈ range q, ∑ x_1 ∈ range 4, (A (8 * x + x_1) * B (8 * x + x_1) + A (8 * x + (4 + x_1)) * B (8 * x + (4 + x_1)) + A (8 * x + (4 + x_1)) * A (8 * x + x_1) + B (8 * x + (4 + x_1)) * B (8 * x + x_1))
    exact sum_lt fun _ _ => sum_lt fun _ _ => by ring
  simp only [mixed] at h
  --> h : ∀ (A B : ℕ → ℝ) (q : ℕ), ∑ t ∈ range q, ∑ r ∈ range 4, (A (8 * t + (4 + r)) + B (8 * t + r)) * (A (8 * t + r) + B (8 * t + (4 + r))) = …
  simp only [sumOf, mixed, series_add, series_sum, series_mul, mul_series, zero_add, ← row.eq_1, h] at s
  --> s : |series w d - (↑(o - 16) * (∑ x ∈ range (n % 8), Z.row w u a (8 * (n / 8) + x) * Z.row w v b (8 * (n / 8) + x) + (∑ t ∈ range (8 * (n / 8)), Z.row w u a t * Z.row w v b t + corr (Z.row w u a) (n / 8) + corr (Z.row w v b) (n / 8))) + ↑(o - 17) * ∑ x ∈ range m, Z.row w u a (n + x) * Z.row w v b (n + x))| ≤ ↑((o - 16) * (n % 8 / 4 + n % 8 % 4 + n / 8) + (o - 17) * (m / 4 + m % 4)) * tick w
  rw [hm, g]
  --> ⊢ |… - (↑(o - 16) * ∑ t ∈ range (8 * (n / 8) + n % 8), Z.row w u a t * Z.row w v b t + ↑(o - 17) * ∑ t ∈ range m, Z.row w u a (n + t) * Z.row w v b (n + t))| ≤ …
  simp only [sum_range_add, series_sub, series_add, mul_series]
  --> ⊢ |series w d - ↑(o - 16) * ((series w fun k => Z.prev (a + k * u + e) (n / 8)) + series w fun k => Z.prev (b + k * v + c) (n / 8)) - (↑(o - 16) * (∑ t ∈ range (8 * (n / 8)), Z.row w u a t * Z.row w v b t + ∑ x ∈ range (n % 8), Z.row w u a (8 * (n / 8) + x) * Z.row w v b (8 * (n / 8) + x)) + …)| ≤ …
  have := norm_sub_le_of_le (E := ℝ) s (norm_mul_le_of_le (Real.norm_natCast (o - 16)).le (norm_add_le_of_le (E := ℝ) (x (n / 8) (by omega)) (y (n / 8) (by omega))))
  refine le_trans (congrArg abs (by ring)).le (this.trans ?_)
  --> ⊢ ↑((o - 16) * (n % 8 / 4 + n % 8 % 4 + n / 8) + (o - 17) * (m / 4 + m % 4)) * tick w + ↑(o - 16) * (↑(n / 8) * tick w + ↑(n / 8) * tick w) ≤ …
  simp only [← add_mul, ← mul_assoc, ← Nat.cast_add, ← Nat.cast_mul]
  --> ⊢ ↑(… + (o - 17) * (m / 4 + m % 4) + (o - 16) * (n / 8 + n / 8)) * tick w ≤ …
  exact mul_le_mul_of_nonneg_right (Nat.cast_le.2 (by rcases ho with ⟨rfl, -⟩ | rfl <;> omega)) tick_nonneg

def addr (Z : Job) (u v c r : ℕ) : ℕ := pos (Z.pof v) (lo r) (hi r) * pmu (Z.pof u) + pos (Z.pof u) (lo c) (hi c)

theorem load_calc (h : cnat w < 2 ^ 61) : Calc l 1 (fun p : Z.Cap => Z.load p w a) (wv (cnat w) 0 * wv (Z.M a) 0) 1 :=
  (Calc.mac1 (by have := Z.M_lt a; omega)).or fun p m => (em (a < p)).imp (fun h => by rw [load, if_pos h, rd_lt h]) (if_neg · |>.ge)

theorem grun_calc (h : ∀ t < n, cnat (w + t) < 2 ^ 61) :
    Calc (l + 2) 1 (fun p : Z.Cap => Z.grun p u v w S o c r n) (∑ t ∈ range n, wv (cnat (w + t)) 0 * wv (Z.M (Z.sad (S + t) + o + Z.addr (u + t) (v + t) c r)) 0) n :=
  Calc.run (f := fun i k (p : Z.Cap) => Z.gshort p (u + i) (v + i) (w + i) (S + i) o c r k) fun i _ s _ => .loop s fun t _ => by
    --> ⊢ Calc l✝ 1 (fun p => Z.gterm (↑p) (u + i + t) (v + i + t) (w + i + t) (S + i + t) o c r) (wv (cnat (w + (i + t))) 0 * wv (Z.M (Z.sad (S + (i + t)) + o + Z.addr (u + (i + t)) (v + (i + t)) c r)) 0) 1
    simp only [add_assoc _ i t]; /-> ⊢ Calc l✝ 1 (fun p => Z.gterm (↑p) (u + (i + t)) (v + (i + t)) (w + (i + t)) (S + (i + t)) o c r) … 1 -/ exact load_calc (h _ (by omega))

def raddr (Z : Job) (u v o : ℕ) : ℕ := lo (lo (Z.bd (4 * v + 3)) + hi (Z.bd (4 * v + 3)) * lo (Z.slt u) + o)

theorem frun_calc (h : ∀ t < n, cnat (w + t) < 2 ^ 61) : Calc (l + 2) 1 (fun p : Z.Cap => Z.frun p u v w o n) (∑ t ∈ range n, wv (cnat (w + t)) 0 * wv (Z.M (Z.raddr (u + t) (v + t) o)) 0) n :=
  Calc.run (f := fun i k (p : Z.Cap) => Z.fshort p (u + i) (v + i) (w + i) o k) fun i _ s _ => .loop s fun t _ => by
    --> ⊢ Calc l✝ 1 (fun p => Z.fterm1 (↑p) (u + i + t) (v + i + t) (w + i + t) o) (wv (cnat (w + (i + t))) 0 * wv (Z.M (Z.raddr (u + (i + t)) (v + (i + t)) o)) 0) 1
    simp only [add_assoc _ i t]; /-> ⊢ Calc l✝ 1 (fun p => Z.fterm1 (↑p) (u + (i + t)) (v + (i + t)) (w + (i + t)) o) … 1 -/ exact load_calc (h _ (by omega))

theorem correction0_eq : Z.correction0 p a n q = Z.correction p a n q s 0 := by
  simp [correction0, correction, net_zero, quad0, shortM, short, csub_add, -sup_lt_iff]

theorem octets_eq (h : n < 120) (l : min e c < n + 32) (s : max a b < 4294967168) : Z.octets p o a b n e c (Z.tail p a b n) = Z.dots p o a b u v n e c 0 := by
  have t : Z.tail p a b n = if n % 8 = 0 then ZERO else Z.shortM p (a + 8 * (n / 8)) (b + 8 * (n / 8)) HALF (n % 8) 0 := by
    have r : Z.singles p (a + 8 * (n / 8)) (b + 8 * (n / 8)) HALF (n % 8) 0 = Z.singles p a b HALF n 0 := by
      simp only [singles, show ∀ a, a + 8 * (n / 8) + (n % 8 / 4 * 4 + 2) = a + (n / 4 * 4 + 2) by omega, show n % 8 % 4 = n % 4 by omega]
    have k a b c : csub (a + c) ((1 + b) * c) = csub a (b * c) := by simp [csub, add_mul, add_comm c, Nat.add_sub_add_right]
    simp only [tail, quad0, shortM, short, rest, r, show max (a + 8 * (n / 8)) (b + 8 * (n / 8)) < WORD by omega, show n % 8 % 4 = n % 4 by omega, if_true]
    by_cases x : 3 < n % 8
    --> x : 3 < n % 8  ⊢ (long)
    · rw [if_pos x, if_neg (Nat.ne_zero_of_lt x), show n % 8 / 4 % 8 = 1 by omega, k, sum_range_one]; /-> ⊢ csub (Z.quad p (a + 8 * (n / 8)) (b + 8 * (n / 8)) 576460752303423488 0 + if n % 4 = 0 then 0 else Z.singles p a b 576460752303423488 n 0) (n % 4 * 1152921504606846976) = csub (Z.quad p (a + 8 * (n / 8) + 0 % 8 * 4) (b + 8 * (n / 8) + 0 % 8 * 4) 576460752303423488 0 + if n % 4 = 0 then 0 else Z.singles p a b 576460752303423488 n 0) (n % 4 * 1152921504606846976) -/ rfl
    --> x : ¬3 < n % 8  ⊢ (long)
    rw [if_neg x, show n % 8 / 4 % 8 = 0 by omega, sum_range_zero, zero_add, zero_add, add_comm, right_eq_ite_iff]
    --> ⊢ n % 8 = 0 → csub ((if n % 4 = 0 then 0 else Z.singles p a b 576460752303423488 n 0) + 1152921504606846976) (n % 4 * 1152921504606846976) = 1152921504606846976
    intro
    --> a✝ : n % 8 = 0
    simp [show n % 4 = 0 by omega, csub]
  have w : plus (Z.wino0 p a b (min 7 (n / 8))) (if n / 8 < 8 then ZERO else Z.wino0 p (a + 56) (b + 56) (n / 8 - 7)) = if n / 8 < 8 then Z.winoM p a b a b (n / 8) 0 else Z.wrun3 p a b a b 0 (n / 8) 0 := by
    replace h : n / 8 < 15 := by omega
    generalize n / 8 = q at *
    --> q : ℕ
    --> t : Z.tail p a b n = if n % 8 = 0 then 1152921504606846976 else Z.shortM p (a + 8 * q) (b + 8 * q) 576460752303423488 (n % 8) 0
    --> h : q < 15
    --> ⊢ plus (Z.wino0 p a b (min 7 q)) (if q < 8 then 1152921504606846976 else Z.wino0 p (a + 56) (b + 56) (q - 7)) = if q < 8 then Z.winoM p a b a b q 0 else Z.wrun3 p a b a b 0 q 0
    clear * - h
    split_ifs
    --> h✝ : q < 8  ⊢ plus (Z.wino0 p a b (min 7 q)) 1152921504606846976 = Z.winoM p a b a b q 0
    · rw [plus, csub_add, min_eq_right (by omega), wino0, winoM, max_self]
    --> h✝ : ¬q < 8
    --> ⊢ plus (Z.wino0 p a b (min 7 q)) (Z.wino0 p (a + 56) (b + 56) (q - 7)) = Z.wrun3 p a b a b 0 q 0
    · simp (disch := omega) [wrun3, wrun2, wrun1, wrun0, show (q - 1) / 7 = 1 by omega, Nat.div_eq_of_lt, min_eq_right, net_zero, sum_range_succ]
      --> ⊢ plus (Z.wino0 p a b 7) … = net (Z.wino0 p a b 7 + Z.wino0 p (a + 56) (b + 56) (q - 7)) 1
      simp [net, plus]
  simp only [octets, dots, deep_zero, wdot, zero_mul, add_zero, t, w, dot, show min e c - n < 32 by omega, if_true, shortM, short0]

theorem product_eq (x : Z.bd (u + 2) = a) (y : Z.orow (lo (Z.bd (u + 1)) + 2 * r) = b) : Z.product p u o k r c = Z.dots p o (lo a + c * (hi a % 65536 + hi a % 65536 / 8)) (lo b)
    (Z.tst (hi (Z.bd (u + 1)))) (Z.tst (hi (Z.bd (u + 1)) + 1)) (min (a / 281474976710656) (b / 281474976710656)) (hi a % 65536) (hi b % 65536) k := by
  simp only [product, dots, deep, x, y]

theorem memB_eq (h : Z.nd (p / 16) = w) (e : w / 1099511627776 * 4 = u ∧ w / 34359738368 % 32 = o ∧ hi w % 8 = k ∧ lo p - lo w = i) (l : i < WORD) : Z.memB p = Z.entry p u o k i := by
  simp -zeta only [memB, likely]
  extract_lets w' u' o' i' s z y x d r c
  --> w' u' o' i' s z y x d r c : ℕ
  --> ⊢ (if s ≠ 0 ∧ n✝ < 120 ∧ min e✝ f✝ < n✝ + 32 ∧ max a✝ (lo t✝) < 4294967168 then if i' < lo d then if o' = 16 then Z.operand0 p x y z r c else Z.octets p o' a✝ (lo t✝) n✝ e✝ f✝ (Z.tail p a✝ (lo t✝) n✝) else 1152921504606846976 else Z.entry p u' o' (hi w' % 8) i') = Z.entry p u o k i
  refine Eq.trans (ite_eq_right_iff.2 fun ⟨a, b, c, f⟩ => ?_) (by simp +zetaDelta only [h, e])
  --> x✝ : s ≠ 0 ∧ n✝ < 120 ∧ min e✝ f✝ < n✝ + 32 ∧ max a✝ (lo t✝) < 4294967168;  a : s ≠ 0;  b : n✝ < 120
  --> c : min e✝ f✝ < n✝ + 32;  f : max a✝ (lo t✝) < 4294967168
  --> ⊢ (if i' < lo d then if o' = 16 then Z.operand0 p x y z r c✝ else … else 1152921504606846976) = Z.entry p u' o' (hi w' % 8) i'
  have g := (ite_ne_right_iff.1 a).1
  --> g : 16 ≤ o' ∧ hi w' % 8 = 0
  simp only [o', w', h, e] at g
  --> g : 16 ≤ o ∧ k = 0
  have m n : lo (i % n) = i % n := Nat.mod_eq_of_lt ((Nat.mod_le ..).trans_lt l)
  rw [octets_eq (u := Z.tst (hi x)) (v := Z.tst (hi x + 1)) b c f]
  --> ⊢ (if i' < lo d then if o' = 16 then Z.operand0 p x y z r c✝ else Z.dots p o' a✝ (lo t✝) (Z.tst (hi x)) (Z.tst (hi x + 1)) n✝ e✝ f✝ 0 else 1152921504606846976) = Z.entry p u' o' (hi w' % 8) i'
  clear b c f
  --> c : ℕ
  --> ⊢ (if i' < lo d then if o' = 16 then Z.operand0 p x y z r c else … else 1152921504606846976) = Z.entry p u' o' (hi w' % 8) i'
  clear_value s
  simp +zetaDelta only [h, e, if_pos a, entry, g.2, g.1.not_gt, if_false, ← not_lt (a := i), ite_not, m, add_zero]
  refine ite_congr rfl (fun b => ?_) fun _ => rfl
  --> b : i < lo (Z.bd u)  ⊢ (long)
  obtain rfl | g := g.1.eq_or_lt
  --> e : w / 1099511627776 * 4 = u ∧ w / 34359738368 % 32 = 16 ∧ hi w % 8 = k ∧ lo p - lo w = i
  --> g : 16 ≤ 16 ∧ k = 0  ⊢ (long)
  · simp +decide +contextual only [operand0, operand, ↓reduceIte, ← correction0_eq, false_and]
    exact (ite_not ..).symm.trans (ite_congr (propext not_lt) (fun _ => rfl) fun h => by rw [if_pos (not_le.1 h)])
  --> g : 16 < o  ⊢ (long)
  · simp only [g, g.ne', b, and_self, ↓reduceIte, product_eq rfl rfl]

def square (a : ℕ) : ℝ := (↑(a / 137438953472) - 2 ^ 23) ^ 2 + 1026

theorem sq8_sound (h : Z.sq8 u < 2 ^ 60) : (∀ i < 8, Z.mem (u + i) / 137438953472 < 16777216) ∧ ∑ i ∈ range 8, square (Z.mem (u + i)) = Z.sq8 u + 8208 := …  -- left out, as it's much like another proof

theorem Run.chunk (z : Z.Run) (h : q < Z.nch 0) : (∀ i < 16, Z.mem (16 * q + i) < 2 ^ 61) ∧ ∑ i ∈ range 16, square (Z.mem (16 * q + i)) = Z.csq q := …  -- left out, as it's much like another proof

theorem Run.lt (z : Z.Run) (h : a < 16 * Z.nch 0) : Z.mem a < 2 ^ 61 := Nat.div_add_mod a 16 ▸ (z.chunk (by omega)).1 _ (by omega)
theorem Run.M (z : Z.Run) (h : a < 16 * Z.nch 0) : Z.M a = Z.mem a := by rw [Job.M]; /-> ⊢ clip (Z.mem a) = Z.mem a -/ exact Nat.mod_eq_of_lt (z.lt h)

theorem Run.got (z : Z.Run) (h : ∀ k < w, Z.PlaneOK (a + k * s) n (k + 8 * o + 256 * S)) (hw : w ≤ 8) (l : i < n) (ho : o < 32 := by omega) :
    Got w (fun (p : Z.Cap) k => Z.entry p (4 * S) o k i) fun k => Z.M (a + k * s + i) := fun k hk => by
  --> ⊢ (fun k => Z.M (a + k * s + i)) k < 2 ^ 62 ∧ ∃ p, (fun p k => Z.entry (↑p) (4 * S) o k i) p k = (fun k => Z.M (a + k * s + i)) k
  have ⟨x, y, e⟩ := h k hk
  --> x : (a + k * s) % 16 = 0;  y : a + k * s + n ≤ 16 * Z.nch 0
  --> e : ∀ q < (n + 15) / 16, Z.nd ((a + k * s) / 16 + q) = a + k * s + 4294967296 * (k + 8 * o + 256 * S)
  have := z.ok.size
  --> this : Z.nch 0 < 268435456
  specialize e (i / 16) (by omega)
  --> e : Z.nd ((a + k * s) / 16 + i / 16) = a + k * s + 4294967296 * (k + 8 * o + 256 * S)
  dsimp only
  --> ⊢ Z.M (a + k * s + i) < 2 ^ 62 ∧ ∃ p, Z.entry (↑p) (4 * S) o k i = Z.M (a + k * s + i)
  generalize a + k * s = a at *
  --> h : ∀ k < w, Z.PlaneOK (a✝ + k * s) n (k + 8 * o + 256 * S);  x : a % 16 = 0
  --> y : a + n ≤ 16 * Z.nch 0;  e : Z.nd (a / 16 + i / 16) = a + 4294967296 * (k + 8 * o + 256 * S)
  --> ⊢ Z.M (a + i) < 2 ^ 62 ∧ ∃ p, Z.entry (↑p) (4 * S) o k i = Z.M (a + i)
  refine ⟨(Z.M_lt _).trans (by simp), ⟨a + i, fun _ _ => z.lt (by omega)⟩, ?_⟩
  --> ⊢ Z.entry (↑⟨a + i, ⋯⟩) (4 * S) o k i = Z.M (a + i)
  rw [show a / 16 + i / 16 = (a + i) / 16 by omega] at e
  --> e : Z.nd ((a + i) / 16) = a + 4294967296 * (k + 8 * o + 256 * S)
  rw [z.M (by omega), congrFun z.mem_eq (a + i)]
  --> ⊢ Z.entry (↑⟨a + i, ⋯⟩) (4 * S) o k i = Z.memB (a + i)
  exact (memB_eq e (by unfold lo hi; omega) (by omega)).symm

theorem Run.norm (z : Z.Run) (h : Z.PlaneOK (a + 0 * s) n S) (hw : 0 < w ∧ w ≤ 8) :
    ∑ i ∈ range n, (num w fun k => Z.M (a + k * s + i)) ^ 2 ≤ ↑(∑ q ∈ range ((n + 15) / 16), Z.csq (a / 16 + q)) * 131200 * ulp 0 := by
  obtain ⟨x, y, -⟩ := h
  --> x : (a + 0 * s) % 16 = 0;  y : a + 0 * s + n ≤ 16 * Z.nch 0
  refine (sum_le_sum fun i m => num_sq hw fun _ _ => Z.M_lt _).trans ?_
  --> ⊢ ∑ i ∈ range n, ((↑(Z.M (a + 0 * s + i) / 137438953472) - 2 ^ 23) ^ 2 + 1026) * 131200 * ulp 0 ≤ …
  rw [← sum_mul, ← sum_mul, Nat.cast_sum]
  --> ⊢ (∑ i ∈ range n, …) * 131200 * ulp 0 ≤ (∑ x ∈ range ((n + 15) / 16), ↑(Z.csq (a / 16 + x))) * 131200 * ulp 0
  have := @ulp_pos 0
  --> this : 0 < ulp 0
  gcongr ?_ * _ * _
  --> ⊢ ∑ i ∈ range n, … ≤ ∑ x ∈ range ((n + 15) / 16), ↑(Z.csq (a / 16 + x))
  refine (sum_le_sum_of_subset_of_nonneg (range_mono (show _ ≤ 16 * ((n + 15) / 16) by omega)) fun _ _ _ => by positivity).trans_eq ((Kag.sum_pair _).trans (sum_lt fun q _ => ?_))
  --> q : ℕ;  x✝ : q < (n + 15) / 16
  --> ⊢ ∑ i ∈ range 16, ((↑(Z.M (a + 0 * s + (i + 16 * q)) / 137438953472) - 2 ^ 23) ^ 2 + 1026) = ↑(Z.csq (a / 16 + q))
  exact (sum_lt fun i _ => congrArg square ((z.M (by omega)).trans (congrArg _ (by omega)))).trans (z.chunk (by omega)).2

def word (Z : Job) (V j i k : ℕ) : ℕ := Z.M (Z.sad (Z.vseg V + j) + k * Z.sst (Z.vseg V) + i)
def cen (Z : Job) (V j i : ℕ) : ℝ := num (Z.vw V) (Z.word V j i) * sc (Z.ve V)
def slack (Z : Job) (V : ℕ) : ℝ := Z.vu V * ulp (Z.vw V - 1) * 0.501953125 * sc (Z.ve V)
structure Made (Z : Job) (V o j i : ℕ) : Prop where
  words : 0 < Z.vw V ∧ Z.vw V ≤ 8
  lt : j < Z.vn V
  small : i < WORD
  eq : Got (Z.vw V) (fun (p : Z.Cap) k => if 9 < o then Z.operand p (4 * (Z.vseg V + j)) o k (i / Z.mu (Z.vc V) j) (i % Z.mu (Z.vc V) j) else Z.generic p (4 * (Z.vseg V + j)) o k i (Z.mu (Z.vc V) j)) (Z.word V j i)

theorem sc_pos : 0 < sc e := div_pos (pow_pos two_pos _) (pow_pos two_pos _)
theorem lt_nj (h : i < Z.mu A j) : j < Z.nj A := (ite_ne_right_iff.1 h.ne_bot).1
theorem lt_vn (h : i < Z.vsz V j) : j < Z.vn V := lt_min (lt_nj (Nat.pos_of_lt_mul_left h)) (lt_nj (Nat.pos_of_lt_mul_right h))

theorem SegOK.made (s : Z.SegOK V o j) (z : Z.Run) (ho : o < 12) (hw : 0 < Z.vw V ∧ Z.vw V ≤ 8) (l : i < Z.vsz V j) : Z.Made V o j i :=
  ⟨hw, lt_vn l, by have := z.ok.size; have := (s.planes 0 hw.1).le; omega, (z.got s.planes hw.2 l).congr fun p k => by
    --> ⊢ Z.entry (↑p) (4 * (Z.vseg V + j)) o k i = if 9 < o then Z.operand (↑p) (4 * (Z.vseg V + j)) o k (i / Z.mu (Z.vc V) j) (i % Z.mu (Z.vc V) j) else Z.generic (↑p) (4 * (Z.vseg V + j)) o k i (Z.mu (Z.vc V) j)
    simp only [entry, show o < 16 ∧ ¬16 < o by omega, s.size, s.col, l.not_ge, ↓reduceIte]⟩

theorem ticks_le (c : ℕ) (h : e ≤ (n + 3 * (c - 1)) / c) : e * tick w ≤ ulps n c w * ulp (w - 1) * 0.501953125 :=
  ulps_eq ▸ mul_le_mul_of_nonneg_right (Nat.cast_le.2 h) tick_nonneg

theorem rounded {x y : ℝ} (h : |num (Z.vw V) (Z.word V j i) - x| ≤ n * ulp (Z.vw V - 1) * 0.501953125) (l : n ≤ Z.vu V) (e : x * sc (Z.ve V) = y) : |Z.cen V j i - y| ≤ Z.slack V := …  -- left out, as it's much like another proof

theorem Made.gemm (m : Z.Made V 0 j i) (x : Z.BinOK V A B 0) (hn : Z.mu (Z.vc A) j = n) (hc : Z.mu (Z.vc V) j = c) :
    |Z.cen V j i - ∑ t ∈ range n, Z.cen A j (t + n * (i / c)) * Z.cen B j (t + n * (i % c))| ≤ Z.slack V := by
  have l := hn ▸ x.len rfl j m.lt
  --> l : lo (Z.sd (4 * (Z.vseg V + j) + 2)) = n ∧ ulps n 4 (Z.vw V) ≤ Z.vu V
  have s := x.src j m.lt
  --> s : Z.SrcOK (4 * (Z.vseg V + j)) A B j
  have d := deep_sound (l := 97) (x := ∑ t ∈ range n, num (Z.vw V) (Z.word A j (t + n * (i / c))) * num (Z.vw V) (Z.word B j (t + n * (i % c)))) m.words
    (fun k _ l _ => dot_calc (Z := Z) (a := Z.sad (Z.vseg A + j) + i / c * n + k * Z.sst (Z.vseg A)) (b := Z.sad (Z.vseg B + j) + i % c * n + l * Z.sst (Z.vseg B)) (i := 0) (n := n) (Nat.zero_le _))
    (by simp only [sumOf, el, series_sum, series_mul, mul_series, num_eq, word, add_zero, zero_add]; ac_rfl)
  --> d : Multi (97 + 2) (Z.vw V) (fun p => deep fun x1 x2 => Z.dot (↑p) (Z.sad (Z.vseg A + j) + i / c * n + x1 * Z.sst (Z.vseg A) + 0) (Z.sad (Z.vseg B + j) + i % c * n + x2 * Z.sst (Z.vseg B) + 0) 0 n) (∑ t ∈ range n, num (Z.vw V) (Z.word A j (t + n * (i / c))) * num (Z.vw V) (Z.word B j (t + n * (i % c)))) (↑(n / 4 + n % 4) * tick (Z.vw V))
  refine rounded ((d.get (m.eq.congr fun p k => ?_)).trans (ticks_le 4 (by omega))) l.2 ?_
  --> p : Z.Cap;  k : ℕ
  --> ⊢ (if 9 < 0 then Z.operand (↑p) (4 * (Z.vseg V + j)) 0 k (i / Z.mu (Z.vc V) j) (i % Z.mu (Z.vc V) j) else Z.generic (↑p) (4 * (Z.vseg V + j)) 0 k i (Z.mu (Z.vc V) j)) = deep (fun x1 x2 => Z.dot (↑p) (Z.sad (Z.vseg A + j) + i / c * n + x1 * Z.sst (Z.vseg A) + 0) (Z.sad (Z.vseg B + j) + i % c * n + x2 * Z.sst (Z.vseg B) + 0) 0 n) k
  · simp +decide only [generic, Job.gemm, hc, l, s.a, s.b, ↓reduceIte]
    by_cases e : k = 0 <;> simp +contextual [e, deep, net_zero, s.sa, s.sb, dot, short0, shortM]
  --> ⊢ (∑ t ∈ range n, num (Z.vw V) (Z.word A j (t + n * (i / c))) * num (Z.vw V) (Z.word B j (t + n * (i % c)))) * sc (Z.ve V) = …
  have : sc (Z.ve A) * sc (Z.ve B) = sc (Z.ve V) := by
    rw [sc, sc, div_mul_div_comm, ← pow_add, ← x.emul rfl, pow_add, show 16384 = p2 14 from rfl, mul_div_mul_right _ _ (pow_ne_zero _ two_ne_zero), sc]
  simp only [sum_mul, cen, x.wa, x.wb, mul_mul_mul_comm _ (sc _), this]

theorem Made.lin (m : Z.Made V o j i) (x : Z.BinOK V A B o) (ho : o = 1 ∨ o = 2) : Z.cen V j i = Z.cen A j i + (3 - 2 * o) * Z.cen B j i := by
  have s := x.src j m.lt
  --> s : Z.SrcOK (4 * (Z.vseg V + j)) A B j
  rw [cen, m.eq.val (d := fun k => wv (Z.word A j i k) 0 + (3 - 2 * o) * wv (Z.word B j i k) 0) fun p k _ => ?_]
  --> ⊢ (series (Z.vw V) fun k => wv (Z.word A j i k) 0 + (3 - 2 * ↑o) * wv (Z.word B j i k) 0) * sc (Z.ve V) = …
  · simp only [cen, x.elin (by omega), x.wa, x.wb, num_eq, series_add, mul_series, add_mul, mul_assoc]
  --> p : Z.Cap;  k : ℕ;  x✝ : k < Z.vw V
  --> ⊢ Val 99 1 (if 9 < o then Z.operand (↑p) (4 * (Z.vseg V + j)) o k (i / Z.mu (Z.vc V) j) (i % Z.mu (Z.vc V) j) else Z.generic (↑p) (4 * (Z.vseg V + j)) o k i (Z.mu (Z.vc V) j)) (wv (Z.word A j i k) 0 + (3 - 2 * ↑o) * wv (Z.word B j i k) 0)
  simp (disch := omega) only [generic, other, if_pos, if_neg, Job.lin, s.a, s.b, s.sa, s.sb]
  --> ⊢ Val 99 1 (if Z.sad (Z.vseg A + j) + k * Z.sst (Z.vseg A) + i < ↑p ∧ Z.sad (Z.vseg B + j) + k * Z.sst (Z.vseg B) + i < ↑p then plus (Z.rd (↑p) (Z.sad (Z.vseg A + j) + k * Z.sst (Z.vseg A) + i)) (if o = 1 then Z.rd (↑p) (Z.sad (Z.vseg B + j) + k * Z.sst (Z.vseg B) + i) else 2305843009213693952 - Z.rd (↑p) (Z.sad (Z.vseg B + j) + k * Z.sst (Z.vseg B) + i)) else 9223372036854775808 * 9223372036854775808) …
  split <;> [rename_i h; exact .bad]
  --> h : Z.sad (Z.vseg A + j) + k * Z.sst (Z.vseg A) + i < ↑p ∧ Z.sad (Z.vseg B + j) + k * Z.sst (Z.vseg B) + i < ↑p
  --> ⊢ Val 99 1 (plus … …) …
  refine .plus rd_val fun _ => ?_
  --> x✝ : (if o = 1 then Z.rd (↑p) (Z.sad (Z.vseg B + j) + k * Z.sst (Z.vseg B) + i) else 2305843009213693952 - Z.rd (↑p) (Z.sad (Z.vseg B + j) + k * Z.sst (Z.vseg B) + i)) + 2 ^ 64 * 98 < 2 ^ 126
  --> ⊢ ↑… / 2 ^ 57 - ↑1 * 8 = …
  rw [rd_lt h.2, word]
  --> ⊢ ↑(if o = 1 then Z.M … else 2305843009213693952 - Z.M …) / 2 ^ 57 - ↑1 * 8 = (3 - 2 * ↑o) * wv (Z.M (Z.sad (Z.vseg B + j) + k * Z.sst (Z.vseg B) + i)) 0
  rcases ho with rfl | rfl <;> norm_num [wv_zero, show ∀ a, Z.M a ≤ 2305843009213693952 from (Z.M_lt · |>.le)]
  --> m : Z.Made V 2 j i;  x : Z.BinOK V A B 2;  x✝ : (if 2 = 1 then … else …) + 2 ^ 64 * 98 < 2 ^ 126
  --> ⊢ (2305843009213693952 - ↑…) / 144115188075855872 - 8 = 8 - ↑(Z.M (Z.sad (Z.vseg B + j) + k * Z.sst (Z.vseg B) + i)) / 144115188075855872
  ring

theorem Made.load (m : Z.Made V 4 j i) (x : Numerics.dn a ≤ Z.vw V) (y : de a = Z.ve V) (s : lo (Z.sd (4 * (Z.vseg V + j) + 1)) = a ∧ hi (Z.sd (4 * (Z.vseg V + j) + 1)) = j) : Z.cen V j i = dval a j i := …  -- left out, as it's much like another proof

theorem Made.conv (m : Z.Made V 5 j i) (x : Z.ConvOK V A) (hw : 0 < Z.vw A ∧ Z.vw A ≤ 8) : |Z.cen V j i - Z.cen A j i| ≤ Z.slack V := by
  obtain ⟨s, e⟩ := x.src j m.lt
  --> s : Z.SrcOK (4 * (Z.vseg V + j)) A A j
  --> e : Z.sd (4 * (Z.vseg V + j) + 2) = Z.vw A + 4294967296 * (Z.ve V + 32768 - Z.ve A)
  replace e : lo (Z.sd (4 * (Z.vseg V + j) + 2)) = Z.vw A ∧ hi (Z.sd (4 * (Z.vseg V + j) + 2)) = Z.ve V + 32768 - Z.ve A := by unfold lo hi; /-> ⊢ Z.sd (4 * (Z.vseg V + j) + 2) % 4294967296 = Z.vw A ∧ Z.sd (4 * (Z.vseg V + j) + 2) / 4294967296 = Z.ve V + 32768 - Z.ve A -/ omega
  choose d v b using fun t => conv_word (w := Z.vw V - 1) (a := Z.word A j i t) (Z.M_lt _) (Z.ve V + 32768 - Z.ve A + 50 * t) 32768
  --> d : ℕ → ℕ → ℝ
  --> v : ∀ (t k : ℕ), Val 98 1 (digit (Z.word A j i t) (Z.ve V + 32768 - Z.ve A + 50 * t) (32768 + 50 * k) k) (d t k)
  --> b : ∀ (t : ℕ), |∑ k ∈ range (Z.vw V - 1 + 1), rho ^ k * d t k - wv (Z.word A j i t) 0 * (2 ^ 32768 / 2 ^ (Z.ve V + 32768 - Z.ve A + 50 * t))| ≤ ulp (Z.vw V - 1) / 2
  have out : _ = series _ fun k => ∑ t ∈ range (Z.vw A), d t k := m.eq.val fun p k _ => by
    --> p : Z.Cap;  k : ℕ;  x✝ : k < Z.vw V
    --> ⊢ Val 99 1 (if 9 < 5 then Z.operand (↑p) (4 * (Z.vseg V + j)) 5 k (i / Z.mu (Z.vc V) j) (i % Z.mu (Z.vc V) j) else Z.generic (↑p) (4 * (Z.vseg V + j)) 5 k i (Z.mu (Z.vc V) j)) (∑ t ∈ range (Z.vw A), d t k)
    simp +decide only [generic, other, Job.conv, e, s.a, s.sa, ↓reduceIte]
    --> ⊢ Val 99 1 (if ↑p ≤ Z.sad (Z.vseg A + j) + i + (Z.vw A - 1) * Z.sst (Z.vseg A) then 9223372036854775808 * 9223372036854775808 else net (∑ x ∈ range (Z.vw A), digit (Z.rd (↑p) (Z.sad (Z.vseg A + j) + i + x * Z.sst (Z.vseg A))) (Z.ve V + 32768 - Z.ve A + 50 * x) (32768 + 50 * k) k) (Z.vw A - 1)) (∑ t ∈ range (Z.vw A), d t k)
    obtain ⟨w, e⟩ := Nat.exists_eq_add_one.2 hw.1
    --> w : ℕ;  e : Z.vw A = w + 1
    rw [e, Nat.add_sub_cancel]
    --> ⊢ Val 99 1 (if ↑p ≤ Z.sad (Z.vseg A + j) + i + w * Z.sst (Z.vseg A) then … else net (∑ x ∈ range (w + 1), …) w) (∑ t ∈ range (w + 1), d t k)
    split_ifs
    --> h✝ : ↑p ≤ Z.sad (Z.vseg A + j) + i + w * Z.sst (Z.vseg A)
    --> ⊢ Val 99 1 (9223372036854775808 * 9223372036854775808) (∑ t ∈ range (w + 1), d t k)
    · exact .bad
    --> h✝ : ¬↑p ≤ Z.sad (Z.vseg A + j) + i + w * Z.sst (Z.vseg A)
    --> ⊢ Val 99 1 (net … w) (∑ t ∈ range (w + 1), d t k)
    refine .net (.sum fun t l => ?_)
    --> t : ℕ;  l : t < w + 1
    --> ⊢ Val 98 1 (digit (Z.rd (↑p) (Z.sad (Z.vseg A + j) + i + t * Z.sst (Z.vseg A))) (Z.ve V + 32768 - Z.ve A + 50 * t) (32768 + 50 * k) k) (d t k)
    rw [rd_lt (by grw [Nat.le_of_lt_succ l]; omega), add_right_comm]
    --> ⊢ Val 98 1 (digit (Z.M (Z.sad (Z.vseg A + j) + t * Z.sst (Z.vseg A) + i)) (Z.ve V + 32768 - Z.ve A + 50 * t) (32768 + 50 * k) k) (d t k)
    exact v t k
  --> out : num (Z.vw V) (Z.word V j i) = series (Z.vw V) fun k => ∑ t ∈ range (Z.vw A), d t k
  have k c (h : Z.ve A ≤ c) : 2 ^ c / 2 ^ (Z.ve V + c - Z.ve A) * sc (Z.ve V) = sc (Z.ve A) := by
    rw [pow_sub₀ _ two_ne_zero (by omega), sc, sc, pow_add]
    --> ⊢ 2 ^ c / (2 ^ Z.ve V * 2 ^ c * (2 ^ Z.ve A)⁻¹) * (2 ^ Z.ve V / 2 ^ p2 14) = 2 ^ Z.ve A / 2 ^ p2 14
    generalize p2 14 = n
    --> n : ℕ  ⊢ 2 ^ c / (2 ^ Z.ve V * 2 ^ c * (2 ^ Z.ve A)⁻¹) * (2 ^ Z.ve V / 2 ^ n) = 2 ^ Z.ve A / 2 ^ n
    field_simp
  generalize hc : 32768 = c at b
  --> c : ℕ;  hc : 32768 = c
  --> b : ∀ (t : ℕ), |… - wv (Z.word A j i t) 0 * (2 ^ c / 2 ^ (Z.ve V + c - Z.ve A + 50 * t))| ≤ ulp (Z.vw V - 1) / 2
  rw [Nat.sub_add_cancel m.words.1] at b
  --> b : ∀ (t : ℕ), |∑ k ∈ range (Z.vw V), rho ^ k * d t k - …| ≤ ulp (Z.vw V - 1) / 2
  refine rounded ?_ x.err (by rw [cen, ← k c (hc ▸ x.le), ← mul_assoc])
  --> ⊢ |num (Z.vw V) (Z.word V j i) - num (Z.vw A) (Z.word A j i) * (2 ^ c / 2 ^ (Z.ve V + c - Z.ve A))| ≤ ↑(Z.vw A) * ulp (Z.vw V - 1) * 0.501953125
  rw [out, series, sum_lt fun _ _ => mul_sum .., sum_comm, num, sum_mul, ← sum_sub_distrib]
  --> ⊢ |∑ x ∈ range (Z.vw A), (∑ x_1 ∈ range (Z.vw V), rho ^ x_1 * d x x_1 - wv (Z.word A j i x) x * (2 ^ c / 2 ^ (Z.ve V + c - Z.ve A)))| ≤ …
  refine (norm_sum_le_of_le (E := ℝ) _ fun t l => (b t).trans_eq' (congrArg (|_ - ·|) ?_)).trans ?_
  --> t : ℕ;  l : t ∈ range (Z.vw A)
  --> ⊢ wv (Z.word A j i t) 0 * (2 ^ c / 2 ^ (Z.ve V + c - Z.ve A + 50 * t)) = wv (Z.word A j i t) t * (2 ^ c / 2 ^ (Z.ve V + c - Z.ve A))
  · rw [wv_eq _ t, pow_add, pow_mul, rho, one_div_pow]; /-> ⊢ wv (Z.word A j i t) 0 * (2 ^ c / (2 ^ (Z.ve V + c - Z.ve A) * (2 ^ 50) ^ t)) = 1 / (2 ^ 50) ^ t * wv (Z.word A j i t) 0 * (2 ^ c / 2 ^ (Z.ve V + c - Z.ve A)) -/ field_simp
  --> ⊢ ∑ b ∈ range (Z.vw A), ulp (Z.vw V - 1) / 2 ≤ ↑(Z.vw A) * ulp (Z.vw V - 1) * 0.501953125
  · rw [sum_const, card_range, nsmul_eq_mul]; /-> ⊢ ↑(Z.vw A) * (ulp (Z.vw V - 1) / 2) ≤ ↑(Z.vw A) * ulp (Z.vw V - 1) * 0.501953125 -/ linarith only [mul_nonneg (Z.vw A).cast_nonneg (@ulp_pos (Z.vw V - 1)).le]

-- Left out here: 104 repetitive declarations (Codes, count, right, …, leaf).
end
end Numerics.Job
namespace Kag
open Finset Function Numerics
noncomputable section
variable {s u j m z n g p v F G i : ℕ}
variable [Checked] {σ : ℕ → St} {d : ℕ → ℕ → ℝ}

def entOf (a : ℕ) (p : ℕ × ℕ) : ℕ := ait (ao a + (scum (ash a) p.1 + p.2))
def hval (d u v w : ℕ) : ℝ := ∑ k ∈ range 8, wv (half d (ncode d) u v w k) k
/-- A node is its stored half plus the mirror image. -/
def nval (d u v w : ℕ) : ℝ := hval d u v w + (-1) ^ (spin u + spin v + spin w + w / (8 * dkind d)) * hval d v u w
def dcoef (d : ℕ) : ℕ → ℕ → ℝ := if dkind d = 0 then dent d else fun j i =>
  let X := leaf (ash (nc d))
  let p := X.dec X j (i % (X.node X).mu j)
  nval d (entOf (nc d) p.1) (entOf (nc d) p.2) (entOf (np d) (j, i / (X.node X).mu j)) * sc (de d)
theorem dcoef_plain (h : dkind n = 0) : dcoef n = dent n := if_pos h

-- Left out here: 19 repetitive declarations (space, atomAt, nodeOK, …, ite).

theorem intdat_sound (k : sk s < 2 ∧ sk u < 2) (h : intdat n (leafsh F s) (leafsh F u) ≠ 0) : IsInt ((space F s).atom (space F u) (dcoef n) σ) := by
  have e {s j m z σ} (k : sk s < 2) : IsInt ((space F s).emb j m z σ) := by rw [space]; /-> ⊢ IsInt ((if sk s = 0 then Space.unit else if sk s = 1 then leaf (ex F (sx s)) else if sx s < s ∧ sy s < s then (space F (sx s)).node (space F (sy s)) else Space.unit).emb j m z σ) -/ split_ifs <;> first | omega | exact .ite
  unfold Space.atom Space.bil Space.bond
  --> ⊢ IsInt (∑ j ∈ range 16, ∑ r ∈ range ((space F u).mu j), ∑ c ∈ range ((space F s).mu j), dcoef n j (c + (space F s).mu j * r) * ∑ z ∈ range (2 * j + 1), (space F s).emb j c z σ * (space F u).emb j r z (shift (space F s).n σ))
  refine sum_mem fun j _ => sum_mem fun r x => sum_mem fun c y => mul_mem ?_ (sum_mem fun _ _ => mul_mem (e k.1) (e k.2))
  --> j : ℕ;  x✝ : j ∈ range 16;  r : ℕ;  x : r ∈ range ((space F u).mu j);  c : ℕ
  --> y : c ∈ range ((space F s).mu j)  ⊢ dcoef n j (c + (space F s).mu j * r) ∈ ⊥
  obtain ⟨a, z, b, e, h⟩ := (ite_ne_right_iff.1 h).1
  --> a : 4 ≤ n;  z : dkind n = 0;  b : Numerics.dn n = 1;  e : de n = 16384
  --> h : ∑ j ∈ range (snj (leafsh F s)), ∑ i ∈ range (smu (leafsh F u) j * smu (leafsh F s) j), dword n j i 0 % 144115188075855872 = 0
  have l {s} (k : sk s < 2) : (space F s).mu j ≤ smu (leafsh F s) j := by simp only [leaf_mu k, leaf]; /-> ⊢ (if leafsh F s < nsh ∧ j < snj (leafsh F s) then smu (leafsh F s) j else 0) ≤ smu (leafsh F s) j -/ split_ifs <;> omega
  simp only [sum_eq_zero_iff, mem_range] at h x y
  --> h : ∀ i < snj (leafsh F s), ∀ i_1 < smu (leafsh F u) i * smu (leafsh F s) i, dword n i i_1 0 % 144115188075855872 = 0
  --> x : r < (space F u).mu j;  y : c < (space F s).mu j
  obtain ⟨w, hw⟩ := Nat.dvd_of_mod_eq_zero (h j (by rw [leaf_mu k.1] at y; exact (ite_ne_right_iff.1 y.ne_bot).1.2) _ ((pair_lt y x).trans_le (by grw [l k.1, l k.2, mul_comm])))
  --> w : ℕ;  hw : dword n j (c + (space F s).mu j * r) 0 = 144115188075855872 * w
  convert sub_mem (natCast_mem (⊥ : Subring ℝ) w) (natCast_mem _ 8)
  --> ⊢ dcoef n j (c + (space F s).mu j * r) = ↑w - ↑8
  rw [dcoef_plain z, dent, if_neg (by omega), dval, b, e, sum_range_one, hw, show sc 16384 = 1 from div_self (pow_ne_zero _ two_ne_zero), wv, ulp]
  --> ⊢ (↑(144115188075855872 * w) - 1152921504606846976) * (1 / 2 ^ (57 + 50 * 0)) * 1 = ↑w - ↑8
  push_cast
  --> ⊢ (144115188075855872 * ↑w - 1152921504606846976) * (1 / 2 ^ 57) * 1 = ↑w - 8
  ring

-- Left out here: 10 repetitive declarations (eye_atom, qt, onQ, …, cg_small).

theorem Space.node_atom' (X Y W : Space St) : (X.node Y).atom W d σ = ∑ r ∈ W.all, ∑ p ∈ X.pairs Y r.1, d r.1 (X.pos Y r.1 p + X.before Y r.1 16 * r.2)
    * ∑ z ∈ range (2 * r.1 + 1), X.fuse Y p r.1 z σ (shift X.n σ) * W.emb r.1 r.2 z (shift (X.n + Y.n) σ) := by
  rw [W.sum_all]
  --> ⊢ (X.node Y).atom W d σ = ∑ j ∈ range 16, ∑ m ∈ range (W.mu j), ∑ p ∈ X.pairs Y (j, m).1, d (j, m).1 (X.pos Y (j, m).1 p + X.before Y (j, m).1 16 * (j, m).2) * ∑ z ∈ range (2 * (j, m).1 + 1), X.fuse Y p (j, m).1 z σ (shift X.n σ) * W.emb (j, m).1 (j, m).2 z (shift (X.n + Y.n) σ)
  refine sum_lt fun j h => sum_lt fun r _ => ?_
  --> j : ℕ;  h : j < 16;  r : ℕ;  x✝ : r < W.mu j
  --> ⊢ ∑ c ∈ range ((X.node Y).mu j), d j (c + (X.node Y).mu j * r) * (X.node Y).bond W j c r σ (shift (X.node Y).n σ) = ∑ p ∈ X.pairs Y (j, r).1, d (j, r).1 (X.pos Y (j, r).1 p + X.before Y (j, r).1 16 * (j, r).2) * ∑ z ∈ range (2 * (j, r).1 + 1), X.fuse Y p (j, r).1 z σ (shift X.n σ) * W.emb (j, r).1 (j, r).2 z (shift (X.n + Y.n) σ)
  rw [X.node_mu Y h, X.codes Y j]
  --> ⊢ ∑ p ∈ X.pairs Y j, d j (X.pos Y j p + X.before Y j 16 * r) * (X.node Y).bond W j (X.pos Y j p) r σ (shift (X.node Y).n σ) = …
  exact sum_congr rfl fun p m => congrArg _ (sum_lt fun z _ => by rw [X.node_emb Y h m (by omega)]; /-> p : (ℕ × ℕ) × ℕ × ℕ;  m : p ∈ X.pairs Y (j, r).1;  z : ℕ;  x✝ : z < 2 * j + 1  ⊢ X.fuse Y p j z σ (shift X.n σ) * W.emb j r z (shift (X.node Y).n σ) = … -/ rfl)
theorem Space.node_atom (X Y W : Space St) : (X.node Y).atom W d σ = ∑ r ∈ W.all, ∑ z ∈ range (2 * r.1 + 1), ∑ a ∈ X.all, ∑ b ∈ Y.all,
    d r.1 (X.pos Y r.1 (a, b) + (X.node Y).mu r.1 * r.2) * (W.emb r.1 r.2 z (shift (X.n + Y.n) σ) * X.fuse Y (a, b) r.1 z σ (shift X.n σ)) := by
  simp only [node_atom', mul_sum, mul_comm (W.emb ..)]
  --> ⊢ ∑ x ∈ W.all, ∑ x_1 ∈ X.pairs Y x.1, ∑ i ∈ range (2 * x.1 + 1), d x.1 (X.pos Y x.1 x_1 + X.before Y x.1 16 * x.2) * (X.fuse Y x_1 x.1 i σ (shift X.n σ) * W.emb x.1 x.2 i (shift (X.n + Y.n) σ)) = ∑ x ∈ W.all, ∑ x_1 ∈ range (2 * x.1 + 1), ∑ x_2 ∈ X.all, ∑ x_3 ∈ Y.all, d x.1 (X.pos Y x.1 (x_2, x_3) + (X.node Y).mu x.1 * x.2) * (X.fuse Y (x_2, x_3) x.1 x_1 σ (shift X.n σ) * W.emb x.1 x.2 x_1 (shift (X.n + Y.n) σ))
  refine sum_congr rfl fun r m => sum_comm.trans (sum_lt fun _ _ => ?_)
  --> r : ℕ × ℕ;  m : r ∈ W.all;  x✝¹ : ℕ;  x✝ : x✝¹ < 2 * r.1 + 1
  --> ⊢ ∑ x ∈ X.pairs Y r.1, d r.1 (X.pos Y r.1 x + X.before Y r.1 16 * r.2) * (X.fuse Y x r.1 x✝¹ σ (shift X.n σ) * W.emb r.1 r.2 x✝¹ (shift (X.n + Y.n) σ)) = ∑ x ∈ X.all, ∑ x_1 ∈ Y.all, d r.1 (X.pos Y r.1 (x, x_1) + (X.node Y).mu r.1 * r.2) * (X.fuse Y (x, x_1) r.1 x✝¹ σ (shift X.n σ) * W.emb r.1 r.2 x✝¹ (shift (X.n + Y.n) σ))
  rw [X.node_mu Y (W.top (W.mem_all.1 m)), pairs, sum_filter_of_ne fun p _ => not_imp_comm.1 fun h => by simp [fuse, cg_zero h], sum_product]

-- Left out here: 24 repetitive declarations (const_atom, Lay, Node, …, norm).
end
end Kag
namespace Numerics.Job
open Finset Kag
noncomputable section
variable [Checked] {Z : Job} {a b c d e i j k m n q r s x y A B F L V : ℕ} {X Y : Space St}
variable {π : Equiv.Perm (Fin 4)} {p : Fin 4 → ℕ × ℕ}

theorem Made.gather {X : Quad St} {L : Fin 4 → ℕ} (m : Z.Made V 3 j i) (l : i < X.col.mu j * X.row.mu j) (g : Z.GatherOK V A q c r x y (Z.nj (L 0)) (Z.nj (L 1)) (Z.nj (L 2)) (Z.nj (L 3)))
    (ql : q < 24) (hq : ∀ i : Fin 4, pd q i = π i) (bv : Z.Ball V X.col X.row) (ba : Z.Ball A (Quad.col (X ∘ π)) (Quad.row (X ∘ π)))
    (nc : Z.Node c (L 0) (L 1) (X 0) (X 1)) (nr : Z.Node r (L 2) (L 3) (X 2) (X 3)) (nx : Z.Node x (L (π 0)) (L (π 1)) (X (π 0)) (X (π 1))) (ny : Z.Node y (L (π 2)) (L (π 3)) (X (π 2)) (X (π 3))) :
    |Z.cen V j i - X.gather π (fun p => coef q (p 0).1 (p 1).1 (p 2).1 (p 3).1) (Z.cen A) j i| ≤ ulp (Z.vw V - 1) * X.gather π 1 (|Z.cen A · ·|) j i + Z.slack V := by
  obtain ⟨h, e⟩ := (X.codes (X.col.top (Nat.pos_of_lt_mul_right l))).right l
  --> h : Function.invFunOn (X.pos j) (↑({x ∈ X.all | Joins x j})) i ∈ {x ∈ X.all | Joins x j}
  --> e : X.pos j (Function.invFunOn (X.pos j) (↑({x ∈ X.all | Joins x j})) i) = i
  unfold Quad.gather Quad.dec
  generalize Function.invFunOn (X.pos j) _ i = p at *
  --> p : Fin 4 → ℕ × ℕ;  h : p ∈ {x ∈ X.all | Joins x j};  e : X.pos j p = i
  --> ⊢ |Z.cen V j i - ∑ e ∈ range 16 with Joins (p ∘ ⇑π) e, … p j e * Z.cen A e (Quad.pos (X ∘ ⇑π) e (p ∘ ⇑π))| ≤ ulp (Z.vw V - 1) * ∑ e ∈ range 16 with Joins (p ∘ ⇑π) e, 1 p j e * (fun x1 x2 => |Z.cen A x1 x2|) e (Quad.pos (X ∘ ⇑π) e (p ∘ ⇑π)) + Z.slack V
  simp only [mem_filter, Quad.all, Fintype.mem_piFinset, Space.mem_all] at h
  --> h : (∀ (a : Fin 4), (p a).2 < (X a).mu (p a).1) ∧ Joins p j
  obtain ⟨h, hj⟩ := h
  --> h : ∀ (a : Fin 4), (p a).2 < (X a).mu (p a).1;  hj : Joins p j
  have lay i : Z.Lay (L i) (X i) := by fin_cases i; /-> i : ℕ;  m : Z.Made V 3 j i;  l : i < X.col.mu j * X.row.mu j;  e : X.pos j p = i  ⊢ Z.Lay (L ((fun i => i) ⟨0, ⋯⟩)) (X ((fun i => i) ⟨0, ⋯⟩)) -/ exacts [nc.x, nc.y, nr.x, nr.y]
  have lt i : (p i).1 < 16 ∧ (p i).1 ≤ Z.nj (L i) - 1 ∧ Z.nj (L i) - 1 < 16 := by have := (lay i).lt (h i); have := (lay i).le; /-> this✝ : (p i).1 < Z.nj (L i);  this : Z.nj (L i) ≤ 16 -/ omega
  obtain ⟨iv, cf⟩ := head_spec (head_down (ql.trans (by decide)) g.head (by simp only [lt, and_self]) (by simp only [lt, and_self])) rfl (lt · |>.1) hq hj m.words
  --> iv : ∀ (e : ℕ), Joins (p ∘ ⇑π) e ↔ e ∈ Ico (by0 (chd (hidx q (p 0).1 (p 1).1 (p 2).1 (p 3).1))) (by0 (chd (hidx q (p 0).1 (p 1).1 (p 2).1 (p 3).1)) + by1 (chd (hidx q (p 0).1 (p 1).1 (p 2).1 (p 3).1)))
  have out := m.eq
  --> out : Got (Z.vw V) (fun p k => if 9 < 3 then Z.operand (↑p) (4 * (Z.vseg V + j)) 3 k (i / Z.mu (Z.vc V) j) (i % Z.mu (Z.vc V) j) else Z.generic (↑p) (4 * (Z.vseg V + j)) 3 k i (Z.mu (Z.vc V) j)) (Z.word V j i)
  have s := g.segs j m.lt
  --> s : Z.GSegOK (4 * (Z.vseg V + j)) A q c r x y j
  have cd i := (lay i).code (h i)
  --> cd : ∀ (i : Fin 4), Z.code (L i) (p i) < 4294967296 ∧ Z.cum (L i) (p i).1 + (p i).2 < 4294967296 ∧ Z.code (L i) (p i) % 16 = (p i).1 ∧ Z.code (L i) (p i) / 16 = Z.cum (L i) (p i).1 + (p i).2
  have pk i (h : i < 4) n (e : n = p2 (2 * i)) : pick (Z.code (L 0) (p 0) + 4294967296 * Z.code (L 1) (p 1)) (Z.code (L 2) (p 2) + 4294967296 * Z.code (L 3) (p 3)) (pcode q / n % 4)
      = Z.code (L (π ⟨i, h⟩)) (p (π ⟨i, h⟩)) := by
    rw [e, ← pd, hq ⟨i, h⟩]
    --> ⊢ pick … … ↑(π ⟨i, h⟩) = …
    generalize π _ = i
    --> m : Z.Made V 3 j i✝¹;  l : i✝¹ < X.col.mu j * X.row.mu j;  e✝ : X.pos j p = i✝¹
    --> out : Got (Z.vw V) (fun p k => if 9 < 3 then Z.operand (↑p) (4 * (Z.vseg V + j)) 3 k (i✝¹ / Z.mu (Z.vc V) j) (i✝¹ % Z.mu (Z.vc V) j) else Z.generic (↑p) (4 * (Z.vseg V + j)) 3 k i✝¹ (Z.mu (Z.vc V) j)) (Z.word V j i✝¹)
    --> h : i✝ < 4;  e : n = p2 (2 * i✝);  i : Fin 4  ⊢ pick … … ↑i = Z.code (L i) (p i)
    fin_cases i <;> simp [pick, lo_pair, cd]
  obtain ⟨cl, -, -, dc⟩ := nc.pos g.off.1 (h 0) (h 1) hj.1
  --> cl : (X 0).pos (X 1) j (p 0, p 1) < ((X 0).node (X 1)).mu j
  --> dc : j < Z.lu c → Z.dct (Z.db c j + (X 0).pos (X 1) j (p 0, p 1)) = Z.code (L 0) (p 0) + 4294967296 * Z.code (L 1) (p 1)
  obtain ⟨-, -, -, dr⟩ := nr.pos g.off.2.1 (h 2) (h 3) hj.2
  --> dr : j < Z.lu r → Z.dct (Z.db r j + (X 2).pos (X 3) j (p 2, p 3)) = Z.code (L 2) (p 2) + 4294967296 * Z.code (L 3) (p 3)
  replace e : i / X.col.mu j = (X 2).pos (X 3) j (p 2, p 3) ∧ i % X.col.mu j = (X 0).pos (X 1) j (p 0, p 1) := e ▸ pair_div cl
  simp only [ql, if_true, Nat.cast_one, div_one] at cf
  simp only [generic, Job.gather, ↓reduceIte, Nat.reduceLT, zero_ne_one, false_and, Nat.reduceEqDiff, s.dc, s.dr, s.pc, s.pr, s.src, s.spin, s.code, s.hq, dctA, dctB, bv.c, e,
    dc (m.lt.trans_le g.dec.1), dr (m.lt.trans_le g.dec.2), pk 0 four_pos 1 rfl, pk 1 (by simp) 4 rfl, pk 2 (by simp) 16 rfl, pk 3 (by simp) 64 rfl, lo_pair, cd, Fin.reduceFinMk] at out
  generalize chd _ = H at *
  --> H : ℕ;  iv : ∀ (e : ℕ), Joins (p ∘ ⇑π) e ↔ e ∈ Ico (by0 H) (by0 H + by1 H)
  --> cf : ∀ t < by1 H, (Words (Z.vw V) fun k => cnat (lo H + j * by1 H + k * ncf + t)) ∧ |(num (Z.vw V) fun k => cnat (lo H + j * by1 H + k * ncf + t)) - coef q (p 0).1 (p 1).1 (p 2).1 (p 3).1 j (by0 H + t)| ≤ ulp (Z.vw V - 1)
  have src t (l : t < by1 H) := have k := (iv (by0 H + t)).2 (by simpa); And.intro (nx.pos g.off.2.2.1 (h _) (h _) k.1) (ny.pos g.off.2.2.2 (h _) (h _) k.2)
  have ins t l : Quad.pos (X ∘ π) (by0 H + t) (p ∘ π) < Z.vsz A (by0 H + t) := (pair_lt (src t l).1.1 (src t l).2.1).trans_eq ba.size.symm
  have le : by1 H = 0 ∨ by0 H + by1 H ≤ Z.vn A := by have h := fun h => lt_vn (ins (by1 H - 1) h); /-> h : by1 H - 1 < by1 H → by0 H + (by1 H - 1) < Z.vn A -/ omega
  rw [show (range 16).filter _ = Ico (by0 H) (by0 H + by1 H) by ext; have := ba.le; simp only [mem_filter, iv, mem_range, mem_Ico]; /-> this : Z.vn A ≤ 16  ⊢ a✝ < 16 ∧ by0 H ≤ a✝ ∧ a✝ < by0 H + by1 H ↔ by0 H ≤ a✝ ∧ a✝ < by0 H + by1 H -/ omega]
  --> ⊢ |Z.cen V j i - ∑ e ∈ Ico (by0 H) (by0 H + by1 H), …| ≤ ulp (Z.vw V - 1) * ∑ e ∈ Ico (by0 H) (by0 H + by1 H), … + Z.slack V
  simp only [← add_assoc] at src
  simp only [sum_Ico_eq_sum_range, Nat.add_sub_cancel_left, mul_sum]
  --> ⊢ |Z.cen V j i - ∑ x ∈ range (by1 H), coef q (p 0).1 (p 1).1 (p 2).1 (p 3).1 j (by0 H + x) * Z.cen A (by0 H + x) (Quad.pos (X ∘ ⇑π) (by0 H + x) (p ∘ ⇑π))| ≤ ∑ i ∈ range (by1 H), ulp (Z.vw V - 1) * (1 p j (by0 H + i) * |Z.cen A (by0 H + i) (Quad.pos (X ∘ ⇑π) (by0 H + i) (p ∘ ⇑π))|) + Z.slack V
  let at' i := Z.cum (L (π i)) (p (π i)).1 + (p (π i)).2
  have d := deep_sound (l := 97) (f := fun k l (a : Z.Cap) => Z.grun a (16 * Z.pp x + 16 * (p (π 1)).1 + by0 H) (16 * Z.pp y + 16 * (p (π 3)).1 + by0 H) (lo H + j * by1 H + k * ncf)
    (Z.vseg A + by0 H) (l * Z.sst (Z.vseg A)) (at' 0 + WORD * at' 1) (at' 2 + WORD * at' 3) (by1 H))
    (x := ∑ t ∈ range (by1 H), (num (Z.vw V) fun k => cnat (lo H + j * by1 H + k * ncf + t)) * num (Z.vw V) (Z.word A (by0 H + t) (Quad.pos (X ∘ π) (by0 H + t) (p ∘ π))))
    m.words (fun k l _ _ => grun_calc (cf · · |>.1 k l)) (by
      simp only [num_eq, series_sum, series_mul, mul_series]
      exact sum_lt fun t l => by simp only [addr, at', lo_pair, cd, src t l, word, Quad.pos, Quad.col, Function.comp]; /-> t : ℕ;  l : t < by1 H  ⊢ (long) -/ ac_rfl)
  replace d := (d.get (out.congr fun _ k => by by_cases e : k = 0 <;> simp +contextual [e, -zero_mul, Nat.zero_mul, deep, net_zero, grun, at'])).trans (ticks_le (n := Z.vn A) 1 (by omega))
  --> d : |num (Z.vw V) (Z.word V j i) - ∑ t ∈ range (by1 H), (num (Z.vw V) fun k => cnat (lo H + j * by1 H + k * ncf + t)) * num (Z.vw V) (Z.word A (by0 H + t) (Quad.pos (X ∘ ⇑π) (by0 H + t) (p ∘ ⇑π)))| ≤ ↑(ulps (Z.vn A) 1 (Z.vw V)) * ulp (Z.vw V - 1) * 0.501953125
  grw [abs_sub_le, rounded d g.err (sum_mul ..), add_comm, ← sum_sub_distrib, abs_sum_le_sum_abs]
  --> ⊢ ∑ i ∈ range (by1 H), |(num (Z.vw V) fun k => cnat (lo H + j * by1 H + k * ncf + i)) * num (Z.vw V) (Z.word A (by0 H + i) …) * sc (Z.ve V) - coef q (p 0).1 (p 1).1 (p 2).1 (p 3).1 j (by0 H + i) * Z.cen A (by0 H + i) (Quad.pos (X ∘ ⇑π) (by0 H + i) (p ∘ ⇑π))| + Z.slack V ≤ ∑ i ∈ range (by1 H), ulp (Z.vw V - 1) * (1 p j (by0 H + i) * |Z.cen A (by0 H + i) (Quad.pos (X ∘ ⇑π) (by0 H + i) (p ∘ ⇑π))|) + Z.slack V
  gcongr with t l
  --> t : ℕ;  l : t ∈ range (by1 H)
  --> ⊢ |(num (Z.vw V) fun k => cnat (lo H + j * by1 H + k * ncf + t)) * num (Z.vw V) (Z.word A (by0 H + t) (Quad.pos (X ∘ ⇑π) (by0 H + t) (p ∘ ⇑π))) * sc (Z.ve V) - coef q (p 0).1 (p 1).1 (p 2).1 (p 3).1 j (by0 H + t) * Z.cen A (by0 H + t) (Quad.pos (X ∘ ⇑π) (by0 H + t) (p ∘ ⇑π))| ≤ ulp (Z.vw V - 1) * (1 p j (by0 H + t) * |Z.cen A (by0 H + t) (Quad.pos (X ∘ ⇑π) (by0 H + t) (p ∘ ⇑π))|)
  grw [mul_assoc, ← (cf t (mem_range.1 l)).2, cen, g.wa, g.ea, ← sub_mul] <;> simp

end
end Numerics.Job

end

section -- K.Dense

/-! An axis names the multiplets of a shell by entries. Components, indexed by four entries and a spin, describe a tensor with four legs. -/
namespace Kag
open Finset Function Numerics
open scoped Classical
noncomputable section

abbrev Two (α : Type) := α × α
abbrev Four (α : Type) := Two (Two α)
abbrev Comp := Four ℕ → ℕ → ℝ
variable [Checked] {α : Type} {a b c e i j m q u v w : ℕ} {π : Equiv.Perm (Fin 4)}

def legs : Four α ≃ (Fin 4 → α) := ⟨fun z => ![z.1.1, z.1.2, z.2.1, z.2.2], fun p => ((p 0, p 1), p 2, p 3), fun _ => rfl, FinVec.etaExpand_eq⟩
def leg (z : Four α) (k : ℕ) : α := if k = 0 then z.1.1 else if k = 1 then z.1.2 else if k = 2 then z.2.1 else z.2.2
def move (c : ℕ) (z : Four α) : Four α := ((leg z (c / 1 % 4), leg z (c / 4 % 4)), leg z (c / 16 % 4), leg z (c / 64 % 4))
def twist (s : ℕ) (z : Four α) : Four α := (if s = 0 then z.1 else (z.1.2, z.1.1), z.2)
def perm4 (π : Equiv.Perm (Fin 4)) (z : Four α) : Four α := legs.symm (legs z ∘ π)

theorem legs_eq (z : Four α) : legs z = ![z.1.1, z.1.2, z.2.1, z.2.2] := rfl
theorem legs_perm (z : Four α) : legs (perm4 π z) = legs z ∘ π := legs.apply_symm_apply _
theorem perm4_bij : Bijective (@perm4 α π) := legs.symm.bijective.comp (π.bijective.comp_right.comp legs.bijective)
theorem pcode_perm (h : q < npi) : ∃ π : Equiv.Perm (Fin 4), ∀ i : Fin 4, pd q i = π i :=
  ⟨.ofBijective (fun i => ⟨pd q i, Nat.mod_lt _ four_pos⟩) (Finite.injective_iff_bijective.1 (.of_lt_imp_ne fun a b l e => facts.pds _ h b b.2 a l (Fin.mk.inj e).symm)), fun _ => rfl⟩
theorem move_eq (h : ∀ i : Fin 4, pd q i = π i) (z : Four α) : move (pcode q) z = perm4 π z := by
  have (i : Fin 4) : legs z i = leg z i := by fin_cases i <;> rfl
  simp only [perm4, comp_def, this, ← h]
  --> ⊢ move (pcode q) z = legs.symm fun x => leg z (pd q ↑x)
  rfl
theorem twist_eq (s : ℕ) (z : Four α) : perm4 π (twist s z) = perm4 (π.trans (if s = 0 then 1 else .swap 0 1)) z :=
  congrArg (fun f => legs.symm (f ∘ π)) (funext fun i => by unfold twist; split_ifs; exacts [rfl, by fin_cases i <;> rfl] : legs (twist s z) = legs z ∘ ⇑(if s = 0 then 1 else Equiv.swap 0 1))

def ents (a : ℕ) : Finset ℕ := if a < 2 * ndat then (range (an a)).image (aent a) else ∅
def mult (a u : ℕ) : ℕ × ℕ := (spin u, gen u - scum (ash a) (spin u))
def ents2 (a : Two ℕ) := ents a.1 ×ˢ ents a.2
abbrev Join (u : Two ℕ) (e : ℕ) : Prop := Tri (spin u.1) (spin u.2) e
def dom (a : Four ℕ) (D : Four ℕ → Prop) := {z ∈ ents2 a.1 ×ˢ ents2 a.2 | D z}
def spins (z : Four ℕ) := {e ∈ range 16 | Join z.1 e ∧ Join z.2 e}

variable {A z : Four ℕ} {p k l : Two ℕ} {D D' : Four ℕ → Prop}
theorem spin_lt (u : ℕ) : spin u < 8 := Nat.mod_lt _ (by simp)
theorem rank_lt (u : ℕ) : rank u < 8192 := Nat.mod_lt _ (by simp)
theorem aent_mem (h : a < 2 * ndat) (l : i < an a) : aent a i ∈ ents a := by rw [ents, if_pos h]; /-> ⊢ aent a i ∈ image (aent a) (range (an a)) -/ exact mem_image_of_mem _ (mem_range.2 l)
theorem of_mem (h : u ∈ ents a) : a < 2 * ndat ∧ Entry a u ∧ EntryOK a (rank u) u := by
  unfold ents at h
  --> h : u ∈ if a < 2 * ndat then image (aent a) (range (an a)) else ∅
  split_ifs at h with l <;> simp at h
  --> l : a < 2 * ndat;  h : ∃ a_1 < an a, aent a a_1 = u
  obtain ⟨n, m, rfl⟩ := h
  --> n : ℕ;  m : n < an a  ⊢ a < 2 * ndat ∧ Entry a (aent a n) ∧ EntryOK a (rank (aent a n)) (aent a n)
  have o := (facts.axes a l).entries n m
  --> o : EntryOK a n (aent a n)
  exact ⟨l, ⟨by rwa [o.eq], by rw [o.eq]⟩, by rwa [o.eq]⟩
theorem at_rank {P : ℕ → ℕ → Prop} (m : u ∈ ents a) (h : ∀ n < an a, P n (aent a n)) : P (rank u) u := by
  simpa only [(of_mem m).2.1.eq] using h _ (of_mem m).2.1.lt
theorem rank_inj (x : u ∈ ents a) (y : v ∈ ents a) (h : rank u = rank v) : u = v := by rw [← (of_mem x).2.1.eq, h, (of_mem y).2.1.eq]
theorem ents_zero : ents 0 = {0} := by simp [ents, facts.unit]

theorem scum_succ (h : a < 2 * ndat) (l : j < 8) : scum (ash a) (j + 1) = scum (ash a) j + (leaf (ash a)).mu j := by
  simp only [leaf, (facts.axes a h).lt, (facts.axes a h).spins j l, true_and]
theorem mult_spec (h : u ∈ ents a) : (mult a u).2 < (leaf (ash a)).mu (spin u) ∧ scum (ash a) (spin u) + (mult a u).2 = gen u ∧ entOf a (mult a u) = u := by
  have ⟨l, _, o⟩ := of_mem h
  --> l : a < 2 * ndat;  left✝ : Entry a u;  o : EntryOK a (rank u) u
  have r := scum_succ l (spin_lt u) ▸ o.range
  --> r : scum (ash a) (spin u) ≤ gen u ∧ gen u < scum (ash a) (spin u) + (leaf (ash a)).mu (spin u)
  simp only [entOf, mult, Nat.add_sub_of_le r.1, o.inv, and_true]
  --> ⊢ gen u - scum (ash a) (spin u) < (leaf (ash a)).mu (spin u)
  omega
theorem sum_mult (h : a < 2 * ndat) (f : ℕ × ℕ → ℝ) : ∑ p ∈ (leaf (ash a)).all, f p = ∑ u ∈ ents a, f (mult a u) := by
  refine .symm (sum_nbij _ (fun u m => (Space.mem_all _).2 (mult_spec m).1) (Set.LeftInvOn.injOn fun u m => (mult_spec m).2.2) (fun p m => ?_) fun _ _ => rfl)
  --> p : ℕ × ℕ;  m : p ∈ ↑(leaf (ash a)).all  ⊢ p ∈ mult a '' ↑(ents a)
  replace m := (Space.mem_all _).1 m
  --> m : p.2 < (leaf (ash a)).mu p.1
  have l := (ite_ne_right_iff.1 m.ne_bot).1
  --> l : ash a < nsh ∧ p.1 < snj (ash a)
  have o := ((facts.axes a h).spins p.1 (l.2.trans_le (facts.shells.size _ l.1).2.1)).2 p.2 (m.trans_eq (if_pos l))
  --> o : StateOK a p.1 (scum (ash a) p.1 + p.2)
  exact ⟨_, o.mem.eq ▸ aent_mem h o.mem.lt, by simp [mult, o.hj, o.hx]⟩

theorem mem_ents2 : k ∈ ents2 p ↔ k.1 ∈ ents p.1 ∧ k.2 ∈ ents p.2 := mem_product
theorem mem_dom : z ∈ dom A D ↔ (z.1 ∈ ents2 A.1 ∧ z.2 ∈ ents2 A.2) ∧ D z := by rw [dom, mem_filter, mem_product]
theorem mem_spins : e ∈ spins z ↔ Join z.1 e ∧ Join z.2 e := by
  rw [spins, mem_filter, mem_range]
  --> ⊢ e < 16 ∧ Join z.1 e ∧ Join z.2 e ↔ Join z.1 e ∧ Join z.2 e
  exact and_iff_right_of_imp fun h => h.1.2.2.trans_lt (Nat.add_lt_add (spin_lt _) (spin_lt _))
theorem Join.lt (h : Join k e) : e < 16 := h.2.2.trans_lt (Nat.add_lt_add (spin_lt _) (spin_lt _))
theorem spins_lt (h : e ∈ spins z) : e < 16 := (mem_spins.1 h).1.lt
theorem Join.swap (h : Join k e) : Join (k.2, k.1) e := by simp only [Join, Tri] at *; /-> h : spin k.1 ≤ spin k.2 + e ∧ spin k.2 ≤ e + spin k.1 ∧ e ≤ spin k.1 + spin k.2  ⊢ spin k.2 ≤ spin k.1 + e ∧ spin k.1 ≤ e + spin k.2 ∧ e ≤ spin k.2 + spin k.1 -/ omega
theorem spins_unit (m : z.2 ∈ ents2 (b, 0)) (h : e ∈ spins z) : e = spin z.2.1 := by
  have ⟨a, _, b⟩ := (mem_spins.1 h).2
  --> m : z.2 ∈ ents2 (b✝, 0);  a : spin z.2.1 ≤ spin z.2.2 + e;  left✝ : spin z.2.2 ≤ e + spin z.2.1
  --> b : e ≤ spin z.2.1 + spin z.2.2
  simp only [mem_ents2, ents_zero, mem_singleton] at m
  --> m : z.2.1 ∈ ents b✝ ∧ z.2.2 = 0
  rw [m.2] at a b
  --> a : spin z.2.1 ≤ spin 0 + e;  b : e ≤ spin z.2.1 + spin 0
  exact le_antisymm b (a.trans_eq (zero_add e))
theorem dom_legs : z ∈ dom A D ↔ (∀ i, legs z i ∈ ents (legs A i)) ∧ D z := by simp [mem_dom, mem_ents2, Fin.forall_fin_succ, legs_eq, and_assoc]
theorem dom_perm (m : z ∈ dom A D) (d : D' (perm4 π z)) : perm4 π z ∈ dom (perm4 π A) D' := by
  rw [dom_legs, legs_perm, legs_perm]
  --> ⊢ (∀ (i : Fin 4), (legs z ∘ ⇑π) i ∈ ents ((legs A ∘ ⇑π) i)) ∧ D' (perm4 π z)
  exact ⟨fun _ => (dom_legs.1 m).1 _, d⟩

def St.mag (x : St) : ℕ := match x.ix with | .base _ _ _ z => z | _ => 0
def ixOf (a u : ℕ) := Ix.base (ash a) (spin u) (mult a u).2
def ent (a : ℕ) (x : St) : ℕ := if h : ∃ u ∈ ents a, x.ix = ixOf a u x.mag then h.choose else 4294967296
def lit (a : ℕ) (x : St) : ℝ := if ent a x ∈ ents a then 1 else 0
def en2 (a : Two ℕ) (x : Two St) : Two ℕ := (ent a.1 x.1, ent a.2 x.2)
def en (a : Four ℕ) (σ : Four St) : Four ℕ := (en2 a.1 σ.1, en2 a.2 σ.2)
def c2 (a : Two ℕ) (x : Two St) (e m : ℕ) : ℝ := lit a.1 x.1 * (lit a.2 x.2 * cg (spin (ent a.1 x.1)) (spin (ent a.2 x.2)) e x.1.mag x.2.mag m)
def c3 (a : Two ℕ) (b : ℕ) (x : Two St) (y : St) : ℝ := lit b y * c2 a x (spin (ent b y)) y.mag
def c4 (a : Four ℕ) (σ : Four St) (e : ℕ) : ℝ := ∑ m ∈ range (2 * e + 1), c2 a.1 σ.1 e m * c2 a.2 σ.2 e m
def three (a : Two ℕ) (b : ℕ) (T : ℕ → ℕ → ℕ → ℝ) (x : Two St) (y : St) : ℝ := T (ent a.1 x.1) (ent a.2 x.2) (ent b y) * c3 a b x y
def dense (a : Four ℕ) (T : Comp) (σ : Four St) : ℝ := ∑ e ∈ range 16, T (en a σ) e * c4 a σ e

variable {σ : Four St} {x x' : Two St} {y : St} {S E : Comp} {T T' R : Four St → ℝ} {r s t : ℝ}

theorem ent_spec (h : ent a y ∈ ents a) : y.ix = ixOf a (ent a y) y.mag ∧ y.mag ≤ 2 * spin (ent a y) := by
  suffices e : _ from ⟨e, (base_mem.1 (e ▸ y.mem : ixOf .. ∈ _)).2.2.2⟩
  --> ⊢ y.ix = ixOf a (ent a y) y.mag
  unfold ent at h ⊢
  --> h : (if h : ∃ u ∈ ents a, y.ix = ixOf a u y.mag then h.choose else 4294967296) ∈ ents a
  --> ⊢ y.ix = ixOf a (if h : ∃ u ∈ ents a, y.ix = ixOf a u y.mag then h.choose else 4294967296) y.mag
  split_ifs at h ⊢ with e
  --> e : ∃ u ∈ ents a, y.ix = ixOf a u y.mag;  h : e.choose ∈ ents a  ⊢ y.ix = ixOf a e.choose y.mag
  exacts [e.choose_spec.2, (of_mem h).2.2.small.false.elim]
theorem ent_iff (h : u ∈ ents a) : y.ix = ixOf a u m ↔ ent a y = u ∧ y.mag = m := by
  refine ⟨fun e => ?_, by rintro ⟨rfl, rfl⟩; /-> h : ent a y ∈ ents a  ⊢ y.ix = ixOf a (ent a y) y.mag -/ exact (ent_spec h).1⟩
  --> e : y.ix = ixOf a u m  ⊢ ent a y = u ∧ y.mag = m
  obtain rfl : y.mag = m := by rw [St.mag, e]; /-> ⊢ (match ixOf a u m with | Ix.base s j m z => z | x => 0) = m -/ rfl
  --> ⊢ ent a y = u ∧ y.mag = y.mag
  have x : ∃ u ∈ ents a, y.ix = ixOf a u y.mag := ⟨u, h, e⟩
  have k := (Ix.base.inj (x.choose_spec.2.symm.trans e)).2
  --> k : spin x.choose = spin u ∧ (mult a x.choose).2 = (mult a u).2 ∧ y.mag = y.mag
  rw [ent, dif_pos x, ← (mult_spec x.choose_spec.1).2.2, show mult a _ = mult a u from Prod.ext k.1 k.2.1]
  --> ⊢ entOf a (mult a u) = u ∧ y.mag = y.mag
  exact ⟨(mult_spec h).2.2, rfl⟩
theorem on_eq (a : ℕ) (y : St) (f : ℕ → ℕ → ℝ) : lit a y * f (ent a y) y.mag = ∑ u ∈ ents a, ∑ m ∈ range (2 * spin u + 1), (if y.ix = ixOf a u m then 1 else 0) * f u m := by
  simp +contextual [ent_iff, ite_and, lit, fun h => (@ent_spec _ a y h).2]
theorem sum_on (f : ℕ → ℕ → ℝ) : ∑ y, lit a y * f (ent a y) y.mag = ∑ u ∈ ents a, ∑ m ∈ range (2 * spin u + 1), f u m := by
  simp only [on_eq a _ f, boole_mul]
  --> ⊢ (∑ x, ∑ x_1 ∈ ents a, ∑ x_2 ∈ range (2 * spin x_1 + 1), if x.ix = ixOf a x_1 x_2 then f x_1 x_2 else 0) = …
  refine sum_comm.trans (sum_congr rfl fun u h => sum_comm.trans (sum_lt fun m l => (St.sum_eq ..).trans (if_pos ?_)))
  --> u : ℕ;  h : u ∈ ents a;  m : ℕ;  l : m < 2 * spin u + 1  ⊢ ixOf a u m ∈ under nsh
  have m := (mult_spec h).1
  --> l : m✝ < 2 * spin u + 1;  m : (mult a u).2 < (leaf (ash a)).mu (spin u)  ⊢ ixOf a u m✝ ∈ under nsh
  have k := (ite_ne_right_iff.1 m.ne_bot).1
  --> k : ash a < nsh ∧ spin u < snj (ash a)
  exact base_mem.2 ⟨k.1, k.2, m.trans_eq (if_pos k), Nat.le_of_lt_succ l⟩

attribute [irreducible] ents ent dom spins
theorem en_mk : en A (x, x') = (en2 A.1 x, en2 A.2 x') := id rfl
theorem legs_en (i : Fin 4) : legs (en A σ) i = ent (legs A i) (legs σ i) := by fin_cases i <;> simp [legs_eq, en, en2]
theorem en_perm : en (perm4 π A) (perm4 π σ) = perm4 π (en A σ) := legs.injective (funext fun i => by simp only [legs_en, legs_perm, comp])
theorem on_ne (h : lit a y * r ≠ 0) : ent a y ∈ ents a ∧ r ≠ 0 := by simpa [lit] using h
theorem c2_ne (h : c2 p x e m ≠ 0) : en2 p x ∈ ents2 p ∧ Join (en2 p x) e :=
  have ⟨a, h⟩ := on_ne h
  ⟨mem_ents2.2 ⟨a, (on_ne h).1⟩, not_imp_comm.1 cg_zero (on_ne h).2⟩
theorem c4_ne (h : c4 A σ e ≠ 0) : ((en A σ).1 ∈ ents2 A.1 ∧ (en A σ).2 ∈ ents2 A.2) ∧ e ∈ spins (en A σ) :=
  have ⟨_, _, h⟩ := exists_ne_zero_of_sum_ne_zero h
  have ⟨a, b⟩ := (mul_ne_zero_iff.1 h).imp c2_ne c2_ne
  ⟨⟨a.1, b.1⟩, mem_spins.2 ⟨a.2, b.2⟩⟩
theorem c2_swap : c2 (p.2, p.1) (x.2, x.1) e m = (-1) ^ (spin (ent p.1 x.1) + spin (ent p.2 x.2) + e) * c2 p x e m := by rw [c2, c2, cg_swap]; /-> ⊢ lit (p.2, p.1).1 (x.2, x.1).1 * (lit (p.2, p.1).2 (x.2, x.1).2 * ((-1) ^ (spin (ent (p.2, p.1).1 (x.2, x.1).1) + spin (ent (p.2, p.1).2 (x.2, x.1).2) + e) * cg (spin (ent (p.2, p.1).2 (x.2, x.1).2)) (spin (ent (p.2, p.1).1 (x.2, x.1).1)) e (x.2, x.1).2.mag (x.2, x.1).1.mag m)) = … * (lit p.1 x.1 * (lit p.2 x.2 * cg (spin (ent p.1 x.1)) (spin (ent p.2 x.2)) e x.1.mag x.2.mag m)) -/ ring

theorem dense_add : dense A (fun z e => S z e + E z e) σ = dense A S σ + dense A E σ := by simp only [dense, add_mul, sum_add_distrib]
theorem dense_sub : dense A (fun z e => S z e - E z e) σ = dense A S σ - dense A E σ := by simp only [dense, sub_mul, sum_sub_distrib]
theorem dense_smul (f : Four ℕ → ℝ) : dense A (fun z e => f z * S z e) σ = f (en A σ) * dense A S σ := by simp only [dense, mul_assoc, mul_sum]
theorem dense_swap (h : i < 2) (f : Four ℕ → ℕ) :
    dense A (fun z e => (-1) ^ (i * (spin z.1.1 + spin z.1.2 + e + f z)) * S (twist i z) e) σ = (-1) ^ (i * f (en A σ)) * dense (twist i A) S (twist i σ) := by
  interval_cases i
  --> h : 0 < 2
  --> ⊢ dense A (fun z e => (-1) ^ (0 * (spin z.1.1 + spin z.1.2 + e + f z)) * S (twist 0 z) e) σ = (-1) ^ (0 * f (en A σ)) * dense (twist 0 A) S (twist 0 σ)
  · simp [twist]
  --> h : 1 < 2
  --> ⊢ dense A (fun z e => (-1) ^ (1 * (spin z.1.1 + spin z.1.2 + e + f z)) * S (twist 1 z) e) σ = (-1) ^ (1 * f (en A σ)) * dense (twist 1 A) S (twist 1 σ)
  simp only [dense, c4, mul_sum, twist, c2_swap, en, en2, one_ne_zero, if_false]
  exact sum_lt fun _ _ => sum_lt fun _ _ => by ring

def recoupled (q : ℕ) (π : Equiv.Perm (Fin 4)) (S : Comp) : Comp := fun z f => ∑ e ∈ spins (perm4 π z), coef q (spin z.1.1) (spin z.1.2) (spin z.2.1) (spin z.2.2) f e * S (perm4 π z) e
theorem dense_perm (h : ∀ i : Fin 4, pd q i = π i) : dense A (recoupled q π S) σ = dense (perm4 π A) S (perm4 π σ) := by
  have k A σ e : c4 A σ e = (∏ i, lit (legs A i) (legs σ i)) * four (spin ∘ legs (en A σ)) e (St.mag ∘ legs σ) := by
    rw [four, mul_sum, Fin.prod_univ_four]
    --> ⊢ c4 A σ e = ∑ i ∈ range (2 * e + 1), lit (legs A 0) (legs σ 0) * lit (legs A 1) (legs σ 1) * lit (legs A 2) (legs σ 2) * lit (legs A 3) (legs σ 3) * (cg ((spin ∘ legs (en A σ)) 0) ((spin ∘ legs (en A σ)) 1) e ((St.mag ∘ legs σ) 0) ((St.mag ∘ legs σ) 1) i * cg ((spin ∘ legs (en A σ)) 2) ((spin ∘ legs (en A σ)) 3) e ((St.mag ∘ legs σ) 2) ((St.mag ∘ legs σ) 3) i)
    exact sum_lt fun _ _ => by simp [legs_eq, c2, en, en2]; /-> x✝ : x✝¹ < 2 * e + 1  ⊢ (long) -/ ring
  have r e : c4 (perm4 π A) (perm4 π σ) e = ∑ f ∈ range 16, coef q (spin (en A σ).1.1) (spin (en A σ).1.2) (spin (en A σ).2.1) (spin (en A σ).2.2) f e * c4 A σ f := by
    simp only [k (perm4 ..), en_perm, legs_perm, ← comp_assoc, comp_apply, Equiv.prod_comp π fun i => lit (legs A i) (legs σ i)]
    --> ⊢ (∏ i, lit (legs A i) (legs σ i)) * four ((spin ∘ legs (en A σ)) ∘ ⇑π) e ((St.mag ∘ legs σ) ∘ ⇑π) = …
    by_cases z : ∏ i, lit (legs A i) (legs σ i) = 0
    --> z : ∏ i, lit (legs A i) (legs σ i) = 0
    · simp [k, z]
    --> z : ¬∏ i, lit (legs A i) (legs σ i) = 0
    rw [recouple h fun i => ?_, mul_sum]
    --> ⊢ ∑ i ∈ Icc ((spin ∘ legs (en A σ)) 0 - (spin ∘ legs (en A σ)) 1 + ((spin ∘ legs (en A σ)) 1 - (spin ∘ legs (en A σ)) 0)) ((spin ∘ legs (en A σ)) 0 + (spin ∘ legs (en A σ)) 1), (∏ i, lit (legs A i) (legs σ i)) * (coef q ((spin ∘ legs (en A σ)) 0) ((spin ∘ legs (en A σ)) 1) ((spin ∘ legs (en A σ)) 2) ((spin ∘ legs (en A σ)) 3) i e * four (spin ∘ legs (en A σ)) i (St.mag ∘ legs σ)) = …
    · simp only [mul_left_comm (∏ _, _), ← k]
      --> ⊢ ∑ x ∈ …, coef q ((spin ∘ legs (en A σ)) 0) ((spin ∘ legs (en A σ)) 1) ((spin ∘ legs (en A σ)) 2) ((spin ∘ legs (en A σ)) 3) x e * c4 A σ x = …
      simp only [comp_apply, legs_eq, Matrix.cons_val]
      --> ⊢ ∑ x ∈ Icc (spin (en A σ).1.1 - spin (en A σ).1.2 + (spin (en A σ).1.2 - spin (en A σ).1.1)) (spin (en A σ).1.1 + spin (en A σ).1.2), coef q (spin (en A σ).1.1) (spin (en A σ).1.2) (spin (en A σ).2.1) (spin (en A σ).2.2) x e * c4 A σ x = …
      refine sum_subset (fun f m => mem_range.2 ((mem_Icc.1 m).2.trans_lt (Nat.add_lt_add (spin_lt _) (spin_lt _)))) fun f _ m => mul_eq_zero_of_right _ (by_contra fun n => m ?_)
      --> f : ℕ;  x✝ : f ∈ range 16
      --> m : f ∉ Icc (spin (en A σ).1.1 - spin (en A σ).1.2 + (spin (en A σ).1.2 - spin (en A σ).1.1)) (spin (en A σ).1.1 + spin (en A σ).1.2)
      --> n : ¬c4 A σ f = 0
      --> ⊢ f ∈ Icc (spin (en A σ).1.1 - spin (en A σ).1.2 + (spin (en A σ).1.2 - spin (en A σ).1.1)) (spin (en A σ).1.1 + spin (en A σ).1.2)
      have := (mem_spins.1 (c4_ne n).2).1
      --> this : Join (en A σ).1 f
      rw [mem_Icc]; /-> ⊢ … + … ≤ f ∧ f ≤ spin (en A σ).1.1 + spin (en A σ).1.2 -/ omega
    --> i : Fin 4  ⊢ (St.mag ∘ legs σ) i ≤ 2 * (spin ∘ legs (en A σ)) i
    exact (ent_spec (ite_ne_right_iff.1 (prod_ne_zero_iff.1 z i (mem_univ _))).1).2.trans_eq (by rw [comp, legs_en])
  simp only [dense, recoupled, sum_mul, en_perm]
  --> ⊢ ∑ e ∈ range 16, ∑ i ∈ spins (perm4 π (en A σ)), coef q (spin (en A σ).1.1) (spin (en A σ).1.2) (spin (en A σ).2.1) (spin (en A σ).2.2) e i * S (perm4 π (en A σ)) i * c4 A σ e = ∑ x ∈ range 16, S (perm4 π (en A σ)) x * c4 (perm4 π A) (perm4 π σ) x
  rw [sum_comm]
  --> ⊢ ∑ y ∈ spins (perm4 π (en A σ)), ∑ x ∈ range 16, coef q (spin (en A σ).1.1) (spin (en A σ).1.2) (spin (en A σ).2.1) (spin (en A σ).2.2) x y * S (perm4 π (en A σ)) y * c4 A σ x = …
  refine sum_subset_zero_on_sdiff (fun _ m => mem_range.2 (spins_lt m)) (fun e m => mul_eq_zero_of_right _ (by_contra fun n => (mem_sdiff.1 m).2 (en_perm ▸ (c4_ne n).2))) fun e _ => ?_
  --> e : ℕ;  x✝ : e ∈ spins (perm4 π (en A σ))
  --> ⊢ ∑ x ∈ range 16, coef q (spin (en A σ).1.1) (spin (en A σ).1.2) (spin (en A σ).2.1) (spin (en A σ).2.2) x e * S (perm4 π (en A σ)) e * c4 A σ x = S (perm4 π (en A σ)) e * c4 (perm4 π A) (perm4 π σ) e
  rw [r, mul_sum]
  --> ⊢ … = ∑ i ∈ range 16, S (perm4 π (en A σ)) e * (coef q (spin (en A σ).1.1) (spin (en A σ).1.2) (spin (en A σ).2.1) (spin (en A σ).2.2) i e * c4 A σ i)
  exact sum_lt fun _ _ => by ring

theorem c2_ortho (f : Two ℕ → ℝ) (h : m ∈ range (2 * e + 1)) (g : i ∈ range (2 * j + 1)) :
    ∑ x, f (en2 p x) * (c2 p x e m * c2 p x j i) = if e = j then if m = i then ∑ u ∈ ents2 p with Join u e, f u else 0 else 0 := by
  have k := sum_on (a := p.1) fun u x => ∑ y, lit p.2 y * (f (u, ent p.2 y) * (cg (spin u) (spin (ent p.2 y)) e x y.mag m * cg (spin u) (spin (ent p.2 y)) j x y.mag i))
  --> k : ∑ y, lit p.1 y * ∑ y_1, lit p.2 y_1 * (f (ent p.1 y, ent p.2 y_1) * (cg (spin (ent p.1 y)) (spin (ent p.2 y_1)) e y.mag y_1.mag m * cg (spin (ent p.1 y)) (spin (ent p.2 y_1)) j y.mag y_1.mag i)) = ∑ u ∈ ents p.1, ∑ m_1 ∈ range (2 * spin u + 1), ∑ y, lit p.2 y * (f (u, ent p.2 y) * (cg (spin u) (spin (ent p.2 y)) e m_1 y.mag m * cg (spin u) (spin (ent p.2 y)) j m_1 y.mag i))
  refine Eq.trans ?_ (k.trans ?_)
  --> ⊢ … = ∑ y, lit p.1 y * ∑ y_1, lit p.2 y_1 * (f (ent p.1 y, ent p.2 y_1) * (cg (spin (ent p.1 y)) (spin (ent p.2 y_1)) e y.mag y_1.mag m * cg (spin (ent p.1 y)) (spin (ent p.2 y_1)) j y.mag y_1.mag i))
  · simp only [Fintype.sum_prod_type, mul_sum, c2, lit, en2]
    congr! 2
    --> x✝¹ : St;  a✝¹ : x✝¹ ∈ univ;  x✝ : St;  a✝ : x✝ ∈ univ  ⊢ (long)
    split_ifs <;> ring
  --> ⊢ ∑ u ∈ ents p.1, ∑ m_1 ∈ range (2 * spin u + 1), ∑ y, lit p.2 y * (f (u, ent p.2 y) * (cg (spin u) (spin (ent p.2 y)) e m_1 y.mag m * cg (spin u) (spin (ent p.2 y)) j m_1 y.mag i)) = …
  simp only [sum_filter, ents2, sum_product, ite_sum_zero]
  --> ⊢ … = ∑ x ∈ ents p.1, ∑ x_1 ∈ ents p.2, if e = j then if m = i then if Join (x, x_1) e then f (x, x_1) else 0 else 0 else 0
  refine sum_congr rfl fun u _ => (sum_lt fun x _ => sum_on fun v y => f (u, v) * (cg _ (spin v) e x y m * cg _ (spin v) j x y i)).trans (sum_comm.trans (sum_congr rfl fun v _ => ?_))
  --> u : ℕ;  x✝¹ : u ∈ ents p.1;  v : ℕ;  x✝ : v ∈ ents p.2
  --> ⊢ ∑ x ∈ range (2 * spin u + 1), ∑ m_1 ∈ range (2 * spin v + 1), f (u, v) * (cg (spin u) (spin v) e x m_1 m * cg (spin u) (spin v) j x m_1 i) = if e = j then if m = i then if Join (u, v) e then f (u, v) else 0 else 0 else 0
  simp only [← mul_sum]
  --> ⊢ f (u, v) * ∑ i_1 ∈ range (2 * spin u + 1), ∑ i_2 ∈ range (2 * spin v + 1), cg (spin u) (spin v) e i_1 i_2 m * cg (spin u) (spin v) j i_1 i_2 i = …
  by_cases a : Join (u, v) e <;> by_cases b : Join (u, v) j
  --> a : Join (u, v) e;  b : Join (u, v) j
  · simp [cg_ortho a b (mem_range_succ_iff.1 h) (mem_range_succ_iff.1 g), if_pos a, ite_and]
  --> a : Join (u, v) e;  b : ¬Join (u, v) j
  · simp [cg_zero b, show e ≠ j from fun e => b (e ▸ a)]
  --> a : ¬Join (u, v) e;  b : Join (u, v) j
  all_goals simp [cg_zero a, if_neg a]

theorem dense_mul (f : Two ℕ → Four ℕ → ℝ) : ∑ x, f (en2 p x) (en A σ) * (dense (p, A.2) S (x, σ.2) * dense (p, A.1) E (x, σ.1))
    = dense A (fun z e => ∑ u ∈ ents2 p with Join u e, f u z * (S (u, z.2) e * E (u, z.1) e)) σ := by
  have k (s t : Finset ℕ) (f g : ℕ → ℝ) (r : ℝ) : r * ((∑ i ∈ s, f i) * ∑ i ∈ t, g i) = ∑ i ∈ s, ∑ j ∈ t, r * (f i * g j) := by rw [sum_mul_sum]; /-> ⊢ r * ∑ i ∈ s, ∑ j ∈ t, f i * g j = ∑ i ∈ s, ∑ j ∈ t, r * (f i * g j) -/ simp only [mul_sum]
  simp only [dense, k, sum_inward]
  --> ⊢ ∑ x ∈ range 16, ∑ k ∈ range 16, ∑ i, f (en2 p i) (en A σ) * (S (en (p, A.2) (i, σ.2)) x * c4 (p, A.2) (i, σ.2) x * (E (en (p, A.1) (i, σ.1)) k * c4 (p, A.1) (i, σ.1) k)) = ∑ x ∈ range 16, (∑ u ∈ ents2 p with Join u x, f u (en A σ) * (S (u, (en A σ).2) x * E (u, (en A σ).1) x)) * c4 A σ x
  simp only [c4, mul_sum _ _ (S ..), mul_sum _ _ (E ..), k, sum_inward]
  --> ⊢ ∑ x ∈ range 16, ∑ x_1 ∈ range 16, ∑ x_2 ∈ range (2 * x + 1), ∑ k ∈ range (2 * x_1 + 1), ∑ i, f (en2 p i) (en A σ) * (S (en (p, A.2) (i, σ.2)) x * (c2 p i x x_2 * c2 A.2 σ.2 x x_2) * (E (en (p, A.1) (i, σ.1)) x_1 * (c2 p i x_1 k * c2 A.1 σ.1 x_1 k))) = ∑ x ∈ range 16, … * ∑ m ∈ range (2 * x + 1), c2 A.1 σ.1 x m * c2 A.2 σ.2 x m
  refine sum_congr rfl fun e l => ?_
  --> e : ℕ;  l : e ∈ range 16
  --> ⊢ ∑ x ∈ range 16, ∑ x_1 ∈ range (2 * e + 1), ∑ k ∈ range (2 * x + 1), ∑ i, f (en2 p i) (en A σ) * (S (en (p, A.2) (i, σ.2)) e * (c2 p i e x_1 * c2 A.2 σ.2 e x_1) * (E (en (p, A.1) (i, σ.1)) x * (c2 p i x k * c2 A.1 σ.1 x k))) = (∑ u ∈ ents2 p with Join u e, f u (en A σ) * (S (u, (en A σ).2) e * E (u, (en A σ).1) e)) * ∑ m ∈ range (2 * e + 1), c2 A.1 σ.1 e m * c2 A.2 σ.2 e m
  have o j m i h g := c2_ortho (p := p) (e := e) (j := j) (m := m) (i := i) (fun u => f u (en A σ) * (S (u, (en A σ).2) e * E (u, (en A σ).1) j) * (c2 A.1 σ.1 j i * c2 A.2 σ.2 e m)) h g
  --> o : ∀ (j m i : ℕ), m ∈ range (2 * e + 1) → i ∈ range (2 * j + 1) → ∑ x, f (en2 p x) (en A σ) * (S (en2 p x, (en A σ).2) e * E (en2 p x, (en A σ).1) j) * (c2 A.1 σ.1 j i * c2 A.2 σ.2 e m) * (c2 p x e m * c2 p x j i) = if e = j then if m = i then ∑ u ∈ ents2 p with Join u e, f u (en A σ) * (S (u, (en A σ).2) e * E (u, (en A σ).1) j) * (c2 A.1 σ.1 j i * c2 A.2 σ.2 e m) else 0 else 0
  have r (a b c d e f g : ℝ) : a * (b * (c * d) * (e * (f * g))) = a * (b * e) * (g * d) * (c * f) := by ring
  simp only [r, en] at o ⊢
  --> o : ∀ (j m i : ℕ), m ∈ range (2 * e + 1) → i ∈ range (2 * j + 1) → ∑ x, f (en2 p x) (en2 A.1 σ.1, en2 A.2 σ.2) * (S (en2 p x, en2 A.2 σ.2) e * E (en2 p x, en2 A.1 σ.1) j) * (c2 A.1 σ.1 j i * c2 A.2 σ.2 e m) * (c2 p x e m * c2 p x j i) = if e = j then if m = i then ∑ u ∈ ents2 p with Join u e, f u (en2 A.1 σ.1, en2 A.2 σ.2) * (S (u, en2 A.2 σ.2) e * E (u, en2 A.1 σ.1) j) * (c2 A.1 σ.1 j i * c2 A.2 σ.2 e m) else 0 else 0
  --> ⊢ ∑ x ∈ range 16, ∑ x_1 ∈ range (2 * e + 1), ∑ x_2 ∈ range (2 * x + 1), ∑ i, f (en2 p i) (en2 A.1 σ.1, en2 A.2 σ.2) * (S (en2 p i, en2 A.2 σ.2) e * E (en2 p i, en2 A.1 σ.1) x) * (c2 A.1 σ.1 x x_2 * c2 A.2 σ.2 e x_1) * (c2 p i e x_1 * c2 p i x x_2) = (∑ u ∈ ents2 p with Join u e, f u (en2 A.1 σ.1, en2 A.2 σ.2) * (S (u, en2 A.2 σ.2) e * E (u, en2 A.1 σ.1) e)) * …
  simp +contextual only [o]
  --> ⊢ (∑ x ∈ range 16, ∑ x_1 ∈ range (2 * e + 1), ∑ x_2 ∈ range (2 * x + 1), if e = x then if x_1 = x_2 then ∑ x_3 ∈ ents2 p with Join x_3 x, f x_3 (en2 A.1 σ.1, en2 A.2 σ.2) * (S (x_3, en2 A.2 σ.2) x * E (x_3, en2 A.1 σ.1) x) * (c2 A.1 σ.1 x x_2 * c2 A.2 σ.2 x x_2) else 0 else 0) = …
  simp +contextual only [sum_ite_irrel, sum_const_zero, sum_ite_eq, l, if_true, ← sum_mul, mul_sum]

def times (p : Two ℕ) (A : Four ℕ) (f : Two ℕ → Four ℕ → ℕ) (T T' : Four St → ℝ) (σ : Four St) : ℝ := ∑ x, f (en2 p x) (en A σ) * (T (x, σ.2) * T' (x, σ.1))

/-- A bound on the Euclidean norm of the part in `D`. -/
def Le (A : Four ℕ) (D : Four ℕ → Prop) (T : Four St → ℝ) (r : ℝ) : Prop := nrm (fun σ => if en A σ ∈ dom A D then T σ else 0) ≤ r

theorem le_squares : Le A D T r ↔ 0 ≤ r ∧ ∑ y, ∑ x, (if en A (x, y) ∈ dom A D then T (x, y) else 0) ^ 2 ≤ r ^ 2 := by rw [Le, nrm_le, Fintype.sum_prod_type_right]
theorem le_dense : Le A D (dense A S) r ↔ 0 ≤ r ∧ ∑ z ∈ dom A D, ∑ e ∈ spins z, (2 * e + 1) * S z e ^ 2 ≤ r ^ 2 := by
  rw [le_squares]
  --> ⊢ 0 ≤ r ∧ ∑ y, ∑ x, (if en A (x, y) ∈ dom A D then dense A S (x, y) else 0) ^ 2 ≤ r ^ 2 ↔ …
  congr! 2
  --> ⊢ ∑ y, ∑ x, (if en A (x, y) ∈ dom A D then dense A S (x, y) else 0) ^ 2 = ∑ z ∈ dom A D, ∑ e ∈ spins z, (2 * ↑e + 1) * S z e ^ 2
  let f k e := ∑ u ∈ ents2 A.1 with Join u e, (if (u, k) ∈ dom A D then 1 else 0) * (S (u, k) e * S (u, k) e)
  trans ∑ y, dense (A.2, A.2) (f ·.1) (y, y)
  --> ⊢ … = ∑ y, dense (A.2, A.2) (fun x => f x.1) (y, y)
  · refine sum_congr rfl fun y _ => Eq.trans (sum_congr rfl fun x _ => ?_) (dense_mul (A := (A.2, A.2)) (σ := (y, y)) fun u z => if (u, z.1) ∈ dom A D then 1 else 0)
    --> y : Two St;  x✝¹ : y ∈ univ;  x : Two St;  x✝ : x ∈ univ
    --> ⊢ … = (if (en2 A.1 x, (en (A.2, A.2) (y, y)).1) ∈ dom A D then 1 else 0) * (dense (A.1, (A.2, A.2).2) S (x, (y, y).2) * dense (A.1, (A.2, A.2).1) S (x, (y, y).1))
    simp only [en_mk]; /-> ⊢ (if (en2 A.1 x, en2 A.2 y) ∈ dom A D then dense A S (x, y) else 0) ^ 2 = (if (en2 A.1 x, en2 A.2 y) ∈ dom A D then 1 else 0) * (dense (A.1, A.2) S (x, y) * dense (A.1, A.2) S (x, y)) -/ split_ifs <;> simp [sq]
  --> ⊢ ∑ y, dense (A.2, A.2) (fun x => f x.1) (y, y) = ∑ z ∈ dom A D, ∑ e ∈ spins z, (2 * ↑e + 1) * S z e ^ 2
  have o e m h := c2_ortho (p := A.2) (e := e) (m := m) (f · e) h h
  --> o : ∀ (e m : ℕ), m ∈ range (2 * e + 1) → ∑ x, f (en2 A.2 x) e * (c2 A.2 x e m * c2 A.2 x e m) = if e = e then if m = m then ∑ u ∈ ents2 A.2 with Join u e, f u e else 0 else 0
  simp only [dense, c4, mul_sum, sum_inward, en_mk]
  --> ⊢ ∑ x ∈ range 16, ∑ k ∈ range (2 * x + 1), ∑ i, f (en2 A.2 i) x * (c2 A.2 i x k * c2 A.2 i x k) = …
  simp +contextual only [o, if_true]
  --> ⊢ ∑ x ∈ range 16, ∑ x_1 ∈ range (2 * x + 1), ∑ u ∈ ents2 A.2 with Join u x, f u x = …
  simp only [sum_const, card_range, nsmul_eq_mul, f, ← sum_product_right']
  --> ⊢ ∑ x ∈ range 16, ↑(2 * x + 1) * ∑ x_1 ∈ {u ∈ ents2 A.1 | Join u x} ×ˢ {u ∈ ents2 A.2 | Join u x}, (if (x_1.1, x_1.2) ∈ dom A D then 1 else 0) * (S (x_1.1, x_1.2) x * S (x_1.1, x_1.2) x) = …
  simp only [boole_mul, ← sum_filter, mul_sum, ← sq]
  --> ⊢ ∑ x ∈ range 16, ∑ i ∈ … with (i.1, i.2) ∈ dom A D, ↑(2 * x + 1) * S (i.1, i.2) x ^ 2 = …
  push_cast
  --> ⊢ ∑ x ∈ range 16, ∑ x_1 ∈ … with (x_1.1, x_1.2) ∈ dom A D, (2 * ↑x + 1) * S (x_1.1, x_1.2) x ^ 2 = …
  exact sum_comm' fun e z => by simp only [spins, mem_filter, mem_product, mem_dom]; /-> e : ℕ;  z : Two ℕ × Two ℕ  ⊢ e ∈ range 16 ∧ ((z.1 ∈ ents2 A.1 ∧ Join z.1 e) ∧ z.2 ∈ ents2 A.2 ∧ Join z.2 e) ∧ (z.1 ∈ ents2 A.1 ∧ z.2 ∈ ents2 A.2) ∧ D (z.1, z.2) ↔ (e ∈ range 16 ∧ Join z.1 e ∧ Join z.2 e) ∧ (z.1 ∈ ents2 A.1 ∧ z.2 ∈ ents2 A.2) ∧ D z -/ tauto

theorem sum_le_inj {β : Type} {s : Finset α} {t : Finset β} {f : α → ℝ} {g : β → ℝ} (e : α → β) (i : Set.InjOn e s) (h : ∀ a ∈ s, e a ∈ t ∧ f a ≤ g (e a)) (z : ∀ b, 0 ≤ g b := by intro; positivity) :
    ∑ a ∈ s, f a ≤ ∑ b ∈ t, g b :=
  (sum_le_sum (h · · |>.2)).trans ((sum_image i).ge.trans (sum_le_sum_of_subset_of_nonneg (image_subset_iff.2 (h · · |>.1)) fun _ _ _ => z _))

namespace Le
theorem nonneg (h : Le A D T r) : 0 ≤ r := (nrm_le.1 h).1
theorem le (h : Le A D T r) (e : r ≤ s) : Le A D T s := le_trans h e
theorem of {f : Four St → ℝ} (h : nrm f ≤ r) (e : ∀ σ, en A σ ∈ dom A D → |T σ| ≤ |f σ|) : Le A D T r :=
  nrm_le.2 ((nrm_le.1 h).imp_right (le_trans (sum_le_sum fun σ _ => sq_le_sq.2 (by split_ifs with m; /-> m : en A σ ∈ dom A D  ⊢ |T σ| ≤ |f σ| -/ exacts [e σ m, by simp]))))
theorem mono (h : Le A D T r) (e : ∀ σ, en A σ ∈ dom A D → |R σ| ≤ |T σ|) : Le A D R r := of h fun σ m => by rw [if_pos m]; /-> ⊢ |R σ| ≤ |T σ| -/ exact e σ m
theorem neg (h : Le A D T r) : Le A D (-T ·) r := h.mono fun _ _ => (abs_neg _).le
theorem lin (h : Le A D T r) (g : Le A D T' s) (α β : ℝ) (e : ∀ σ, R σ = α * T σ + β * T' σ := by intro; ring) (l : α * r + β * s = t := by ring) (z : 0 ≤ α ∧ 0 ≤ β := by norm_num) : Le A D R t :=
  have k {a r} {x : Four St → ℝ} (z : 0 ≤ a) (h : nrm x ≤ r) : nrm (a • x) ≤ a * r := by grw [nrm_smul, abs_of_nonneg z, h]
  of (l ▸ (nrm_add ..).trans (add_le_add (k z.1 h) (k z.2 g))) fun σ m => by simp only [e, Pi.add_apply, Pi.smul_apply, if_pos m, smul_eq_mul, le_rfl]
theorem add (h : Le A D T r) (g : Le A D T' s) (e : ∀ σ, R σ = T σ + T' σ := by intro; simp -failIfUnchanged only [dense_add, dense_sub] <;> ring) (l : r + s = t := by ring) : Le A D R t :=
  h.lin g 1 1 (by simpa only [one_mul]) (by simpa)
theorem half (h : Le A D T r) : Le A D (T · / 2) (r / 2) := h.lin h (1 / 2) 0
theorem perm (h : Le (perm4 π A) D' T r) (d : ∀ z ∈ dom A D, D' (perm4 π z)) (e : ∀ σ, |R σ| = |T (perm4 π σ)|) : Le A D R r :=
  of ((nrm_comp _ (.ofBijective (perm4 π) perm4_bij)).trans_le h) fun σ l => e σ ▸ (congrArg abs (if_pos (en_perm (π := π) ▸ dom_perm l (d _ l)))).ge
theorem dense (h : Le A D (dense A E) r) (e : ∀ z ∈ dom A D, ∀ e ∈ spins z, |S z e| ≤ E z e) : Le A D (dense A S) r :=
  le_dense.2 ((le_dense.1 h).imp_right (le_trans (sum_le_sum fun z a => sum_le_sum fun j b => by grw [← sq_abs, e z a j b])))
theorem spread (h : Le (perm4 π A) D' (Kag.dense (perm4 π A) S) r) (d : ∀ z ∈ dom A D, D' (perm4 π z) ∧ #(spins z) ≤ m ∧ #(spins (perm4 π z)) ≤ m) :
    Le A D (Kag.dense A fun z _ => ∑ e ∈ spins (perm4 π z), |S (perm4 π z) e|) (6 * m * r) := by
  obtain ⟨a, b⟩ := le_dense.1 h
  --> a : 0 ≤ r;  b : ∑ z ∈ dom (perm4 π A) D', ∑ e ∈ spins z, (2 * ↑e + 1) * S z e ^ 2 ≤ r ^ 2
  refine le_dense.2 ⟨by positivity, ?_⟩
  --> ⊢ ∑ z ∈ dom A D, ∑ e ∈ spins z, (2 * ↑e + 1) * (∑ e ∈ spins (perm4 π z), |S (perm4 π z) e|) ^ 2 ≤ (6 * ↑m * r) ^ 2
  grw [mul_pow, ← b, mul_sum]
  --> ⊢ … ≤ ∑ i ∈ dom (perm4 π A) D', (6 * ↑m) ^ 2 * ∑ e ∈ spins i, (2 * ↑e + 1) * S i e ^ 2
  refine sum_le_inj (perm4 π) perm4_bij.1.injOn fun z l => ⟨dom_perm l (d z l).1, ?_⟩
  --> z : Four ℕ;  l : z ∈ dom A D
  --> ⊢ … ≤ (6 * ↑m) ^ 2 * ∑ e ∈ spins (perm4 π z), (2 * ↑e + 1) * S (perm4 π z) e ^ 2
  rw [← sum_mul]
  --> ⊢ (∑ i ∈ spins z, (2 * ↑i + 1)) * … ≤ …
  grw [sq_sum_le_card_mul_sum_sq, sum_le_card_nsmul (spins z) _ 36 fun e m => by have := spins_lt m; norm_cast; omega, nsmul_eq_mul, (d z l).2.1, (d z l).2.2, ← mul_assoc]
  --> ⊢ ↑m * 36 * ↑m * ∑ i ∈ spins (perm4 π z), |S (perm4 π z) i| ^ 2 ≤ …
  gcongr ?_ * ∑ e ∈ _, ?_ with e
  --> ⊢ ↑m * 36 * ↑m ≤ (6 * ↑m) ^ 2
  exacts [le_of_eq (by ring), (sq_abs _).trans_le (le_mul_of_one_le_left (sq_nonneg _) (by simp))]

theorem mul {f : Two ℕ → Four ℕ → ℕ} {D₀} (a : Le (p, A.2) D T r) (b : Le (p, A.1) D' T' s) (h : ∀ u z, f u z ≤ if (u, z.2) ∈ dom (p, A.2) D ∧ (u, z.1) ∈ dom (p, A.1) D' then m else 0) :
    Le A D₀ (times p A f T T') (m * r * s) := by
  rw [le_squares] at a b ⊢
  --> a : 0 ≤ r ∧ ∑ y, ∑ x, (if en (p, A.2) (x, y) ∈ dom (p, A.2) D then T (x, y) else 0) ^ 2 ≤ r ^ 2
  --> b : 0 ≤ s ∧ ∑ y, ∑ x, (if en (p, A.1) (x, y) ∈ dom (p, A.1) D' then T' (x, y) else 0) ^ 2 ≤ s ^ 2
  --> ⊢ 0 ≤ ↑m * r * s ∧ ∑ y, ∑ x, (if en A (x, y) ∈ dom A D₀ then times p A f T T' (x, y) else 0) ^ 2 ≤ (↑m * r * s) ^ 2
  refine ⟨by have := a.1; have := b.1; positivity, ?_⟩
  --> ⊢ ∑ y, ∑ x, (if en A (x, y) ∈ dom A D₀ then times p A f T T' (x, y) else 0) ^ 2 ≤ (↑m * r * s) ^ 2
  grw [mul_assoc, mul_pow, mul_pow, ← a.2, ← b.2, sum_mul_sum, mul_sum]
  --> ⊢ … ≤ ∑ i, ↑m ^ 2 * ∑ j, (∑ x, (if en (p, A.2) (x, i) ∈ dom (p, A.2) D then T (x, i) else 0) ^ 2) * ∑ x, (if en (p, A.1) (x, j) ∈ dom (p, A.1) D' then T' (x, j) else 0) ^ 2
  refine sum_le_sum fun y _ => le_of_le_of_eq (sum_le_sum fun x _ => ?_) (mul_sum ..).symm
  --> y : Two St;  x✝¹ : y ∈ univ;  x : Two St;  x✝ : x ∈ univ
  --> ⊢ … ≤ ↑m ^ 2 * ((∑ x, (if en (p, A.2) (x, y) ∈ dom (p, A.2) D then T (x, y) else 0) ^ 2) * ∑ x_1, (if en (p, A.1) (x_1, x) ∈ dom (p, A.1) D' then T' (x_1, x) else 0) ^ 2)
  grw [← mul_assoc, mul_sum _ _ (_ ^ 2 : ℝ), ite_pow, ite_le_sup, sup_le_iff]
  --> ⊢ times p A f T T' (x, y) ^ 2 ≤ (∑ i, ↑m ^ 2 * (if en (p, A.2) (i, y) ∈ dom (p, A.2) D then T (i, y) else 0) ^ 2) * … ∧ 0 ^ 2 ≤ (∑ i, ↑m ^ 2 * (if en (p, A.2) (i, y) ∈ dom (p, A.2) D then T (i, y) else 0) ^ 2) * ∑ x_1, (if en (p, A.1) (x_1, x) ∈ dom (p, A.1) D' then T' (x_1, x) else 0) ^ 2
  refine ⟨sum_sq_le_sum_mul_sum_of_sq_le_mul _ (fun _ _ => by positivity) (fun _ _ => sq_nonneg _) fun u _ => ?_, by rw [sq, mul_zero]; /-> ⊢ 0 ≤ (∑ i, ↑m ^ 2 * (if en (p, A.2) (i, y) ∈ dom (p, A.2) D then T (i, y) else 0) ^ 2) * ∑ x_1, (if en (p, A.1) (x_1, x) ∈ dom (p, A.1) D' then T' (x_1, x) else 0) ^ 2 -/ positivity⟩
  --> u : Two St;  x✝ : u ∈ univ
  --> ⊢ (↑(f (en2 p u) (en A (x, y))) * (T (u, (x, y).2) * T' (u, (x, y).1))) ^ 2 ≤ ↑m ^ 2 * (if en (p, A.2) (u, y) ∈ dom (p, A.2) D then T (u, y) else 0) ^ 2 * (if en (p, A.1) (u, x) ∈ dom (p, A.1) D' then T' (u, x) else 0) ^ 2
  grw [mul_pow, h]
  --> ⊢ ↑(if (en2 p u, (en A (x, y)).2) ∈ dom (p, A.2) D ∧ (en2 p u, (en A (x, y)).1) ∈ dom (p, A.1) D' then m else 0) ^ 2 * … ^ 2 ≤ …
  simp only [en_mk, ite_and]
  --> ⊢ ↑(if (en2 p u, en2 A.2 y) ∈ dom (p, A.2) D then if (en2 p u, en2 A.1 x) ∈ dom (p, A.1) D' then m else 0 else 0) ^ 2 * (T (u, y) * T' (u, x)) ^ 2 ≤ ↑m ^ 2 * (if (en2 p u, en2 A.2 y) ∈ dom (p, A.2) D then T (u, y) else 0) ^ 2 * (if (en2 p u, en2 A.1 x) ∈ dom (p, A.1) D' then T' (u, x) else 0) ^ 2
  split_ifs <;> exact le_of_eq (by push_cast; ring)
end Le

def Acts (A : Four ℕ) (D : Four ℕ → Prop) (T : Four St → ℝ) := OpLe (.of fun x y => if en A (x, y) ∈ dom A D then T (x, y) else 0)
theorem Acts.mul {f : Two ℕ → Four ℕ → ℕ} {D₀} (a : Acts (p, A.2) D T r) (b : Le (p, A.1) D' T' s) (h : ∀ u z, f u z = if (u, z.2) ∈ dom (p, A.2) D ∧ (u, z.1) ∈ dom (p, A.1) D' then 1 else 0) :
    Le A D₀ (times p A f T T') (r * s) := by
  rw [le_squares] at b
  --> b : 0 ≤ s ∧ ∑ y, ∑ x, (if en (p, A.1) (x, y) ∈ dom (p, A.1) D' then T' (x, y) else 0) ^ 2 ≤ s ^ 2
  refine .of (nrm_le.2 ⟨mul_nonneg a.1 b.1, ?_⟩) fun _ _ => le_rfl
  --> ⊢ ∑ i, times p A f T T' i ^ 2 ≤ (r * s) ^ 2
  grw [mul_pow, ← b.2, mul_sum, Fintype.sum_prod_type]
  --> ⊢ ∑ x, ∑ y, times p A f T T' (x, y) ^ 2 ≤ ∑ i, r ^ 2 * ∑ x, (if en (p, A.1) (x, i) ∈ dom (p, A.1) D' then T' (x, i) else 0) ^ 2
  refine sum_le_sum fun x _ => ((opLe_iff.1 a).2 _).trans_eq' (sum_congr rfl fun y _ => congrArg (· ^ 2) (sum_congr rfl fun u _ => ?_))
  --> x : Two St;  x✝² : x ∈ univ;  y : Two St;  x✝¹ : y ∈ univ;  u : Two St;  x✝ : u ∈ univ
  --> ⊢ (if en (p, A.1) (u, x) ∈ dom (p, A.1) D' then T' (u, x) else 0) * Matrix.of (fun x y => if en (p, A.2) (x, y) ∈ dom (p, A.2) D then T (x, y) else 0) u y = ↑(f (en2 p u) (en A (x, y))) * (T (u, (x, y).2) * T' (u, (x, y).1))
  simp only [h, Matrix.of_apply, en_mk, ite_and]
  --> ⊢ ((if (en2 p u, en2 A.1 x) ∈ dom (p, A.1) D' then T' (u, x) else 0) * if (en2 p u, en2 A.2 y) ∈ dom (p, A.2) D then T (u, y) else 0) = ↑(if (en2 p u, en2 A.2 y) ∈ dom (p, A.2) D then if (en2 p u, en2 A.1 x) ∈ dom (p, A.1) D' then 1 else 0 else 0) * (T (u, y) * T' (u, x))
  split_ifs <;> simp [mul_comm]

theorem ent_unit (h : ent 0 y ∈ ents 0) : spin (ent 0 y) = 0 ∧ y.mag = 0 := by
  have := (ent_spec h).2
  --> this : y.mag ≤ 2 * spin (ent 0 y)
  simp_all [ents_zero, spin]
theorem sum_unit : ∑ y, lit 0 y * lit 0 y = 1 := by simpa [lit, ents_zero, spin, ← ite_and] using sum_on (a := 0) 1
theorem dense_three {f : ℕ → ℕ → ℕ → ℝ} : dense (p, b, 0) (fun z _ => f z.1.1 z.1.2 z.2.1) = fun σ => three p b f σ.1 σ.2.1 * lit 0 σ.2.2 := funext fun σ => by
  --> ⊢ dense (p, b, 0) (fun z x => f z.1.1 z.1.2 z.2.1) σ = three p b f σ.1 σ.2.1 * lit 0 σ.2.2
  by_cases h : ent b σ.2.1 ∈ ents b ∧ ent 0 σ.2.2 ∈ ents 0
  --> h : ent b σ.2.1 ∈ ents b ∧ ent 0 σ.2.2 ∈ ents 0
  · have k e m : c2 (b, 0) σ.2 e m = if spin (ent b σ.2.1) = e then if σ.2.1.mag = m then 1 else 0 else 0 := by
      simp only [c2, lit, h, ent_unit h.2, if_true, one_mul]
      --> ⊢ cg (spin (ent b σ.2.1)) 0 e σ.2.1.mag 0 m = …
      exact (ite_eq_iff'.2 ⟨(· ▸ (cg_unit (ent_spec h.1).2).symm), fun _ => (cg_zero (by omega)).symm⟩).symm
    simp [dense, c4, k, three, c3, lit, h, (ent_spec h.1).2, (spin_lt _).trans, en, en2]
  --> h : ¬(ent b σ.2.1 ∈ ents b ∧ ent 0 σ.2.2 ∈ ents 0)
  · rcases not_and_or.1 h with h | h <;> simp [dense, c4, three, c3, c2, lit, h]

theorem three_ne {f} (h : three p b f x y ≠ 0) : f (ent p.1 x.1) (ent p.2 x.2) (ent b y) ≠ 0 ∧ ent b y ∈ ents b ∧ en2 p x ∈ ents2 p ∧ Join (en2 p x) (spin (ent b y)) :=
  (mul_ne_zero_iff.1 h).imp_right fun h => (on_ne h).imp_right c2_ne
theorem three_congr {f g : ℕ → ℕ → ℕ → ℝ} (h : ∀ w ∈ ents b, ∀ u ∈ ents2 p, Join u (spin w) → f u.1 u.2 w = g u.1 u.2 w) : three p b f = three p b g :=
  funext₂ fun _ _ => mul_eq_mul_right_iff.2 (or_iff_not_imp_right.2 fun n => (c2_ne (on_ne n).2).elim (h _ (on_ne n).1 _))

def twig (p : Two ℕ) := (leaf (ash p.1)).node (leaf (ash p.2))
def index (p : Two ℕ) (b u v w : ℕ) : ℕ := (leaf (ash p.1)).pos (leaf (ash p.2)) (spin w) (mult p.1 u, mult p.2 v) + (twig p).mu (spin w) * (mult b w).2

theorem atom_three {d τ} (x : p.1 < 2 * ndat) (y : p.2 < 2 * ndat) (z : b < 2 * ndat) :
    (twig p).atom (leaf (ash b)) d τ = three p b (fun u v w => d (spin w) (index p b u v w)) (τ 0, τ 1) (τ 2) := by
  let f w m u i v j := d (spin w) (index p b u v w) * cg (spin u) (spin v) (spin w) i j m
  let g w m u i := lit p.2 (τ 1) * f w m u i (ent p.2 (τ 1)) (τ 1).mag
  refine Eq.trans ?_ ((on_eq b (τ 2) fun w m => lit p.1 (τ 0) * g w m (ent p.1 (τ 0)) (τ 0).mag).symm.trans (by simp only [three, c3, c2, f, g]; ring))
  --> ⊢ (twig p).atom (leaf (ash b)) d τ = ∑ u ∈ ents b, ∑ m ∈ range (2 * spin u + 1), (if (τ 2).ix = ixOf b u m then 1 else 0) * (lit p.1 (τ 0) * g u m (ent p.1 (τ 0)) (τ 0).mag)
  rw [twig, Space.node_atom, sum_mult z]
  refine sum_congr rfl fun w _ => sum_lt fun m _ => ?_
  --> w : ℕ;  x✝¹ : w ∈ ents b;  m : ℕ;  x✝ : m < 2 * (mult b w).1 + 1  ⊢ (long)
  rw [on_eq _ _ (g w m), mul_sum, sum_mult x]
  refine sum_congr rfl fun u _ => ?_
  --> u : ℕ;  x✝ : u ∈ ents p.1  ⊢ (long)
  simp only [g, on_eq _ _ (f w m u _), sum_mult y, Space.fuse, mul_sum]
  refine sum_comm.trans (sum_lt fun i _ => sum_congr rfl fun v _ => sum_lt fun j _ => ?_)
  --> i : ℕ;  x✝² : i < 2 * (mult p.1 u).1 + 1;  v : ℕ;  x✝¹ : v ∈ ents p.2;  j : ℕ
  --> x✝ : j < 2 * (mult p.2 v).1 + 1  ⊢ (long)
  simp only [f, index, twig, show ∀ a u m σ, (leaf (ash a)).emb (mult a u).1 (mult a u).2 m σ = if (σ 0).ix = ixOf a u m then 1 else 0 from fun _ _ _ _ => rfl,
    show shift (leaf _).n τ 0 = τ 1 ∧ shift ((leaf (ash p.1)).n + (leaf (ash p.2)).n) τ 0 = τ 2 from ⟨Eq.refl (shift (leaf (ash p.1)).n τ 0), rfl⟩]
  simp only [mult]
  ring

end
end Kag

end

section -- K.Source


/-! A source gives half of a ball, a node or the result of a product, with its legs permuted. -/
namespace Numerics.Job
open Finset Kag
noncomputable section
variable [Checked] {Z : Job} {a b c d e g k l m n o s t w G H : ℕ} {A z : Four ℕ} {u p : Two ℕ} {D D' : Four ℕ → Prop} {S : Comp} {T T' : Four St → ℝ} {r r' x x' y : ℝ}

def chg (u : Two ℕ) := charge u.1 u.2
def pack (u : Two ℕ) : ℕ := u.1 + WORD * u.2
def sector (G H : ℕ) (z : Four ℕ) : ℕ := max (chg z.2 H) (chg z.1 G)
def slot (Z : Job) (w : ℕ) (u : Two ℕ) (e : ℕ) : ℕ := lo (Z.sp (lrow w (rank u.1))) + lne w * rank u.2 + e
def read (Z : Job) (o a b s : ℕ) (z : Four ℕ) (e k : ℕ) : ℕ :=
  if o = 0 then Z.M (Z.raddr (Z.slot a z.1 e) (place b (rank z.2.1) (sector (lG a) (lG b) z) e) (wpos (lG b) z.2.2 + k * s))
  else if o = 1 then Z.held a b (k * s) z.1.1 z.1.2 z.2.1 else half a b z.1.1 z.1.2 z.2.1 k
def src (Z : Job) (w o a b s : ℕ) : Comp := fun z e => num w (Z.read o a b s z e)

theorem pack_spec (h : u ∈ ents2 p) : lo (pack u) = u.1 ∧ hi (pack u) = u.2 := lo_pair (of_mem (mem_ents2.1 h).1).2.2.small
theorem wv_flip (h : a < 2 ^ 61) : wv (flip n a) k = (-1) ^ n * wv a k := by
  rw [wv_eq, Val.word.flip.succ.get (by unfold flip csub; split_ifs <;> omega), wv_eq a k, mul_left_comm]
theorem half_lt : half d c a b w k < 2 ^ 61 := by simp only [half]; split_ifs; /-> h✝ : rank b ≤ rank a ∧ rank b < nN (lo c + rank a) ∧ charge a b (hi c) = charge w 0 (hi c) ∧ (k = 0 ∨ k < dn d)  ⊢ clip (nword d (lo c + rank a) (rank b) (wpos (hi c) w) k) < 2 ^ 61 -/ exacts [clip_lt, by simp]
theorem spins_card (z : Four ℕ) (i : Fin 4) : #(spins z) ≤ 2 * spin (legs z i) + 1 := by
  have k a b (h : ∀ e, Join z.1 e ∧ Join z.2 e → spin b - spin a ≤ e ∧ e ≤ spin b + spin a) : #(spins z) ≤ 2 * spin a + 1 :=
    (card_le_card fun e m => mem_Icc.2 (h e (mem_spins.1 m))).trans (by rw [Nat.card_Icc]; /-> a b : ℕ;  h : ∀ (e : ℕ), Join z.1 e ∧ Join z.2 e → spin b - spin a ≤ e ∧ e ≤ spin b + spin a  ⊢ spin b + spin a + 1 - (spin b - spin a) ≤ 2 * spin a + 1 -/ omega)
  fin_cases i <;> [apply k z.1.1 z.1.2; apply k z.1.2 z.1.1; apply k z.2.1 z.2.2; apply k z.2.2 z.2.1] <;> omega

theorem spins_perm {π} (h : (spins z).Nonempty) : (spins (perm4 π z)).Nonempty := by
  have k z : (spins z).Nonempty ↔ ∀ i, 2 * spin (legs z i) ≤ ∑ i, spin (legs z i) := by
    simp only [Finset.Nonempty, mem_spins, Join, Tri, Fin.forall_fin_succ, Fin.sum_univ_succ, Fin.sum_univ_zero, legs_eq, Matrix.cons_val_zero, Matrix.cons_val_succ, IsEmpty.forall_iff, and_true]
    generalize spin z.1.1 = a, spin z.1.2 = b, spin z.2.1 = c, spin z.2.2 = d
    --> a b c d : ℕ
    --> ⊢ (∃ x, (a ≤ b + x ∧ b ≤ x + a ∧ x ≤ a + b) ∧ c ≤ d + x ∧ d ≤ x + c ∧ x ≤ c + d) ↔ 2 * a ≤ a + (b + (c + (d + 0))) ∧ 2 * b ≤ a + (b + (c + (d + 0))) ∧ 2 * c ≤ a + (b + (c + (d + 0))) ∧ 2 * d ≤ a + (b + (c + (d + 0)))
    exact ⟨fun ⟨_, _⟩ => by omega, fun _ => ⟨min (a + b) (c + d), by omega⟩⟩
  rw [k, legs_perm]
  --> ⊢ ∀ (i : Fin 4), 2 * spin ((legs z ∘ ⇑π) i) ≤ ∑ i, spin ((legs z ∘ ⇑π) i)
  exact fun i => ((k z).1 h _).trans (Equiv.sum_comp π (spin <| legs z ·)).ge

attribute [local irreducible] net mac1 half load floop cell M flip lo hi rank by0 by1 by2 by3 hidx
theorem read_multi (hw : 0 < w ∧ w ≤ 8) (one : o ≠ 0 → by1 H = 1) (cf : ∀ i < by1 H, Words w fun k => cnat (c + k * ncf + i)) :
    Multi 97 w (fun (p : Z.Cap) k => if o = 0 then Z.fresult p t a b z.1.1 z.1.2 z.2.1 z.2.2 H c k else if o = 1 then Z.fball p t (Z.cell a b z.1.1 z.1.2 z.2.1) c k
      else if k = 0 then mac1 (cnat c) (half a b z.1.1 z.1.2 z.2.1 0) 0 else fnode a b z.1.1 z.1.2 z.2.1 c k)
      (∑ i ∈ range (by1 H), (num w fun k => cnat (c + k * ncf + i)) * Z.src w o a b (Z.td (4 * t + 3)) z (by0 H + i)) (by1 H * tick w) := by
  have d F h := deep_sound (l := 95) (P := Z.Cap) (e := by1 H) (f := F) hw h rfl (X := fun k j => ∑ i ∈ range (by1 H), wv (cnat (c + k * ncf + i)) 0 * wv (Z.read o a b (Z.td (4 * t + 3)) z (by0 H + i) j) 0)
  --> d : ∀ (F : ℕ → ℕ → Z.Cap → ℕ → ℕ), (∀ i < w, ∀ j < w, Calc 95 1 (F i j) (∑ i_1 ∈ range (by1 H), wv (cnat (c + i * ncf + i_1)) 0 * wv (Z.read o a b (Z.td (4 * t + 3)) z (by0 H + i_1) j) 0) (by1 H)) → Multi (95 + 2) w (fun p => deep fun x1 x2 => F x1 x2 p) (series w fun x => series w fun j => ∑ i ∈ range (by1 H), wv (cnat (c + x * ncf + i)) 0 * wv (Z.read o a b (Z.td (4 * t + 3)) z (by0 H + i) j) 0) (↑(by1 H) * tick w)
  simp only [series_sum, series_mul, mul_series, ← num_eq, ← src.eq_1] at d
  --> d : ∀ (F : ℕ → ℕ → Z.Cap → ℕ → ℕ), … → Multi (95 + 2) w … (∑ x ∈ range (by1 H), (num w fun k => cnat (c + k * ncf + x)) * Z.src w o a b (Z.td (4 * t + 3)) z (by0 H + x)) (↑(by1 H) * tick w)
  split_ifs with o0 o1 <;> simp only [read, *, ↓reduceIte, one_ne_zero, ne_eq, not_false_eq_true, sum_range_one, add_zero, Nat.lt_one_iff, forall_eq, slot, place, held, ← M.eq_1, ← add_assoc] at d cf ⊢
  --> o0 : o = 0
  --> ⊢ Multi 97 w (fun p k => …) (∑ x ∈ range (by1 H), (num w fun k => cnat (c + k * ncf + x)) * Z.src w 0 a b (Z.td (4 * t + 3)) z (by0 H + x)) (↑(by1 H) * tick w)
  map_tacs [refine (d _ fun k l _ _ => frun_calc (cf · · k l)).congr fun p k => ?_; refine (d _ fun k l _ _ => load_calc (cf k l)).congr fun p k => ?_;
    refine (d _ fun k l _ _ => .mac1 ⟨(cf k l).trans (by simp), half_lt.trans (by simp)⟩).congr fun p k => ?_]
  --> p : Z.Cap;  k : ℕ
  --> ⊢ … = deep (fun x1 x2 => Z.frun (↑p) (lo (Z.sp (lrow a (rank z.1.1))) + lne a * rank z.1.2 + by0 H) (lrow b (rank z.2.1) + lne b * sector (lG a) (lG b) z + by0 H) (c + x1 * ncf) (wpos (lG b) z.2.2 + x2 * Z.td (4 * t + 3)) (by1 H)) k
  all_goals simp only [fresult, fdeep, fball, bdeep, fnode_eq, deep, place, sector, chg]; exact ite_eq_right_iff.2 fun h => by simp [h, -zero_mul, Nat.zero_mul, net_zero, frun, fshort0, fshort]

theorem From.multi {π : Equiv.Perm (Fin 4)} (h : Z.From t n s c o a b) (hq : ∀ i : Fin 4, pd (by3 (Z.td (4 * Z.own t))) i = π i) (hw : 0 < w ∧ w ≤ 8) (hs : s < 2) (m : z ∈ dom A D) (he : e ∈ spins z)
    {v} (hv : perm4 π (twist s z) = v) (thin : o ≠ 0 → v.2.2 = 0) (hS : Z.src w o a b (Z.td (4 * Z.own t + 3)) = S) :
    Multi 98 w (fun p : Z.Cap => Z.source p (Z.own t) (pack z.1) (pack z.2) (e + 16 * g)) ((-1) ^ (s * (spin z.1.1 + spin z.1.2 + e + g)) * (recoupled (by3 (Z.td (4 * Z.own t))) π S (twist s z) e / 2))
      (#(spins v) * tick w + ulp (w - 1) * ∑ e ∈ spins v, |S v e|) := by
  obtain ⟨small, -, kind, code, sw, ⟨q0, q1, rfl⟩, ha, hb⟩ := h
  --> small : Z.own t < 134217728;  kind : by0 (Z.td (4 * Z.own t)) = o;  sw : by2 (Z.td (4 * Z.own t)) = s
  --> ha : Z.td (4 * Z.own t + 1) = a;  hb : Z.td (4 * Z.own t + 2) = b;  q0 : 24 ≤ by3 (Z.td (4 * Z.own t))
  --> q1 : by3 (Z.td (4 * Z.own t)) < npi
  --> code : by1 (Z.td (4 * Z.own t)) = pcode (by3 (Z.td (4 * Z.own t)))
  have ⟨m1, m2⟩ := (mem_dom.1 m).1
  --> m1 : z.1 ∈ ents2 A.1;  m2 : z.2 ∈ ents2 A.2
  have m3 : (twist s z).1 ∈ ents2 (twist s A).1 := by unfold twist; split_ifs; /-> h✝ : s = 0  ⊢ (z.1, z.2).1 ∈ ents2 (A.1, A.2).1 -/ exacts [m1, mem_ents2.2 (mem_ents2.1 m1).symm]
  have sp : (if s = 0 then pack z.1 else z.1.2 + WORD * z.1.1) = pack (twist s z).1 := (apply_ite pack _ _ (z.1.2, z.1.1)).symm
  have pk k : pick (pack (twist s z).1) (pack z.2) (k % 4) = leg (twist s z) (k % 4) := by
    have := Nat.mod_lt k four_pos
    --> this : k % 4 < 4
    interval_cases k % 4 <;> simp [pick, leg, pack_spec m2, pack_spec m3] <;> rfl
  have fl n x : (if s = 0 then x else flip n x) = flip (s * n) x := by interval_cases s <;> simp [flip]
  have ar : lo (Z.own t) = Z.own t ∧ (e + 16 * g) % 16 = e ∧ (e + 16 * g) / 16 = g := by have := spins_lt he; unfold lo; /-> this : e < 16  ⊢ Z.own t % 4294967296 = Z.own t ∧ (e + 16 * g) % 16 = e ∧ (e + 16 * g) / 16 = g -/ omega
  have ne : 0 < #(spins v) := hv ▸ twist_eq s z ▸ (spins_perm ⟨e, he⟩).card_pos
  have mv := (move_eq hq _).trans hv
  --> mv : move (pcode (by3 (Z.td (4 * Z.own t)))) (twist s z) = v
  simp only [move, Prod.ext_iff] at mv
  --> mv : (leg (twist s z) (pcode (by3 (Z.td (4 * Z.own t))) / 1 % 4) = v.1.1 ∧ leg (twist s z) (pcode (by3 (Z.td (4 * Z.own t))) / 4 % 4) = v.1.2) ∧ leg (twist s z) (pcode (by3 (Z.td (4 * Z.own t))) / 16 % 4) = v.2.1 ∧ leg (twist s z) (pcode (by3 (Z.td (4 * Z.own t))) / 64 % 4) = v.2.2
  unfold source
  simp only [ar, Nat.reduceSubDiff, kind, code, sw, ha, hb, pack_spec m1, pack_spec m2, pack_spec m3, sp, pk, fl, mv, recoupled, hv]
  refine .flip ?_
  generalize by3 _ = q at *
  --> q : ℕ;  hq : ∀ (i : Fin 4), pd q ↑i = ↑(π i);  q0 : 24 ≤ q;  q1 : q < npi
  --> code : by1 (Z.td (4 * Z.own t)) = pcode q
  --> mv : (leg (twist s z) (pcode q / 1 % 4) = v.1.1 ∧ leg (twist s z) (pcode q / 4 % 4) = v.1.2) ∧ leg (twist s z) (pcode q / 16 % 4) = v.2.1 ∧ leg (twist s z) (pcode q / 64 % 4) = v.2.2
  --> ⊢ (long)
  let p i := (spin (legs (twist s z) i), 0)
  have j : Joins p e := ⟨by show Join (ite ..) e; split_ifs; exacts [(mem_spins.1 he).1, (mem_spins.1 he).1.swap], (mem_spins.1 he).2⟩
  have lt i : (p i).1 < 16 := (spin_lt _).trans (by simp)
  clear mv ar fl pk sp m1 m2 m3 small kind code sw ha hb
  generalize hn : hidx .. = n
  --> hn : hidx q (spin (twist s z).1.1) (spin (twist s z).1.2) (spin z.2.1) (spin z.2.2) = n  ⊢ (long)
  by_cases z0 : chd n = 0
  --> z0 : chd n = 0  ⊢ (long)
  · refine ⟨Pi.single 0 ?x, le_of_eq_of_le (abs_eq_zero.2 (sub_eq_zero.2 ?e)) (by have := @tick_nonneg w; have := @ulp_pos (w - 1); positivity), fun _ _ _ h => by simp only [if_pos z0] at h; /-> x✝² : Z.Cap;  x✝ : x✝¹ < w  ⊢ (long) -/ omega⟩
    --> ⊢ ℝ
    case e => rw [series, sum_eq_single_of_mem 0 (mem_range.2 hw.1) (by simp +contextual), pow_zero, one_mul, Pi.single_eq_same]
  --> z0 : ¬chd n = 0  ⊢ (long)
  have ok := hidx_spec ⟨lt 0, lt 1, lt 2, lt 3⟩ hn
  --> ok : n / 65536 = q ∧ n % 16 = (p 0).1 ∧ n / 16 % 16 = (p 1).1 ∧ n / 256 % 16 = (p 2).1 ∧ n / 4096 % 16 = (p 3).1
  --> ⊢ (long)
  obtain ⟨iv, cf⟩ := head_spec (p := p) (by simpa only [ok] using facts.heads n (by omega) z0) hn lt hq j hw
  --> iv : ∀ (e : ℕ), Joins (p ∘ ⇑π) e ↔ e ∈ Ico (by0 (chd n)) (by0 (chd n) + by1 (chd n))
  --> cf : ∀ t < by1 (chd n), (Words w fun k => cnat (lo (chd n) + e * by1 (chd n) + k * ncf + t)) ∧ |(num w fun k => cnat (lo (chd n) + e * by1 (chd n) + k * ncf + t)) - coef q (p 0).1 (p 1).1 (p 2).1 (p 3).1 e (by0 (chd n) + t) / ↑(if q < 24 then 1 else 2)| ≤ ulp (w - 1)
  --> ⊢ (long)
  simp only [z0, if_false, zero_add, q0.not_gt] at cf ⊢
  --> cf : ∀ t < by1 (chd n), … ∧ |… - … / ↑2| ≤ ulp (w - 1)  ⊢ (long)
  clear ok
  generalize chd n = H at *
  --> H : ℕ;  z0 : ¬H = 0;  iv : ∀ (e : ℕ), Joins (p ∘ ⇑π) e ↔ e ∈ Ico (by0 H) (by0 H + by1 H)
  --> cf : ∀ t < by1 H, (Words w fun k => cnat (lo H + e * by1 H + k * ncf + t)) ∧ |(num w fun k => cnat (lo H + e * by1 H + k * ncf + t)) - coef q (p 0).1 (p 1).1 (p 2).1 (p 3).1 e (by0 H + t) / ↑2| ≤ ulp (w - 1)
  --> ⊢ (long)
  have sv : spins v = Ico (by0 H) (by0 H + by1 H) := ext fun e => hv ▸ mem_spins.trans (iv e)
  have one h : #(spins v) = 1 := le_antisymm ((spins_card v 3).trans_eq (congrArg (2 * spin · + 1) (thin h))) ne
  simp only [sv, Nat.card_Ico, sum_Ico_eq_sum_range, Nat.add_sub_cancel_left, sum_div, mul_sum] at one ⊢
  --> one : o ≠ 0 → by1 H = 1  ⊢ (long)
  generalize lo H + e * by1 H = c at *
  --> cf : ∀ t < by1 H, (Words w fun k => cnat (c + k * ncf + t)) ∧ |(num w fun k => cnat (c + k * ncf + t)) - …| ≤ ulp (w - 1)
  --> ⊢ (long)
  refine .near (x := ∑ i ∈ range (by1 H), (num w fun k => cnat (c + k * ncf + i)) * S v (by0 H + i)) ?_ ?_
  swap
  --> ⊢ |∑ i ∈ range (by1 H), (num w fun k => cnat (c + k * ncf + i)) * S v (by0 H + i) - ∑ i ∈ range (by1 H), coef q (spin (twist s z).1.1) (spin (twist s z).1.2) (spin (twist s z).2.1) (spin (twist s z).2.2) e (by0 H + i) * S v (by0 H + i) / 2| ≤ ∑ i ∈ range (by1 H), ulp (w - 1) * |S v (by0 H + i)|
  · rw [← sum_sub_distrib]
    --> ⊢ |∑ x ∈ range (by1 H), ((num w fun k => cnat (c + k * ncf + x)) * S v (by0 H + x) - coef q (spin (twist s z).1.1) (spin (twist s z).1.2) (spin (twist s z).2.1) (spin (twist s z).2.2) e (by0 H + x) * S v (by0 H + x) / 2)| ≤ …
    exact norm_sum_le_of_le (E := ℝ) _ fun i l => by grw [mul_div_right_comm, ← sub_mul, Real.norm_eq_abs, abs_mul, ← (cf i (mem_range.1 l)).2]; /-> i : ℕ;  l : i ∈ range (by1 H)  ⊢ |(num w fun k => cnat (c + k * ncf + i)) - coef q (spin (twist s z).1.1) (spin (twist s z).1.2) (spin (twist s z).2.1) (spin (twist s z).2.2) e (by0 H + i) / 2| * |S v (by0 H + i)| ≤ |(num w fun k => cnat (c + k * ncf + i)) - coef q (p 0).1 (p 1).1 (p 2).1 (p 3).1 e (by0 H + i) / ↑2| * |S v (by0 H + i)| -/ rfl
  --> ⊢ Multi 97 w (fun p k => if o = 0 then Z.fresult (↑p) (Z.own t) a b v.1.1 v.1.2 v.2.1 v.2.2 H c k else if o = 1 then Z.fball (↑p) (Z.own t) (Z.cell a b v.1.1 v.1.2 v.2.1) c k else if k = 0 then mac1 (cnat c) (half a b v.1.1 v.1.2 v.2.1 0) 0 else fnode a b v.1.1 v.1.2 v.2.1 c k) (∑ i ∈ range (by1 H), (num w fun k => cnat (c + k * ncf + i)) * S v (by0 H + i)) (↑(by1 H) * tick w)
  subst hS
  --> ⊢ Multi 97 w … (∑ i ∈ range (by1 H), … * Z.src w o a b (Z.td (4 * Z.own t + 3)) v (by0 H + i)) (↑(by1 H) * tick w)
  exact read_multi hw one (cf · · |>.1)

structure Near (A : Four ℕ) (D : Four ℕ → Prop) (S : Comp) (T : Four St → ℝ) (r x : ℝ) : Prop where
  err : Le A D (fun σ => dense A S σ - T σ) r
  norm : Le A D (dense A S) x
theorem Near.congr (h : Near A D S T r x) (e : ∀ σ, en A σ ∈ dom A D → T σ = T' σ) : Near A D S T' r x := ⟨h.err.mono fun σ m => by rw [e σ m], h.norm⟩

def terms (d : ℕ) : Comp := fun z _ => (if d = 1 then 1 else 2 * spin z.2.1 + 1 : ℕ)
/-- `f` adds the halves of `m` sources, whose errors and norms add up to `r` and `x`. -/
structure Feeds (Z : Job) (l w : ℕ) (f : ℕ → ℕ → ℕ → ℕ → ℕ → ℕ) (g : Four ℕ → ℕ) (A : Four ℕ) (D : Four ℕ → Prop) (T : Four St → ℝ) (m d : ℕ) (r x : ℝ) : Prop where
  get y : Le A D (dense A (terms d)) y → ∃ S E, Near A D S T (r / 2) (x / 2) ∧ Le A D (dense A E) (m * tick w * y + 6 * d * ulp (w - 1) * x) ∧
    ∀ z ∈ dom A D, ∀ e ∈ spins z, Multi l w (fun p : Z.Cap => f p (pack z.1) (pack z.2) (e + 16 * g z)) (S z e) (E z e)
  norm : Le A D T ((x + r) / 2)

variable {g : Four ℕ → ℕ}

theorem From.feeds (h : Z.From t n s c o a b) (hw : 0 < w ∧ w ≤ 8) (st : Z.td (4 * Z.own t + 3) = k) (near : Near (move c (twist s A)) D' (Z.src w o a b k) T r x) (hd : ∀ z ∈ dom A D, D' (move c (twist s z)))
    (side : s < 2 ∧ (o ≠ 0 → (move c (twist s A)).2.2 = 0) ∧ (d = 15 ∨ d = 1 ∧ ∃ i, legs A i = 0)) :
    Z.Feeds 98 w (Z.source · (Z.own t)) g A D (fun σ => (-1) ^ (s * g (en A σ)) * (T (move c (twist s σ)) / 2)) 1 d r x := by
  obtain ⟨π, hq⟩ := pcode_perm h.hq.2.1
  --> π : Equiv.Perm (Fin 4);  hq : ∀ (i : Fin 4), pd (by3 (Z.td (4 * Z.own t))) ↑i = ↑(π i)
  have mv {α} (z : Four α) : move c z = perm4 π z := h.hq.2.2 ▸ move_eq hq z
  simp only [mv, twist_eq] at near hd side
  --> near : Near (perm4 (Equiv.trans π (if s = 0 then 1 else Equiv.swap 0 1)) A) D' (Z.src w o a b k) T r x
  --> hd : ∀ z ∈ dom A D, D' (perm4 (Equiv.trans π (if s = 0 then 1 else Equiv.swap 0 1)) z)
  --> side : s < 2 ∧ (o ≠ 0 → (perm4 (Equiv.trans π (if s = 0 then 1 else Equiv.swap 0 1)) A).2.2 = 0) ∧ …
  have un {A z D} (m : z ∈ dom A D) i (e : legs A i = 0) : legs z i = 0 := by simpa [e, ents_zero] using (dom_legs.1 m).1 i
  have cd {A z D} (m : z ∈ dom A D) : (d = 15 ∨ d = 1 ∧ ∃ i, legs A i = 0) → #(spins z) ≤ d := by
    rintro (rfl | ⟨rfl, i, e⟩)
    --> side : s < 2 ∧ … ∧ (15 = 15 ∨ 15 = 1 ∧ ∃ i, legs A✝ i = 0)  ⊢ #(spins z) ≤ 15
    exacts [(spins_card z 0).trans (by have := spin_lt (legs z 0); omega), (spins_card z i).trans (by rw [un m i e]; /-> side : s < 2 ∧ … ∧ (1 = 15 ∨ 1 = 1 ∧ ∃ i, legs A✝ i = 0);  i : Fin 4;  e : legs A i = 0  ⊢ 2 * spin 0 + 1 ≤ 1 -/ rfl)]
  have cd' z m := cd (dom_perm m (hd z m)) (by rw [legs_perm]; /-> z : Four ℕ;  m : z ∈ dom A D  ⊢ d = 15 ∨ d = 1 ∧ ∃ i, (legs A ∘ ⇑(Equiv.trans π (if s = 0 then 1 else Equiv.swap 0 1))) i = 0 -/ exact side.2.2.imp_right (.imp_right (Equiv.surjective _).exists.1))
  --> cd' : ∀ z ∈ dom A D, #(spins (perm4 (Equiv.trans π (if s = 0 then 1 else Equiv.swap 0 1)) z)) ≤ d
  have sp := near.norm.spread (m := d) fun z m => ⟨hd z m, cd m side.2.2, cd' z m⟩
  --> sp : Le A D (dense A fun z x => ∑ e ∈ spins (perm4 (Equiv.trans π (if s = 0 then 1 else Equiv.swap 0 1)) z), |Z.src w o a b k (perm4 (Equiv.trans π (if s = 0 then 1 else Equiv.swap 0 1)) z) e|) (6 * ↑d * x)
  generalize hS : Z.src w o a b _ = S at near sp
  --> S : Comp;  hS : Z.src w o a b k = S
  --> near : Near (perm4 (Equiv.trans π (if s = 0 then 1 else Equiv.swap 0 1)) A) D' S T r x
  --> sp : Le A D (dense A fun z x => ∑ e ∈ …, |S … e|) (6 * ↑d * x)
  have sg (n : ℕ) (x : ℝ) : |(-1) ^ n * x| = |x| := by simp
  refine Feeds.mk (norm := (near.norm.lin near.err.neg (1 / 2) (1 / 2) (R := (T · / 2))).perm hd fun σ => by rw [sg, mv, twist_eq]) fun y hy => ⟨_, fun z e => tick w * terms d z e + ulp (w - 1) * ∑ e ∈ spins (perm4 π (twist s z)), |S (perm4 π (twist s z)) e|, ?_,
    hy.lin sp (tick w) (ulp (w - 1)) (by simp only [dense_add, dense_smul, twist_eq, implies_true]) (z := ⟨tick_nonneg, ulp_pos.le⟩),
    fun z m e l => (h.multi hq hw side.1 m l rfl (fun o => twist_eq s z ▸ un (dom_perm m (hd z m)) 3 (side.2.1 o)) (st ▸ hS)).imp fun _ => .imp_left (·.trans ?_)⟩
  --> y : ℝ;  hy : Le A D (dense A (terms d)) y
  --> ⊢ Near A D (fun z e => (-1) ^ (s * (spin z.1.1 + spin z.1.2 + e + g z)) * (recoupled (by3 (Z.td (4 * Z.own t))) π S (twist s z) e / 2)) … (r / 2) (x / 2)
  · have k σ : dense A (fun z e => (-1) ^ (s * (spin z.1.1 + spin z.1.2 + e + g z)) * (recoupled (by3 (Z.td (4 * Z.own t))) π S (twist s z) e / 2)) σ = _ := dense_swap (S := (recoupled _ π S · · / 2)) side.1 g
    --> st : Z.td (4 * Z.own t + 3) = k✝;  hS : Z.src w o a b k✝ = S
    --> k : ∀ (σ : Four St), dense A (fun z e => (-1) ^ (s * (spin z.1.1 + spin z.1.2 + e + g z)) * (recoupled (by3 (Z.td (4 * Z.own t))) π S (twist s z) e / 2)) σ = (-1) ^ (s * g (en A σ)) * dense (twist s A) (fun x1 x2 => recoupled (by3 (Z.td (4 * Z.own t))) π S x1 x2 / 2) (twist s σ)
    conv at k => enter [σ, 2, 2]; simp only [div_eq_inv_mul, dense_smul, dense_perm hq]
    --> k : ∀ (σ : Four St), … = (-1) ^ (s * g (en A σ)) * (2⁻¹ * dense (perm4 π (twist s A)) S (perm4 π (twist s σ)))
    exact ⟨near.err.half.perm hd fun σ => by simp only [k, ← mul_sub, mv, twist_eq, sg, inv_mul_eq_div, sub_div],
      near.norm.half.perm hd fun σ => by simp only [k, twist_eq, sg, inv_mul_eq_div]⟩
  --> y : ℝ;  hy : Le A D (dense A (terms d)) y;  z : Four ℕ;  m : z ∈ dom A D;  e : ℕ;  l : e ∈ spins z
  --> x✝¹ : ℕ → ℝ
  --> x✝ : |series w x✝¹ - (-1) ^ (s * (spin z.1.1 + spin z.1.2 + e + g z)) * (recoupled (by3 (Z.td (4 * Z.own t))) π S (twist s z) e / 2)| ≤ ↑(#(spins (perm4 π (twist s z)))) * tick w + ulp (w - 1) * ∑ e ∈ spins (perm4 π (twist s z)), |S (perm4 π (twist s z)) e|
  --> ⊢ ↑(#(spins (perm4 π (twist s z)))) * tick w + ulp (w - 1) * ∑ e ∈ spins (perm4 π (twist s z)), |S (perm4 π (twist s z)) e| ≤ (fun z e => tick w * terms d z e + ulp (w - 1) * ∑ e ∈ spins (perm4 π (twist s z)), |S (perm4 π (twist s z)) e|) z e
  rw [mul_comm]
  --> ⊢ tick w * ↑(#(spins (perm4 π (twist s z)))) + … ≤ …
  refine add_le_add (mul_le_mul_of_nonneg_left (Nat.cast_le.2 ?_) tick_nonneg) le_rfl
  --> ⊢ #(spins (perm4 π (twist s z))) ≤ if d = 1 then 1 else 2 * spin z.2.1 + 1
  specialize cd' z m
  --> cd' : #(spins (perm4 (Equiv.trans π (if s = 0 then 1 else Equiv.swap 0 1)) z)) ≤ d
  rw [twist_eq]
  --> ⊢ #(spins (perm4 (Equiv.trans π (if s = 0 then 1 else Equiv.swap 0 1)) z)) ≤ …
  generalize Equiv.trans .. = π at cd' ⊢
  --> hq : ∀ (i : Fin 4), pd (by3 (Z.td (4 * Z.own t))) ↑i = ↑(π✝ i)
  --> mv : ∀ {α : Type} (z : Four α), move c z = perm4 π✝ z
  --> hd : ∀ z ∈ dom A D, D' (perm4 (Equiv.trans π✝ (if s = 0 then 1 else Equiv.swap 0 1)) z)
  --> side : s < 2 ∧ (o ≠ 0 → (perm4 (Equiv.trans π✝ …) A).2.2 = 0) ∧ …
  --> near : Near (perm4 (Equiv.trans π✝ (if s = 0 then 1 else Equiv.swap 0 1)) A) D' S T r x
  --> sp : Le A D (dense A fun z x => ∑ e ∈ spins (perm4 (Equiv.trans π✝ …) z), |S (perm4 (Equiv.trans π✝ …) z) e|) (6 * ↑d * x)
  --> x✝ : |series w x✝¹ - … * (recoupled (by3 (Z.td (4 * Z.own t))) π✝ S (twist s z) e / 2)| ≤ ↑(#(spins (perm4 π✝ (twist s z)))) * tick w + ulp (w - 1) * ∑ e ∈ spins (perm4 π✝ (twist s z)), |S (perm4 π✝ (twist s z)) e|
  --> π : Fin 4 ≃ Fin 4;  cd' : #(spins (perm4 π z)) ≤ d
  --> ⊢ #(spins (perm4 π z)) ≤ if d = 1 then 1 else 2 * spin z.2.1 + 1
  split_ifs with e
  --> l : e✝ ∈ spins z
  --> x✝ : |series w x✝¹ - (-1) ^ (s * (spin z.1.1 + spin z.1.2 + e✝ + g z)) * (recoupled (by3 (Z.td (4 * Z.own t))) π✝ S (twist s z) e✝ / 2)| ≤ …
  --> e : d = 1  ⊢ #(spins (perm4 π z)) ≤ 1
  exacts [e ▸ cd', by simpa [legs_perm] using! spins_card (perm4 π z) (π.symm 2)]

theorem From.single (h : Z.From t 0 s c o a b) (f : Z.Feeds 98 w (Z.source · (Z.own t)) g A D T m d r x) : Z.Feeds 99 w (Z.sources · (Z.own t)) g A D T m d r x :=
  ⟨fun y l => have ⟨S, E, a, b, c⟩ := f.1 y l; ⟨S, E, a, b, fun z m e l => (c z m e l).succ.congr fun _ _ => if_pos h.next⟩, f.2⟩
theorem From.double (h : Z.From t (1 + k) s c o a b) (f : Z.Feeds 98 w (Z.source · (Z.own t)) g A D T 1 d r x) (f' : Z.Feeds 98 w (Z.source · k) g A D T' 1 d r' x') :
    Z.Feeds 99 w (Z.sources · (Z.own t)) g A D (fun σ => T σ + T' σ) 2 d (r + r') (x + x') where
  norm := f.2.add f'.2
  get y l :=
    have ⟨_, _, a, b, c⟩ := f.1 y l
    have ⟨_, _, a', b', c'⟩ := f'.1 y l
    ⟨fun _ _ => _ + _, fun _ _ => _ + _, ⟨a.err.add a'.err, a.norm.add a'.norm⟩, b.add b', fun z m e l => ((c z m e l).plus (c' z m e l)).congr fun _ _ => by simp [sources, h.next]⟩

theorem Feeds.got {f} {V : Four ℕ → ℕ → ℕ → ℕ} (h : Z.Feeds 99 w f g A D T m d r x) (l : Le A D (dense A (terms d)) y)
    (got : ∀ z ∈ dom A D, ∀ e ∈ spins z, Got w (fun p : Z.Cap => f p (pack z.1) (pack z.2) (e + 16 * g z)) (V z e)) (e : m * tick w * y + 6 * d * ulp (w - 1) * x = r') :
    Near A D (fun z e => num w (V z e)) T (r / 2 + r') (x / 2 + r') :=
  have ⟨S, _, a, b, c⟩ := h.1 y l
  have k := e ▸ b.dense (S := fun z e => num w (V z e) - S z e) fun z m e l => (c z m e l).get (got z m e l)
  ⟨a.err.add k, a.norm.add k⟩

end
end Numerics.Job

end

section -- K.Lists

/-! Lists of pairs, the blocks that they index, and the product of two operands. -/
namespace Numerics.Job
open Finset Kag
noncomputable section
variable [Checked] {Z : Job} {a b c d e g i j k l m n o s t v w B G H X Y : ℕ} {z : Four ℕ} {u p : Two ℕ} {S : Comp} {T T' : Four St → ℝ} {r r' x x' y : ℝ} {ps : Two ℕ → ℕ → ℕ}

abbrev Modulus (G : ℕ) : Prop := G = 1 ∨ G = 2 ∨ G = 4
def Agree (G : ℕ) (z : Four ℕ) : Prop := ∀ n, (n = 8 ∨ n = 16) ∧ n ≤ 4 * G → (z.1.1 / n + z.1.2 / n + z.2.1 / n + z.2.2 / n) % 2 = 0

theorem Agree.mono (h : Agree G z) (l : H ≤ G := by omega) : Agree H z := fun n m => h n ⟨m.1, m.2.trans (Nat.mul_le_mul_left 4 l)⟩
theorem agree_iff (h : Modulus G) : Agree G z ↔ chg z.1 G = chg z.2 G := by rcases h with rfl | rfl | rfl <;> simp [Agree, chg, charge] <;> omega
theorem sector_iff (a : Modulus G) (b : Modulus H) : (g < max G H ∧ chg z.1 G = g % G ∧ chg z.2 H = g % H) ↔ Agree (min G H) z ∧ sector G H z = g := by
  have k u : ∃ x, ∀ {G}, Modulus G → chg u G = x % G := ⟨chg u 4, by rintro _ (rfl | rfl | rfl) <;> simp [chg, charge] <;> omega⟩
  have c : Modulus (min G H) := min_rec' _ a b
  obtain ⟨⟨x, p⟩, y, q⟩ := And.intro (k z.1) (k z.2)
  --> x : ℕ;  p : ∀ {G : ℕ}, Modulus G → chg z.1 G = x % G;  y : ℕ
  --> q : ∀ {G : ℕ}, Modulus G → chg z.2 G = y % G
  rw [agree_iff c, sector, p a, p c, q b, q c]
  --> ⊢ g < max G H ∧ x % G = g % G ∧ y % H = g % H ↔ x % min G H = y % min G H ∧ max (y % H) (x % G) = g
  clear * - a b
  rcases a with rfl | rfl | rfl <;> rcases b with rfl | rfl | rfl <;> simp +decide only [min_def, ↓reduceIte] <;> omega

structure Lst where (a : Two ℕ) (G n c : ℕ)
abbrev Under (c v u : ℕ) : Prop := rank v < vec c (rank u)
abbrev Lst.Has (L : Lst) (u : Two ℕ) : Prop := rank u.1 < L.n ∧ Under L.c u.2 u.1
structure Lst.At (L : Lst) (g e : ℕ) (u : Two ℕ) : Prop where
  mem : u ∈ ents2 L.a
  join : Join u e
  has : L.Has u
  hg : chg u L.G = g % L.G
def spot (Z : Job) (w : ℕ) (u : Two ℕ) (e : ℕ) : ℕ := lo (Z.slt (Z.slot w u e))
def line (Z : Job) (w : ℕ) (ps : Two ℕ → ℕ → ℕ) (g e : ℕ) (u : Two ℕ) : ℕ := ps u e - lo (Z.span w (rank u.1) g e)
def column (Z : Job) (w g e : ℕ) (u : Two ℕ) : ℕ := Z.spot w u e - lo (Z.span w 0 g e)
structure Rows (Z : Job) (w : ℕ) (L : Lst) (ps : Two ℕ → ℕ → ℕ) : Prop extends Shape w L.a.1 L.a.2 L.G L.n where
  mod : Modulus L.G
  row : ∀ {g e u}, L.At g e u → Z.line w ps g e u < hi (Z.span w (rank u.1) g e) ∧ lo (Z.span w (rank u.1) g e) + Z.line w ps g e u = ps u e ∧ hi (Z.dec (ps u e)) = u.2
structure Cols (Z : Job) (w : ℕ) (L : Lst) : Prop extends Z.Rows w L (Z.spot w) where
  col : ∀ {g e u}, L.At g e u → (∀ n, Z.column w g e u < Z.upto w n g e ↔ rank u.1 < n) ∧ lo (Z.span w 0 g e) + Z.column w g e u = Z.spot w u e ∧ Z.dec (Z.spot w u e) = pack u
  onto : ∀ {g e n t}, t < Z.upto w n g e → ∃ u, L.At g e u ∧ Z.column w g e u = t

variable {L C R O : Lst}

theorem spin_snj (h : v ∈ ents a) : spin v < snj (ash a) := (ite_ne_right_iff.1 (mult_spec h).1.ne_bot).1.2
theorem Lst.At.lt (h : L.At g e u) (s : Shape w L.a.1 L.a.2 G L.n) : rank u.1 < lnu w ∧ e < lne w :=
  ⟨s.hn ▸ h.has.1, by have := (mem_ents2.1 h.mem).imp spin_snj spin_snj; have := s.spins; have := h.join.2.2; /-> this✝¹ : spin u.1 < snj (ash L.a.1) ∧ spin u.2 < snj (ash L.a.2);  this✝ : snj (ash L.a.1) + snj (ash L.a.2) ≤ lne w + 1;  this : e ≤ spin u.1 + spin u.2  ⊢ e < lne w -/ omega⟩
theorem Lst.At.fst (h : L.At g e u) : aent L.a.1 (rank u.1) = u.1 := (of_mem (mem_ents2.1 h.mem).1).2.1.eq
theorem span_mod (h : lG w = G) : Z.span w n (g % G) e = Z.span w n g e := by simp only [span, h, Nat.mod_mod]

theorem WinOK.sound (h : Z.WinOK w X Y G) (m : Modulus G := by omega) : Z.Rows w ⟨(X, Y), G, an X, 0⟩ fun u _ => Z.tot (lo w) + wpos G u.2 := by
  refine ⟨h.shape, m, fun {g e u} a => ?_⟩
  --> g e : ℕ;  u : Two ℕ;  a : { a := (X, Y), G := G, n := an X, c := 0 }.At g e u
  --> ⊢ Z.line w (fun u x => Z.tot (lo w) + wpos G u.2) g e u < hi (Z.span w (rank u.1) g e) ∧ lo (Z.span w (rank u.1) g e) + Z.line w (fun u x => Z.tot (lo w) + wpos G u.2) g e u = Z.tot (lo w) + wpos G u.2 ∧ hi (Z.dec (Z.tot (lo w) + wpos G u.2)) = u.2
  have ⟨_, b, c⟩ := of_mem (a := Y) (mem_ents2.1 a.mem).2
  --> left✝ : Y < 2 * ndat;  b : Entry Y u.2;  c : EntryOK Y (rank u.2) u.2
  have ⟨x, y⟩ : Within (wpos G u.2) (krange Y (min (G - 1) 1) (u.2 % 32)) := by rcases m with rfl | rfl | rfl; /-> h : Z.WinOK w X Y 1;  a : { a := (X, Y), G := 1, n := an X, c := 0 }.At g e u  ⊢ Within (wpos 1 u.2) (krange Y (min (1 - 1) 1) (u.2 % 32)) -/ exacts [c.keys.1, c.keys.2, c.keys.2]
  have k := ((h.rows _ a.has.1).all (u.2 % 32) (Nat.mod_lt _ (by simp))).all
  --> k : krange Y (min (lG w - 1) 1) (u.2 % 32) ≠ 0 → ∀ e < lne w, tri (spin (aent X (rank u.1))) (spin (u.2 % 32)) e = 1 → Covers (Z.tot (lo w)) (krange Y (min (lG w - 1) 1) (u.2 % 32)) (Z.span w (rank (aent X (rank u.1))) (charge (aent X (rank u.1)) (u.2 % 32) (lG w)) e)
  have s : spin (u.2 % 32) = spin u.2 ∧ charge u.1 (u.2 % 32) G = g % G := ⟨by simp [spin], .trans (by simp [chg, charge, Nat.mod_mul_right_div_self _ 8 4, Nat.mod_mul_right_div_self _ 16 2, Nat.add_mod]) a.hg⟩
  simp only [h.shape.hG, show aent X _ = _ from a.fst, s, span_mod h.shape.hG] at k
  --> k : krange Y (min (G - 1) 1) (u.2 % 32) ≠ 0 → ∀ e < lne w, tri (spin u.1) (spin u.2) e = 1 → Covers (Z.tot (lo w)) (krange Y (min (G - 1) 1) (u.2 % 32)) (Z.span w (rank u.1) g e)
  have ⟨p, q⟩ := k (fun z => by simp [z, lo, hi] at y) e (a.lt h.shape).2 (if_pos a.join)
  --> p : lo (Z.span w (rank u.1) g e) ≤ Z.tot (lo w) + lo (krange Y (min (G - 1) 1) (u.2 % 32))
  --> q : Z.tot (lo w) + lo (krange Y (min (G - 1) 1) (u.2 % 32)) + hi (krange Y (min (G - 1) 1) (u.2 % 32)) ≤ lo (Z.span w (rank u.1) g e) + hi (Z.span w (rank u.1) g e)
  refine and_assoc.1 ⟨by simp only [line]; clear * - x y p q; omega, by simpa only [b.eq] using h.copy _ b.lt⟩

theorem ListOK.sound (h : Z.ListOK l X Y G m c) (z : Z.Run) (lt : X < 2 * ndat ∧ Y < 2 * ndat ∧ Modulus G := by omega) : Z.Cols (Z.lw l) ⟨(X, Y), G, m, c⟩ := by
  have r := (z.ok.lists _ h.checked.1 h.checked.2).rows
  --> r : ∀ n < lnu (Z.lw (Z.own l)), Z.ListRow (Z.lw (Z.own l)) (lo (Z.sp (lrow (Z.lw (Z.own l)) n))) (ao (Z.lY (Z.own l))) (min (an (Z.lY (Z.own l))) (vec (Z.lwid (Z.own l)) n)) (aent (Z.lX (Z.own l)) n)
  have s := h.shape
  --> s : Shape (Z.lw l) X Y G m
  simp only [h.eq] at r
  --> r : ∀ n < lnu (Z.lw l), Z.ListRow (Z.lw l) (lo (Z.sp (lrow (Z.lw l) n))) (ao Y) (min (an Y) (vec c n)) (aent X n)
  generalize Z.lw l = w at r s ⊢
  --> w : ℕ;  r : ∀ n < lnu w, Z.ListRow w (lo (Z.sp (lrow w n))) (ao Y) (min (an Y) (vec c n)) (aent X n)
  --> s : Shape w X Y G m  ⊢ Z.Cols w { a := (X, Y), G := G, n := m, c := c }
  set L : Lst := ⟨(X, Y), G, m, c⟩
  --> ⊢ Z.Cols w L
  have rk {n} (h : n < lnu w) := ((facts.axes X lt.1).entries n (h.trans_le (s.hn ▸ s.le))).eq
  --> rk : ∀ {n : ℕ}, n < lnu w → rank (aent X n) = n
  have bwd {n e} g (h : n < lnu w ∧ e < lne w) := (r n h.1).bwd (g % G) ((Nat.mod_lt _ (by omega)).trans_eq s.hG.symm) e h.2
  --> bwd : ∀ {n e : ℕ} (g : ℕ), n < lnu w ∧ e < lne w → Z.SpanOK w (lo (Z.sp (lrow w n))) (ao Y) (min (an Y) (vec c n)) (aent X n) (g % G) e (Z.span w (rank (aent X n)) (g % G) e)
  simp +contextual only [rk, span_mod s.hG] at bwd
  --> bwd : ∀ {n e : ℕ} (g : ℕ), n < lnu w ∧ e < lne w → Z.SpanOK w (lo (Z.sp (lrow w n))) (ao Y) (min (an Y) (vec c n)) (aent X n) (g % G) e (Z.span w n g e)
  have next {n e} g h := (@bwd n e g h).next
  --> next : ∀ {n e : ℕ} (g : ℕ), n < lnu w ∧ e < lne w → lo (Z.span w (rank (aent X n) + 1) (g % G) e) = lo (Z.span w n g e) + hi (Z.span w n g e)
  simp +contextual only [rk, span_mod s.hG] at next
  --> next : ∀ {n e : ℕ} (g : ℕ), n < lnu w ∧ e < lne w → lo (Z.span w (n + 1) g e) = …
  have stay {n e} g (h : ¬(n < lnu w ∧ e < lne w)) : Z.span w (n + 1) g e = Z.span w n g e := ite_congr rfl (fun _ => by rw [show min (n + 1) (lnu w) = min n (lnu w) by omega]) fun _ => rfl
  have mono g e : Monotone fun n => lo (Z.span w n g e) := monotone_nat_of_le_succ fun n => (em _).elim (fun h => le_self_add.trans (next g h).ge) fun h => (congrArg lo (stay g h)).ge
  have fwd {g e u} (a : L.At g e u) : Within (Z.spot w u e) (Z.span w (rank u.1) g e) ∧ Z.dec (Z.spot w u e) = pack u := by
    have b := (of_mem (a := Y) (mem_ents2.1 a.mem).2).2.1
    --> b : Entry Y u.2
    have k := (r _ (a.lt s).1).fwd _ (lt_min b.lt a.has.2)
    --> k : Z.Placed w (lo (Z.sp (lrow w (rank u.1)))) (aent X (rank u.1)) (aet (ao Y + rank u.2))
    rw [← aent, b.eq, show aent X _ = _ from a.fst] at k
    --> k : Z.Placed w (lo (Z.sp (lrow w (rank u.1)))) u.1 u.2
    have ⟨x, y⟩ := k.all e (a.lt s).2 (if_pos a.join)
    --> x : Within (lo (Z.slt (lo (Z.sp (lrow w (rank u.1))) + lne w * rank u.2 + e))) (Z.span w (rank u.1) (charge u.1 u.2 (lG w)) e)
    --> y : Z.dec (lo (Z.slt (lo (Z.sp (lrow w (rank u.1))) + lne w * rank u.2 + e))) = u.1 + 4294967296 * u.2
    exact ⟨by rwa [s.hG, show charge u.1 u.2 G = g % G from a.hg, span_mod s.hG] at x, y⟩
  refine ⟨⟨s, lt.2.2, fun a => and_assoc.1 ⟨?_, (fwd a).2 ▸ (pack_spec a.mem).2⟩⟩, fun {g e u} a => ?_, fun {g e n t} l => ?_⟩
  --> u✝ : Two ℕ;  a : L.At g✝ e✝ u✝
  --> ⊢ Z.line w (Z.spot w) g✝ e✝ u✝ < hi (Z.span w (rank u✝.1) g✝ e✝) ∧ lo (Z.span w (rank u✝.1) g✝ e✝) + Z.line w (Z.spot w) g✝ e✝ u✝ = Z.spot w u✝ e✝
  · have ⟨x, y⟩ := (fwd a).1
    --> x : lo (Z.span w (rank u✝.1) g✝ e✝) ≤ Z.spot w u✝ e✝
    --> y : Z.spot w u✝ e✝ < lo (Z.span w (rank u✝.1) g✝ e✝) + hi (Z.span w (rank u✝.1) g✝ e✝)
    clear * - x y; unfold line; /-> ⊢ Z.spot w u✝ e✝ - lo (Z.span w (rank u✝.1) g✝ e✝) < hi (Z.span w (rank u✝.1) g✝ e✝) ∧ lo (Z.span w (rank u✝.1) g✝ e✝) + (Z.spot w u✝ e✝ - lo (Z.span w (rank u✝.1) g✝ e✝)) = Z.spot w u✝ e✝ -/ omega
  --> g e : ℕ;  u : Two ℕ;  a : L.At g e u
  --> ⊢ (∀ (n : ℕ), Z.column w g e u < Z.upto w n g e ↔ rank u.1 < n) ∧ lo (Z.span w 0 g e) + Z.column w g e u = Z.spot w u e ∧ Z.dec (Z.spot w u e) = pack u
  · have ⟨⟨x, y⟩, d⟩ := fwd a
    --> x : lo (Z.span w (rank u.1) g e) ≤ Z.spot w u e
    --> y : Z.spot w u e < lo (Z.span w (rank u.1) g e) + hi (Z.span w (rank u.1) g e)
    --> d : Z.dec (Z.spot w u e) = pack u
    have b := (mono g e (Nat.zero_le _)).trans x
    --> b : (fun n => lo (Z.span w n g e)) 0 ≤ Z.spot w u e
    refine ⟨fun n => (Nat.sub_lt_sub_iff_right b).trans ⟨fun h => (mono g e).reflect_lt (x.trans_lt h), fun h => y.trans_le (next g (a.lt s) ▸ mono g e h)⟩, Nat.add_sub_of_le b, d⟩
  --> h : Z.ListOK l✝ X Y G m c;  g e n t : ℕ;  l : t < Z.upto w n g e
  --> ⊢ ∃ u, L.At g e u ∧ Z.column w g e u = t
  induction n with
  --> l : t < Z.upto w 0 g e
  | zero => simp [upto] at l
  | succ n ih =>
    --> ih : t < Z.upto w n g e → ∃ u, L.At g e u ∧ Z.column w g e u = t;  l : t < Z.upto w (n + 1) g e
    refine (lt_or_ge _ _).elim ih fun b => ?_
    --> b : Z.upto w n g e ≤ t
    have h := not_imp_comm.1 (@stay n e g) fun h => by rw [upto, h] at l; /-> l : t < lo (Z.span w n g e) - lo (Z.span w 0 g e);  h : Z.span w (n + 1) g e = Z.span w n g e  ⊢ False -/ exact b.not_gt l
    --> h : n < lnu w ∧ e < lne w
    have a : _ < hi (Z.span w n g e) ∧ lo (Z.span w n g e) + (lo (Z.span w 0 g e) + t - lo (Z.span w n g e)) = lo (Z.span w 0 g e) + t :=
      show lo (Z.span w 0 g e) + t - lo (Z.span w n g e) < _ ∧ _ by have := next g h; unfold upto at l b; /-> l : t < lo (Z.span w (n + 1) g e) - lo (Z.span w 0 g e);  b : lo (Z.span w n g e) - lo (Z.span w 0 g e) ≤ t;  this : lo (Z.span w (n + 1) g e) = lo (Z.span w n g e) + hi (Z.span w n g e) -/ omega
    --> a : lo (Z.span w 0 g e) + t - lo (Z.span w n g e) < hi (Z.span w n g e) ∧ lo (Z.span w n g e) + (lo (Z.span w 0 g e) + t - lo (Z.span w n g e)) = lo (Z.span w 0 g e) + t
    obtain ⟨p, q, j, k, x⟩ := a.2 ▸ (bwd g h).all _ a.1
    --> p : rank (hi (Z.dec (lo (Z.span w 0 g e) + t))) < min (an Y) (vec c n)
    --> q : aet (ao Y + rank (hi (Z.dec (lo (Z.span w 0 g e) + t)))) = hi (Z.dec (lo (Z.span w 0 g e) + t))
    --> j : tri (spin (aent X n)) (spin (hi (Z.dec (lo (Z.span w 0 g e) + t)))) e = 1
    --> k : charge (aent X n) (hi (Z.dec (lo (Z.span w 0 g e) + t))) (lG w) = g % G
    --> x : lo (Z.slt (lo (Z.sp (lrow w n)) + lne w * rank (hi (Z.dec (lo (Z.span w 0 g e) + t))) + e)) = lo (Z.span w 0 g e) + t
    rw [lt_min_iff] at p
    --> p : rank (hi (Z.dec (lo (Z.span w 0 g e) + t))) < an Y ∧ rank (hi (Z.dec (lo (Z.span w 0 g e) + t))) < vec c n
    generalize hi (Z.dec _) = v at p q j k x
    --> v : ℕ;  p : rank v < an Y ∧ rank v < vec c n;  q : aet (ao Y + rank v) = v
    --> j : tri (spin (aent X n)) (spin v) e = 1;  k : charge (aent X n) v (lG w) = g % G
    --> x : lo (Z.slt (lo (Z.sp (lrow w n)) + lne w * rank v + e)) = lo (Z.span w 0 g e) + t
    exact ⟨(aent X n, v), ⟨mem_ents2.2 ⟨aent_mem lt.1 (h.1.trans_le (s.hn ▸ s.le)), (q ▸ aent_mem lt.2.1 p.1 : v ∈ _)⟩, tri_iff.1 j, by simpa only [Lst.Has, Under, rk h.1] using ⟨h.1.trans_eq s.hn, p.2⟩, (s.hG ▸ k :)⟩,
      by simp only [column, spot, slot, rk h.1, x, Nat.add_sub_cancel_left]⟩

def pairAt (Z : Job) (w g e t : ℕ) : Two ℕ := (lo (Z.dec (lo (Z.span w 0 g e) + t)), hi (Z.dec (lo (Z.span w 0 g e) + t)))
theorem Cols.inv (h : Z.Cols w L) (a : L.At g e u) : Z.pairAt w g e (Z.column w g e u) = u := by simp only [pairAt, h.col a, pack_spec a.mem]

def grid (C R : Lst) (c : ℕ) (z : Four ℕ) : Prop := C.Has z.1 ∧ R.Has z.2 ∧ Under c z.1.1 z.2.1 ∧ Agree (min C.G R.G) z
abbrev tiles (C R : Lst) (c : ℕ) := dom (C.a, R.a) (grid C R c)

theorem mem_tiles (a : Modulus C.G) (b : Modulus R.G) : z ∈ tiles C R c ∧ e ∈ spins z ∧ sector C.G R.G z = g ↔ g < max C.G R.G ∧ C.At g e z.1 ∧ R.At g e z.2 ∧ Under c z.1.1 z.2.1 := by
  rw [mem_dom, mem_spins]
  --> ⊢ ((z.1 ∈ ents2 (C.a, R.a).1 ∧ z.2 ∈ ents2 (C.a, R.a).2) ∧ grid C R c z) ∧ (Join z.1 e ∧ Join z.2 e) ∧ sector C.G R.G z = g ↔ …
  exact ⟨fun ⟨⟨m, x, y, u, h⟩, j, s⟩ => have ⟨l, p, q⟩ := (sector_iff a b).2 ⟨h, s⟩; ⟨l, ⟨m.1, j.1, x, p⟩, ⟨m.2, j.2, y, q⟩, u⟩,
    fun ⟨l, x, y, u⟩ => have ⟨h, s⟩ := (sector_iff a b).1 ⟨l, x.hg, y.hg⟩; ⟨⟨⟨x.mem, y.mem⟩, x.has, y.has, u, h⟩, ⟨x.join, y.join⟩, s⟩⟩

theorem le_tsum (hc : Z.Cols v C) (hr : Z.Rows w R ps) (hG : max C.G R.G = max (lG (Z.lw l)) (lG (Z.lw (l + 1)))) (s : Shape (Z.lw t) R.a.1 R.a.2 G R.n) (y0 : 0 ≤ y) (f : ℕ → ℕ → ℕ → ℕ → ℕ → ℝ)
    (h : ∀ {g e u}, g < max C.G R.G → R.At g e u → Z.upto v (vec c (rank u.1)) g e ≠ 0 →
      ∑ j ∈ range (Z.upto v (vec c (rank u.1)) g e), ∑ i ∈ range (hi (Z.span w (rank u.1) g e)), f u.1 g e i j ^ 2 ≤ Z.bterm (place (Z.lw t) (rank u.1) g e) o * y ^ 2) :
    Le (C.a, R.a) (grid C R c) (dense (C.a, R.a) fun z e => f z.2.1 (sector C.G R.G z) e (Z.line w ps (sector C.G R.G z) e z.2) (Z.column v (sector C.G R.G z) e z.1)) (Z.tsum l t o * y) := by
  refine le_dense.2 ⟨mul_nonneg (Real.sqrt_nonneg _) y0, ?_⟩
  --> ⊢ ∑ z ∈ dom (C.a, R.a) (grid C R c), ∑ e ∈ spins z, (2 * ↑e + 1) * … ^ 2 ≤ (Z.tsum l t o * y) ^ 2
  simp only [tsum, ← hG, mul_pow, Real.sq_sqrt (Nat.cast_nonneg _), ← sum_product']
  --> ⊢ … ≤ ↑(∑ x ∈ range (lnu (Z.lw t)) ×ˢ range (max C.G R.G) ×ˢ range (lne (Z.lw t)), (2 * x.2.2 + 1) * Z.bterm (place (Z.lw t) x.1 x.2.1 x.2.2) o) * y ^ 2
  have k {z e g} h := (@mem_tiles _ c e g z _ _ hc.mod hr.mod).1 h
  --> k : ∀ {z : Four ℕ} {e g : ℕ}, z ∈ tiles C R c ∧ e ∈ spins z ∧ sector C.G R.G z = g → g < max C.G R.G ∧ C.At g e z.1 ∧ R.At g e z.2 ∧ Under c z.1.1 z.2.1
  rw [sum_sigma', Nat.cast_sum, sum_mul]
  --> ⊢ ∑ x ∈ (dom (C.a, R.a) (grid C R c)).sigma spins, (2 * ↑x.snd + 1) * f x.fst.2.1 (sector C.G R.G x.fst) x.snd (Z.line w ps (sector C.G R.G x.fst) x.snd x.fst.2) (Z.column v (sector C.G R.G x.fst) x.snd x.fst.1) ^ 2 ≤ ∑ i ∈ …, ↑((2 * i.2.2 + 1) * Z.bterm (place (Z.lw t) i.1 i.2.1 i.2.2) o) * y ^ 2
  refine (sum_fiberwise_of_maps_to (g := fun p => (rank p.1.2.1, sector C.G R.G p.1, p.2)) (fun p m => ?_) _).ge.trans (sum_le_sum fun ⟨n, g, e⟩ _ => ?_)
  --> p : (_ : Four ℕ) × ℕ;  m : p ∈ (dom (C.a, R.a) (grid C R c)).sigma spins
  --> ⊢ (rank p.fst.2.1, sector C.G R.G p.fst, p.snd) ∈ …
  · have ⟨l, _, a, _⟩ := k ⟨(mem_sigma.1 m).1, (mem_sigma.1 m).2, rfl⟩
    --> hG : max C.G R.G = max (lG (Z.lw l✝)) (lG (Z.lw (l✝ + 1)));  l : sector C.G R.G p.fst < max C.G R.G
    --> left✝ : C.At (sector C.G R.G p.fst) p.snd p.fst.1;  a : R.At (sector C.G R.G p.fst) p.snd p.fst.2
    --> right✝ : Under c p.fst.1.1 p.fst.2.1
    simp only [mem_product, mem_range, l, a.lt s, and_self]
  --> x✝¹ : ℕ × ℕ × ℕ;  n g e : ℕ
  --> x✝ : (n, g, e) ∈ range (lnu (Z.lw t)) ×ˢ range (max C.G R.G) ×ˢ range (lne (Z.lw t))
  --> ⊢ ∑ i ∈ … with (rank i.fst.2.1, sector C.G R.G i.fst, i.snd) = (n, g, e), (2 * ↑i.snd + 1) * f i.fst.2.1 (sector C.G R.G i.fst) i.snd (Z.line w ps (sector C.G R.G i.fst) i.snd i.fst.2) (Z.column v (sector C.G R.G i.fst) i.snd i.fst.1) ^ 2 ≤ ↑((2 * (n, g, e).2.2 + 1) * Z.bterm (place (Z.lw t) (n, g, e).1 (n, g, e).2.1 (n, g, e).2.2) o) * y ^ 2
  generalize hs : @filter _ _ (_) _ = s
  --> s : Finset ((_ : Four ℕ) × ℕ)
  --> hs : {i ∈ (dom (C.a, R.a) (grid C R c)).sigma spins | (rank i.fst.2.1, sector C.G R.G i.fst, i.snd) = (n, g, e)} = s
  --> ⊢ ∑ i ∈ s, … ≤ …
  replace k p (m : p ∈ s) : (rank p.1.2.1 = n ∧ p.2 = e) ∧ _ := (And.imp_right (@k p.1 e g)) (by
    --> p : (_ : Four ℕ) × ℕ;  m : p ∈ s
    --> ⊢ (rank p.fst.2.1 = n ∧ p.snd = e) ∧ p.fst ∈ tiles C R c ∧ e ∈ spins p.fst ∧ sector C.G R.G p.fst = g
    simp only [← hs, mem_filter, mem_sigma, Prod.mk.injEq] at m
    --> m : (p.fst ∈ dom (C.a, R.a) (grid C R c) ∧ p.snd ∈ spins p.fst) ∧ rank p.fst.2.1 = n ∧ sector C.G R.G p.fst = g ∧ p.snd = e
    exact ⟨⟨m.2.1, m.2.2.2⟩, m.1.1, m.2.2.2 ▸ m.1.2, m.2.2.1⟩)
  --> k : ∀ p ∈ s, (rank p.fst.2.1 = n ∧ p.snd = e) ∧ g < max C.G R.G ∧ C.At g e p.fst.1 ∧ R.At g e p.fst.2 ∧ Under c p.fst.1.1 p.fst.2.1
  obtain rfl | ⟨q, m⟩ := s.eq_empty_or_nonempty
  --> s : Shape (Z.lw t) R.a.1 R.a.2 G R.n
  --> hs : {i ∈ (dom (C.a, R.a) (grid C R c)).sigma spins | (rank i.fst.2.1, sector C.G R.G i.fst, i.snd) = (n, g, e)} = ∅
  --> k : ∀ p ∈ ∅, (rank p.fst.2.1 = n ∧ p.snd = e) ∧ g < max C.G R.G ∧ C.At g e p.fst.1 ∧ R.At g e p.fst.2 ∧ Under c p.fst.1.1 p.fst.2.1
  --> ⊢ ∑ i ∈ ∅, … ≤ …
  · rw [sum_empty]; /-> ⊢ 0 ≤ ↑((2 * (n, g, e).2.2 + 1) * Z.bterm (place (Z.lw t) (n, g, e).1 (n, g, e).2.1 (n, g, e).2.2) o) * y ^ 2 -/ positivity
  --> q : (_ : Four ℕ) × ℕ;  m : q ∈ s
  obtain ⟨⟨rfl, -⟩, l, a, b, u⟩ := k q m
  --> hG : max C.G R.G = max (lG (Z.lw l✝)) (lG (Z.lw (l✝ + 1)))
  --> x✝ : (rank q.fst.2.1, g, e) ∈ range (lnu (Z.lw t)) ×ˢ range (max C.G R.G) ×ˢ range (lne (Z.lw t))
  --> hs : {i ∈ … | … = (rank q.fst.2.1, g, e)} = s
  --> k : ∀ p ∈ s, (rank p.fst.2.1 = rank q.fst.2.1 ∧ p.snd = e) ∧ …;  l : g < max C.G R.G
  --> a : C.At g e q.fst.1;  b : R.At g e q.fst.2;  u : Under c q.fst.1.1 q.fst.2.1
  --> ⊢ … ≤ ↑((2 * (rank q.fst.2.1, g, e).2.2 + 1) * Z.bterm (place (Z.lw t) (rank q.fst.2.1, g, e).1 (rank q.fst.2.1, g, e).2.1 (rank q.fst.2.1, g, e).2.2) o) * y ^ 2
  have eq p (m : p ∈ s) : p.1.2.1 = q.1.2.1 := by rw [← (k p m).2.2.2.1.fst, (k p m).1.1, b.fst]
  rw [Nat.cast_mul, mul_assoc]
  --> ⊢ … ≤ ↑… * (↑(Z.bterm … o) * y ^ 2)
  refine le_trans ?_ (mul_le_mul_of_nonneg_left (h l b (((hc.col a).1 _).2 u).ne_bot) (Nat.cast_nonneg _))
  --> ⊢ … ≤ … * ∑ j ∈ range (Z.upto v (vec c (rank q.fst.2.1)) (rank q.fst.2.1, g, e).2.1 (rank q.fst.2.1, g, e).2.2), ∑ i ∈ range (hi (Z.span w (rank q.fst.2.1) (rank q.fst.2.1, g, e).2.1 (rank q.fst.2.1, g, e).2.2)), f q.fst.2.1 (rank q.fst.2.1, g, e).2.1 (rank q.fst.2.1, g, e).2.2 i j ^ 2
  rw [← sum_product', mul_sum]
  --> ⊢ … ≤ ∑ i ∈ … ×ˢ …, ↑(2 * (rank q.fst.2.1, g, e).2.2 + 1) * f q.fst.2.1 (rank q.fst.2.1, g, e).2.1 (rank q.fst.2.1, g, e).2.2 i.2 i.1 ^ 2
  refine sum_le_inj (s := s) (fun p => (Z.column v g e p.1.1, Z.line w ps g e p.1.2)) (Set.LeftInvOn.injOn (f₁' := fun x =>
    ⟨(Z.pairAt v g e x.1, q.1.2.1, hi (Z.dec (lo (Z.span w (rank q.1.2.1) g e) + x.2))), e⟩) fun p m => ?_) fun p m => ?_
  --> p : (_ : Four ℕ) × ℕ;  m : p ∈ ↑s
  --> ⊢ (fun x => ⟨(Z.pairAt v g e x.1, q.fst.2.1, hi (Z.dec (lo (Z.span w (rank q.fst.2.1) g e) + x.2))), e⟩) (Z.column v g e p.fst.1, Z.line w ps g e p.fst.2) = p
  all_goals have ⟨x, l, a, b, u⟩ := k p m
  --> hG : max C.G R.G = max (lG (Z.lw l✝¹)) (lG (Z.lw (l✝¹ + 1)))
  --> x : rank p.fst.2.1 = rank q.fst.2.1 ∧ p.snd = e;  a : C.At g e p.fst.1;  b : R.At g e p.fst.2
  --> u : Under c p.fst.1.1 p.fst.2.1
  · simp only [← eq p m, hc.inv a, hr.row b]; /-> ⊢ ⟨(p.fst.1, p.fst.2.1, p.fst.2.2), e⟩ = p -/ rw [← x.2]
  --> hG : max C.G R.G = max (lG (Z.lw l✝¹)) (lG (Z.lw (l✝¹ + 1)));  m : p ∈ s
  --> x : rank p.fst.2.1 = rank q.fst.2.1 ∧ p.snd = e;  a : C.At g e p.fst.1;  b : R.At g e p.fst.2
  --> u : Under c p.fst.1.1 p.fst.2.1  ⊢ (long)
  · simp [← eq p m, hc.col a, hr.row b, x.2, ((mem_tiles hc.mod hr.mod).2 (k p m).2).2.2]; /-> ⊢ rank p.fst.1.1 < vec c (rank p.fst.2.1) -/ exact u

theorem shuffle : a + j * n + b + i = a + b + (i + n * j) := by ring
theorem Filled.got (h : Z.Filled t w o B n m) (z : Z.Run) (hw : w ≤ 8) (a : i < n) (b : j < m) (ho : 16 ≤ o ∧ o < 32 := by omega) : (∀ k < w, lo (Z.opw B) + j * n + k * Z.tst t + i < WORD) ∧
    Got w (fun (p : Z.Cap) k => if 16 < o then Z.product p (4 * B) o k j i else Z.operand p (4 * B) o k j i) fun k => Z.M (lo (Z.opw B) + j * n + k * Z.tst t + i) := by
  have l := pair_lt a b
  --> l : i + n * j < n * m
  simp only [shuffle]
  --> ⊢ (∀ k < w, lo (Z.opw B) + k * Z.tst t + (i + n * j) < 4294967296) ∧ Got w … fun k => Z.M (lo (Z.opw B) + k * Z.tst t + (i + n * j))
  exact ⟨fun k m => by have := z.ok.size; have := (h.planes k m).le; omega, (z.got h.planes hw l).congr fun p k => by
    --> p : Z.Cap;  k : ℕ  ⊢ Z.entry (↑p) (4 * B) o k (i + n * j) = …
    simp only [entry, show ¬o < 16 ∧ 9 < o by omega, h.size, h.col, l.not_ge, pair_div a, ↓reduceIte]⟩

theorem got_csub {f g : Z.Cap → ℕ → ℕ} {a : ℕ → ℕ} (h : Got w g (Z.M <| a ·)) (l : c ≤ 2 ^ 61) (e : ∀ p k, g p k = csub (f p k) c) : Got w f fun k => Z.M (a k) + c := fun k m =>
  ⟨M_add l, (h k m).2.imp fun p x => by have := (h k m).1; simp only [e, csub] at x this ⊢; /-> this : Z.M (a k) < 2 ^ 62;  x : (if c ≤ f p k then f p k - c else 9223372036854775808 * 9223372036854775808) = Z.M (a k)  ⊢ f p k = Z.M (a k) + c -/ split_ifs at x <;> omega⟩

def len (Z : Job) (B : ℕ) : ℕ := hi (Z.opw B) % 65536
def start (Z : Job) (B i : ℕ) : ℕ := lo (Z.opw B) + i * (Z.len B + Z.len B / 8)
theorem lo_lt : lo a < WORD := Nat.mod_lt _ (by simp)

theorem OpBlock.got (h : Z.OpBlock t k w c o v g e B s (Z.len B)) (z : Z.Run) (hw : 0 < w ∧ w ≤ 8) (st : Z.tst (Z.own t) = Z.tst t) (lt : v < WORD ∧ e < 16) (l : i < hi s) :
    Z.start B i < WORD ∧ Z.Row w (Z.tst t) (Z.start B i) (Z.len B) ∧ ∀ j < Z.len B,
      Got w (fun p : Z.Cap => Z.sources p (Z.own t) (Z.dec (lo (Z.span k 0 g e) + j)) (v + WORD * hi (Z.dec (lo s + i))) (e + 16 * (g / lG k % 2))) fun k => Z.M (Z.start B i + k * Z.tst t + j) + HALF := by
  by_cases n : Z.len B = 0
  --> n : Z.len B = 0
  · exact ⟨by simp [start, n, lo_lt], .of hw (by simp [n]), by simp [n]⟩
  --> n : ¬Z.len B = 0
  obtain ⟨f, x, y, d⟩ := h.filled n
  --> f : Z.Filled t w 16 B (Z.len B + Z.len B / 8) (hi s)
  --> x : Z.bd (4 * B + 1) = lo s + 4294967296 * lo (Z.span k 0 g e);  y : Z.bd (4 * B + 2) = Z.opw B
  --> d : Z.bd (4 * B + 3) = v + 4294967296 * (e + 16 * (g / lG k % 2) + 32 * Z.own t)
  replace d : lo (Z.bd (4 * B + 3)) = v ∧ hi (Z.bd (4 * B + 3)) % 32 = e + 16 * (g / lG k % 2) ∧ Z.bd (4 * B + 3) / 137438953472 = Z.own t := by unfold lo hi; /-> ⊢ Z.bd (4 * B + 3) % 4294967296 = v ∧ Z.bd (4 * B + 3) / 4294967296 % 32 = e + 16 * (g / lG k % 2) ∧ … -/ omega
  have k j a := f.got (i := j) z hw.2 a l (by decide)
  --> h : Z.OpBlock t k✝ w c o v g e B s (Z.len B)
  --> x : Z.bd (4 * B + 1) = lo s + 4294967296 * lo (Z.span k✝ 0 g e)
  --> d : lo (Z.bd (4 * B + 3)) = v ∧ hi (Z.bd (4 * B + 3)) % 32 = e + 16 * (g / lG k✝ % 2) ∧ …
  --> k : ∀ j < Z.len B + Z.len B / 8, (∀ k < w, lo (Z.opw B) + i * (Z.len B + Z.len B / 8) + k * Z.tst t + j < 4294967296) ∧ Got w (fun p k => if 16 < 16 then Z.product (↑p) (4 * B) 16 k i j else Z.operand (↑p) (4 * B) 16 k i j) fun k => Z.M (lo (Z.opw B) + i * (Z.len B + Z.len B / 8) + k * Z.tst t + j)
  --> ⊢ Z.start B i < 4294967296 ∧ … ∧ ∀ j < Z.len B, Got w (fun p => Z.sources (↑p) (Z.own t) (Z.dec (lo (Z.span k✝ 0 g e) + j)) … (e + 16 * (g / lG k✝ % 2))) …
  refine ⟨by simpa using! (k 0 (by omega)).1 0 hw.1, .of hw fun q l => (k _ (by omega)).2.congr fun _ _ => ?_, fun j l => got_csub (k j (by omega)).2 (by simp) fun _ _ => ?_⟩
  --> q : ℕ;  l : q < Z.len B / 8;  x✝¹ : Z.Cap
  --> ⊢ (if 16 < 16 then Z.product (↑x✝¹) (4 * B) 16 x✝ i (Z.len B + q) else Z.operand (↑x✝¹) (4 * B) 16 x✝ i (Z.len B + q)) = Z.correction (↑x✝¹) (Z.start B i) (Z.len B) q (Z.tst t) x✝
  · simp [operand, y, d, ← len.eq_1, start, st]
  --> j : ℕ;  l : j < Z.len B;  x✝¹ : Z.Cap
  --> ⊢ (if 16 < 16 then Z.product (↑x✝¹) (4 * B) 16 x✝ i j else Z.operand (↑x✝¹) (4 * B) 16 x✝ i j) = csub (Z.sources (↑x✝¹) (Z.own t) (Z.dec (lo (Z.span k✝ 0 g e) + j)) … (e + 16 * (g / lG k✝ % 2)) x✝) 576460752303423488
  · simp [operand, x, y, d, ← len.eq_1, lo_pair lo_lt, l, l.not_ge]

def opd (Z : Job) (w t : ℕ) (ps : Two ℕ → ℕ → ℕ) (g e : ℕ) (u : Two ℕ) := Z.row w (Z.tst t) (Z.start (place (Z.lw t) (rank u.1) g e) (Z.line (Z.lw t) ps g e u))
def stored (Z : Job) (w l t : ℕ) (ps : Two ℕ → ℕ → ℕ) (G H : ℕ) : Comp := fun z e => Z.opd w t ps (sector G H z) e z.2 (Z.column (Z.lw (l + 2)) (sector G H z) e z.1)

theorem Sectors.sector (h : Z.Sectors l t w o c d R.a.1 G) (hr : Z.Rows (Z.lw t) R ps) (lt : g < G) (a : R.At g e u) : Z.Sector l t w o c d u.1 g e (Z.span (Z.lw t) (rank u.1) g e) := by
  simpa only [a.fst] using h.all _ (a.lt hr.1).1 g lt e (a.lt hr.1).2
theorem Lst.At.small (h : L.At g e u) : u.1 < WORD ∧ e < 16 := ⟨(of_mem (mem_ents2.1 h.mem).1).2.2.small, h.join.lt⟩

abbrev Fed (Z : Job) (w t : ℕ) (C R : Lst) (c : ℕ) (T : Four St → ℝ) (m d : ℕ) (r x : ℝ) : Prop :=
  Z.Feeds 99 w (Z.sources · (Z.own t)) (sector C.G R.G · / C.G % 2) (C.a, R.a) (grid C R c) T m d (m * r) (m * x)

theorem Sectors.near (h : Z.Sectors l t w o c k R.a.1 (max (lG (Z.lw l)) (lG (Z.lw (l + 1))))) (z : Z.Run) (hw : 0 < w ∧ w ≤ 8) (hc : Z.Cols (Z.lw (l + 2)) C) (hr : Z.Rows (Z.lw t) R ps)
    (f : Z.Fed w t C R c T m d r x) (hd : d = 1 ∨ d = 15) : Near (C.a, R.a) (grid C R c) (Z.stored w l t ps C.G R.G) T (m * (r / 2 + Z.gerr l t w d x)) (m * (x / 2 + Z.gerr l t w d x)) := by
  have hG := h.hG
  --> hG : max (lG (Z.lw t)) (lG (Z.lw (l + 2))) = max (lG (Z.lw l)) (lG (Z.lw (l + 1)))
  rw [max_comm, hc.hG, hr.hG] at hG
  --> hG : max C.G R.G = max (lG (Z.lw l)) (lG (Z.lw (l + 1)))
  have op {g e u} (l : g < max C.G R.G) (a : R.At g e u) := (h.sector hr (hG ▸ l) a).op (hr.row a).1.ne_bot
  --> op : ∀ {g e : ℕ} {u : Two ℕ}, g < max C.G R.G → R.At g e u → Z.OpBlock t (Z.lw (l + 2)) w c o u.1 g e (place (Z.lw t) (rank u.1) g e) (Z.span (Z.lw t) (rank u.1) g e) (hi (Z.opw (place (Z.lw t) (rank u.1) g e)) % 65536)
  have k r : m * (r / 2 + Z.gerr l t w d x) = m * r / 2 + m * Z.gerr l t w d x := by ring
  unfold stored
  --> ⊢ Near (C.a, R.a) (grid C R c) (fun z e => Z.opd w t ps (Job.sector C.G R.G z) e z.2 (Z.column (Z.lw (l + 2)) (Job.sector C.G R.G z) e z.1)) T (↑m * (r / 2 + Z.gerr l t w d x)) (↑m * (x / 2 + Z.gerr l t w d x))
  simp only [k, opd, row, el, ← num_eq]
  --> ⊢ Near (C.a, R.a) (grid C R c) (fun z e => num w fun k => Z.M (Z.start (place (Z.lw t) (rank z.2.1) (Job.sector C.G R.G z) e) (Z.line (Z.lw t) ps (Job.sector C.G R.G z) e z.2) + k * Z.tst t + Z.column (Z.lw (l + 2)) (Job.sector C.G R.G z) e z.1) + 576460752303423488) T (↑m * r / 2 + ↑m * Z.gerr l t w d x) (↑m * x / 2 + ↑m * Z.gerr l t w d x)
  refine f.got (le_tsum (o := d) hc hr hG hr.1 zero_le_one (fun u _ _ _ _ => (if d = 1 then 1 else 2 * spin u + 1 : ℕ)) fun l a n => ?_) (fun v m e s => ?_) (by push_cast [gerr]; /-> ⊢ ↑m * tick w * (Z.tsum l t d * 1) + 6 * ↑d * ulp (w - 1) * (↑m * x) = ↑m * (tick w * Z.tsum l t d + 6 * ↑d * ulp (w - 1) * x) -/ ring)
  --> h : Z.Sectors l✝ t w o c k✝ R.a.1 (max (lG (Z.lw l✝)) (lG (Z.lw (l✝ + 1))))
  --> hc : Z.Cols (Z.lw (l✝ + 2)) C;  hG : max C.G R.G = max (lG (Z.lw l✝)) (lG (Z.lw (l✝ + 1)))
  --> op : ∀ {g e : ℕ} {u : Two ℕ}, g < max C.G R.G → R.At g e u → Z.OpBlock t (Z.lw (l✝ + 2)) w c o u.1 g e (place (Z.lw t) (rank u.1) g e) (Z.span (Z.lw t) (rank u.1) g e) …
  --> k : ∀ (r : ℝ), ↑m * (r / 2 + Z.gerr l✝ t w d x) = ↑m * r / 2 + ↑m * Z.gerr l✝ t w d x;  u✝ : Two ℕ
  --> l : g✝ < max C.G R.G;  a : R.At g✝ e✝ u✝;  n : Z.upto (Z.lw (l✝ + 2)) (vec c (rank u✝.1)) g✝ e✝ ≠ 0
  --> ⊢ ∑ j ∈ range (Z.upto (Z.lw (l✝ + 2)) (vec c (rank u✝.1)) g✝ e✝), ∑ i ∈ range (hi (Z.span (Z.lw t) (rank u✝.1) g✝ e✝)), ↑(if d = 1 then 1 else 2 * spin u✝.1 + 1) ^ 2 ≤ ↑(Z.bterm (place (Z.lw t) (rank u✝.1) g✝ e✝) d) * 1 ^ 2
  · rw [← (op l a).len] at n ⊢
    --> n : hi (Z.opw (place (Z.lw t) (rank u✝.1) g✝ e✝)) % 65536 ≠ 0
    --> ⊢ ∑ j ∈ range (hi (Z.opw (place (Z.lw t) (rank u✝.1) g✝ e✝)) % 65536), … ≤ …
    have ⟨f, x⟩ := (op l a).filled n
    --> f✝ : Z.Fed w t C R c T m d r x✝
    --> k : ∀ (r : ℝ), ↑m * (r / 2 + Z.gerr l✝ t w d x✝) = ↑m * r / 2 + ↑m * Z.gerr l✝ t w d x✝
    --> f : Z.Filled t w 16 (place (Z.lw t) (rank u✝.1) g✝ e✝) (hi (Z.opw (place (Z.lw t) (rank u✝.1) g✝ e✝)) % 65536 + hi (Z.opw (place (Z.lw t) (rank u✝.1) g✝ e✝)) % 65536 / 8) (hi (Z.span (Z.lw t) (rank u✝.1) g✝ e✝))
    --> x : Z.OpWords t (Z.lw (l✝ + 2)) u✝.1 g✝ e✝ (place (Z.lw t) (rank u✝.1) g✝ e✝) (Z.span (Z.lw t) (rank u✝.1) g✝ e✝)
    simp only [bterm, f.size, mul_ne_zero (mt Nat.eq_zero_of_add_eq_zero_right n) (hr.row a).1.ne_bot, x.z, sum_const, card_range, nsmul_eq_mul, one_pow, mul_one, ← mul_assoc]
    norm_cast
    rw [if_neg (c := d = 0) (by omega)]
    refine Nat.mul_le_mul (Nat.mul_le_mul_right _ le_self_add) (congrArg (· ^ 2) (ite_congr rfl (fun _ => rfl) fun e => ?_)).le
    --> e : ¬d = 1
    --> ⊢ 2 * spin u✝.1 + 1 = if d = 15 then 2 * spin (u✝.1 + 4294967296 * (e✝ + 16 * (g✝ / lG (Z.lw (l✝ + 2)) % 2) + 32 * Z.own t)) + 1 else (d - 16) * (3 * (hi (Z.bd (4 * place (Z.lw t) (rank u✝.1) g✝ e✝ + 2)) % 65536) / 8 + 2 * (d - 16))
    rw [if_pos (hd.resolve_left e), spin, spin]; /-> ⊢ 2 * (u✝.1 % 8) + 1 = 2 * (… % 8) + 1 -/ omega
  --> f : Z.Fed w t C R c T m✝ d r x
  --> k : ∀ (r : ℝ), ↑m✝ * (r / 2 + Z.gerr l t w d x) = ↑m✝ * r / 2 + ↑m✝ * Z.gerr l t w d x;  v : Four ℕ
  --> m : v ∈ dom (C.a, R.a) (grid C R c);  e : ℕ;  s : e ∈ spins v
  --> ⊢ Got w (fun p => Z.sources (↑p) (Z.own t) (pack v.1) (pack v.2) (e + 16 * (Job.sector C.G R.G v / C.G % 2))) fun k => Z.M (Z.start (place (Z.lw t) (rank v.2.1) (Job.sector C.G R.G v) e) (Z.line (Z.lw t) ps (Job.sector C.G R.G v) e v.2) + k * Z.tst t + Z.column (Z.lw (l + 2)) (Job.sector C.G R.G v) e v.1) + 576460752303423488
  have ⟨l, a, b, u⟩ := (mem_tiles hc.mod hr.mod).1 ⟨m, s, rfl⟩
  --> h : Z.Sectors l✝ t w o c k✝ R.a.1 (max (lG (Z.lw l✝)) (lG (Z.lw (l✝ + 1))))
  --> hc : Z.Cols (Z.lw (l✝ + 2)) C;  hG : max C.G R.G = max (lG (Z.lw l✝)) (lG (Z.lw (l✝ + 1)))
  --> op : ∀ {g e : ℕ} {u : Two ℕ}, g < max C.G R.G → R.At g e u → Z.OpBlock t (Z.lw (l✝ + 2)) w c o u.1 g e (place (Z.lw t) (rank u.1) g e) (Z.span (Z.lw t) (rank u.1) g e) …
  --> k : ∀ (r : ℝ), ↑m✝ * (r / 2 + Z.gerr l✝ t w d x) = ↑m✝ * r / 2 + ↑m✝ * Z.gerr l✝ t w d x
  --> l : Job.sector C.G R.G v < max C.G R.G;  a : C.At (Job.sector C.G R.G v) e v.1
  --> b : R.At (Job.sector C.G R.G v) e v.2;  u : Under c v.1.1 v.2.1
  --> ⊢ Got w … fun k => Z.M (… + Z.column (Z.lw (l✝ + 2)) (Job.sector C.G R.G v) e v.1) + 576460752303423488
  simpa only [hc.col a, hr.row b, hc.hG, pack] using ((op l b).got z hw h.stride b.small (hr.row b).1).2.2 _ ((((hc.col a).1 _).2 u).trans_eq (op l b).len.symm)

def weight (C R O : Lst) (o a b : ℕ) (u : Two ℕ) (z : Four ℕ) : ℕ :=
  if (u, z.2) ∈ tiles C R a ∧ (u, z.1) ∈ tiles C O b then o - 17 + if Under (a + WORD * (o - 17)) u.1 z.2.1 ∧ Under (b + WORD * (o - 17)) u.1 z.1.1 then 1 else 0 else 0
theorem weight_one : weight C R O 17 a b u z = if (u, z.2) ∈ tiles C R a ∧ (u, z.1) ∈ tiles C O b then 1 else 0 :=
  ite_congr rfl (fun m => by simpa using m.imp (mem_dom.1 · |>.2.2.2.1) (mem_dom.1 · |>.2.2.2.1)) fun _ => rfl
abbrev res (Z : Job) (w l : ℕ) := Z.src w 0 (Z.lw (l + 1)) (Z.lw (l + 3)) (Z.tst (l + 3))
abbrev win (Z : Job) (l G : ℕ) (u : Two ℕ) (_ : ℕ) : ℕ := Z.tot (lo (Z.lw l)) + wpos G u.2

structure Product (Z : Job) (l w o : ℕ) (C R O : Lst) (a b c : ℕ) : Prop where
  hr : Z.Rows (Z.lw l) R (Z.win l R.G)
  ho : Z.Cols (Z.lw (l + 1)) O
  hc : Z.Cols (Z.lw (l + 2)) C
  ok : Z.ProdOK l w o R.a.1 O.a.1 a b c
  run : Z.Run
  hw : 0 < w ∧ w ≤ 8
  kind : o = 17 ∨ o = 18
  odd : (l + 1) % 2 = 1

namespace Product
variable (h : Z.Product l w o C R O a b c)
include h

theorem shape : Shape (Z.lw (l + 3)) R.a.1 R.a.2 R.G R.n := by
  have k w : lG w = hi w / 16 % 8 ∧ lnu w = hi w / 16384 := by simp [lG, lnu, hi, Nat.div_div_eq_div_mul]
  have ⟨a, b, c, d⟩ := h.hr.1
  --> h : Z.Product l w o C R O a✝ b✝ c✝;  a : lG (Z.lw l) = R.G;  b : lnu (Z.lw l) = R.n
  --> c : R.n ≤ an R.a.1;  d : snj (ash R.a.1) + snj (ash R.a.2) ≤ lne (Z.lw l) + 1
  constructor <;> simp_all only [lne, h.ok.shape]
theorem bounds : (16 ≤ o ∧ o < 32) ∧ 16 < o := by rcases h.kind with rfl | rfl <;> decide
theorem moduli : max O.G R.G = max (lG (Z.lw l)) (lG (Z.lw (l + 1))) ∧ max C.G R.G = max O.G R.G ∧ max C.G O.G = max O.G R.G := by
  simpa only [h.hr.hG, h.ho.hG, h.hc.hG, max_comm, true_and] using And.intro h.ok.inner.hG h.ok.outer.hG

theorem block (lt : g < max O.G R.G) (x : R.At g e u) (n : Z.upto (Z.lw (l + 1)) (vec c (rank u.1)) g e ≠ 0) :
    Z.Filled (l + 3) w o (place (Z.lw (l + 3)) (rank u.1) g e) (hi (Z.span (Z.lw l) (rank u.1) g e)) (Z.upto (Z.lw (l + 1)) (vec c (rank u.1)) g e) ∧
    Z.ResWords l g (lo (Z.span (Z.lw (l + 1)) 0 g e)) (place (Z.lw l) (rank u.1) g e) (place (Z.lw (l + 3)) (rank u.1) g e) (Z.span (Z.lw l) (rank u.1) g e) := by
  have := h.kind
  --> this : o = 17 ∨ o = 18
  simpa only [show (32 * w + o) / 32 = w ∧ (32 * w + o) % 32 = o by omega] using ((h.ok.inner.sector h.hr (h.moduli.1 ▸ lt) x).res ⟨(h.hr.row x).1.ne_bot, rfl⟩).filled n

theorem addr (lt : g < max O.G R.G) (x : R.At g e z.2) (y : O.At g e z.1) (u : Under c z.1.1 z.2.1) : Z.res w l z e = num w fun k =>
    Z.M (lo (Z.opw (place (Z.lw (l + 3)) (rank z.2.1) g e)) + Z.column (Z.lw (l + 1)) g e z.1 * hi (Z.span (Z.lw l) (rank z.2.1) g e) + k * Z.tst (l + 3) + Z.line (Z.lw l) (Z.win l R.G) g e z.2) := by
  have j := ((h.ho.col y).1 _).2 u
  --> j : Z.column (Z.lw (l + 1)) g e z.1 < Z.upto (Z.lw (l + 1)) (vec c (rank z.2.1)) g e
  have ⟨f, v⟩ := h.block lt x j.ne_bot
  --> f : Z.Filled (l + 3) w o (place (Z.lw (l + 3)) (rank z.2.1) g e) (hi (Z.span (Z.lw l) (rank z.2.1) g e)) (Z.upto (Z.lw (l + 1)) (vec c (rank z.2.1)) g e)
  --> v : Z.ResWords l g (lo (Z.span (Z.lw (l + 1)) 0 g e)) (place (Z.lw l) (rank z.2.1) g e) (place (Z.lw (l + 3)) (rank z.2.1) g e) (Z.span (Z.lw l) (rank z.2.1) g e)
  have ar {y n c r B t i w j s : ℕ} (a : lo (y + n * c + r) = lo (B + t)) (b : r + i = t + w) (l : B + j * n + s + i < WORD) : lo (y + n * (c + j) + (w + s)) = B + j * n + s + i := by
    clear * - a b l; rw [mul_add, mul_comm n j]; unfold lo at *; /-> a : (y + n * c + r) % 4294967296 = (B + t) % 4294967296  ⊢ (y + (n * c + j * n) + (w + s)) % 4294967296 = B + j * n + s + i -/ omega
  refine sum_lt fun k l => congrArg (fun a => wv (Z.M a) k) ?_
  --> h : Z.Product l✝ w o C R O a b c
  --> j : Z.column (Z.lw (l✝ + 1)) g e z.1 < Z.upto (Z.lw (l✝ + 1)) (vec c (rank z.2.1)) g e
  --> f : Z.Filled (l✝ + 3) w o (place (Z.lw (l✝ + 3)) (rank z.2.1) g e) (hi (Z.span (Z.lw l✝) (rank z.2.1) g e)) (Z.upto (Z.lw (l✝ + 1)) (vec c (rank z.2.1)) g e)
  --> v : Z.ResWords l✝ g (lo (Z.span (Z.lw (l✝ + 1)) 0 g e)) (place (Z.lw l✝) (rank z.2.1) g e) (place (Z.lw (l✝ + 3)) (rank z.2.1) g e) (Z.span (Z.lw l✝) (rank z.2.1) g e)
  --> k : ℕ;  l : k < w
  --> ⊢ Z.raddr (Z.slot (Z.lw (l✝ + 1)) z.1 e) (place (Z.lw (l✝ + 3)) (rank z.2.1) (sector (lG (Z.lw (l✝ + 1))) (lG (Z.lw (l✝ + 3))) z) e) (wpos (lG (Z.lw (l✝ + 3))) z.2.2 + k * Z.tst (l✝ + 3)) = lo (Z.opw (place (Z.lw (l✝ + 3)) (rank z.2.1) g e)) + Z.column (Z.lw (l✝ + 1)) g e z.1 * hi (Z.span (Z.lw l✝) (rank z.2.1) g e) + k * Z.tst (l✝ + 3) + Z.line (Z.lw l✝) (Z.win l✝ R.G) g e z.2
  rw [h.ho.hG, h.shape.hG, ((sector_iff h.ho.mod h.hr.mod).1 ⟨lt, y.hg, x.hg⟩).2, raddr, ← spot, ← (h.ho.col y).2.1, v.width]
  --> ⊢ lo (lo (Z.bd (4 * place (Z.lw (l✝ + 3)) (rank z.2.1) g e + 3)) + … * (lo (Z.span (Z.lw (l✝ + 1)) 0 g e) + Z.column (Z.lw (l✝ + 1)) g e z.1) + (wpos R.G z.2.2 + k * Z.tst (l✝ + 3))) = lo (Z.opw (place (Z.lw (l✝ + 3)) (rank z.2.1) g e)) + Z.column (Z.lw (l✝ + 1)) g e z.1 * hi (Z.span (Z.lw l✝) (rank z.2.1) g e) + k * Z.tst (l✝ + 3) + …
  exact ar (v.width ▸ v.base) (h.hr.row x).2.1 ((f.got h.run h.hw.2 (h.hr.row x).1 j h.bounds.1).1 k l)

theorem terms (lt : g < max O.G R.G) (x : R.At g e z.2) (y : O.At g e z.1) (f f' : ℕ → ℕ → ℝ) :
    let N c u := Z.upto (Z.lw (l + 2)) (vec c (rank u)) g e
    let F (f : ℕ → ℕ → ℝ) g u := f g (Z.column (Z.lw (l + 2)) g e u)
    ∑ u ∈ ents2 C.a with Join u e, weight C R O o a b u z * (F f (sector C.G R.G (u, z.2)) u * F f' (sector C.G O.G (u, z.1)) u)
      = ∑ t ∈ range (min (N a z.2.1) (N b z.1.1)), ↑(o - 17 + if t < min (N (a + WORD * (o - 17)) z.2.1) (N (b + WORD * (o - 17)) z.1.1) then 1 else 0) * (f g t * f' g t) := by
  have p u g := @mem_tiles _ a e g (u, z.2) _ _ h.hc.mod h.hr.mod
  --> p : ∀ (u : Two ℕ) (g : ℕ), (u, z.2) ∈ tiles C R a ∧ e ∈ spins (u, z.2) ∧ sector C.G R.G (u, z.2) = g ↔ g < max C.G R.G ∧ C.At g e (u, z.2).1 ∧ R.At g e (u, z.2).2 ∧ Under a (u, z.2).1.1 (u, z.2).2.1
  have q u g := @mem_tiles _ b e g (u, z.1) _ _ h.hc.mod h.ho.mod
  --> q : ∀ (u : Two ℕ) (g : ℕ), (u, z.1) ∈ tiles C O b ∧ e ∈ spins (u, z.1) ∧ sector C.G O.G (u, z.1) = g ↔ g < max C.G O.G ∧ C.At g e (u, z.1).1 ∧ O.At g e (u, z.1).2 ∧ Under b (u, z.1).1.1 (u, z.1).2.1
  simp only [h.moduli.2, mem_spins, eq_true x.join, eq_true y.join, and_true] at p q
  --> p : ∀ (u : Two ℕ) (g : ℕ), (u, z.2) ∈ tiles C R a ∧ Join u e ∧ sector C.G R.G (u, z.2) = g ↔ g < max O.G R.G ∧ C.At g e u ∧ R.At g e z.2 ∧ Under a u.1 z.2.1
  --> q : ∀ (u : Two ℕ) (g : ℕ), (u, z.1) ∈ tiles C O b ∧ Join u e ∧ sector C.G O.G (u, z.1) = g ↔ g < max O.G R.G ∧ C.At g e u ∧ O.At g e z.1 ∧ Under b u.1 z.1.1
  simp only [weight, Nat.cast_ite, Nat.cast_zero, ite_mul, zero_mul, ← sum_filter]
  generalize hs : @filter _ _ (_) _ = s
  --> s : Finset (Two ℕ)
  --> hs : {a_1 ∈ {u ∈ ents2 C.a | Join u e} | (a_1, z.2) ∈ tiles C R a ∧ (a_1, z.1) ∈ tiles C O b} = s
  --> ⊢ (long)
  have k {u} : u ∈ s ↔ C.At g e u ∧ Under a u.1 z.2.1 ∧ Under b u.1 z.1.1 := by
    rw [← hs, mem_filter, mem_filter]
    --> ⊢ (u ∈ ents2 C.a ∧ Join u e) ∧ (u, z.2) ∈ tiles C R a ∧ (u, z.1) ∈ tiles C O b ↔ …
    refine ⟨fun ⟨⟨_, j⟩, a, b⟩ => ?_, fun ⟨c, a, b⟩ => ⟨⟨c.mem, c.join⟩, ((p u g).2 ⟨lt, c, x, a⟩).1, ((q u g).2 ⟨lt, c, y, b⟩).1⟩⟩
    --> h : Z.Product l w o C R O a✝ b✝ c
    --> p : ∀ (u : Two ℕ) (g : ℕ), (u, z.2) ∈ tiles C R a✝ ∧ … ↔ g < max O.G R.G ∧ C.At g e u ∧ R.At g e z.2 ∧ Under a✝ u.1 z.2.1
    --> q : ∀ (u : Two ℕ) (g : ℕ), (u, z.1) ∈ tiles C O b✝ ∧ … ↔ g < max O.G R.G ∧ C.At g e u ∧ O.At g e z.1 ∧ Under b✝ u.1 z.1.1
    --> hs : {a ∈ {u ∈ ents2 C.a | Join u e} | (a, z.2) ∈ tiles C R a✝ ∧ (a, z.1) ∈ tiles C O b✝} = s
    --> x✝ : (u ∈ ents2 C.a ∧ Join u e) ∧ (u, z.2) ∈ tiles C R a✝ ∧ (u, z.1) ∈ tiles C O b✝
    --> left✝ : u ∈ ents2 C.a;  j : Join u e;  a : (u, z.2) ∈ tiles C R a✝;  b : (u, z.1) ∈ tiles C O b✝
    --> ⊢ C.At g e u ∧ Under a✝ u.1 z.2.1 ∧ Under b✝ u.1 z.1.1
    have ⟨i, c, v, a⟩ := (p u _).1 ⟨a, j, rfl⟩
    --> h : Z.Product l w o C R O a✝¹ b✝ c✝
    --> p : ∀ (u : Two ℕ) (g : ℕ), (u, z.2) ∈ tiles C R a✝¹ ∧ … ↔ g < max O.G R.G ∧ C.At g e u ∧ R.At g e z.2 ∧ Under a✝¹ u.1 z.2.1
    --> hs : {a ∈ {u ∈ ents2 C.a | Join u e} | (a, z.2) ∈ tiles C R a✝¹ ∧ (a, z.1) ∈ tiles C O b✝} = s
    --> x✝ : (u ∈ ents2 C.a ∧ Join u e) ∧ (u, z.2) ∈ tiles C R a✝¹ ∧ (u, z.1) ∈ tiles C O b✝
    --> a✝ : (u, z.2) ∈ tiles C R a✝¹;  i : sector C.G R.G (u, z.2) < max O.G R.G
    --> c : C.At (sector C.G R.G (u, z.2)) e u;  v : R.At (sector C.G R.G (u, z.2)) e z.2
    --> a : Under a✝¹ u.1 z.2.1  ⊢ C.At g e u ∧ Under a✝¹ u.1 z.2.1 ∧ Under b✝ u.1 z.1.1
    have ⟨j, d, w, b⟩ := (q u _).1 ⟨b, j, rfl⟩
    --> h : Z.Product l w✝ o C R O a✝¹ b✝¹ c✝
    --> q : ∀ (u : Two ℕ) (g : ℕ), (u, z.1) ∈ tiles C O b✝¹ ∧ … ↔ g < max O.G R.G ∧ C.At g e u ∧ O.At g e z.1 ∧ Under b✝¹ u.1 z.1.1
    --> hs : {a ∈ {u ∈ ents2 C.a | Join u e} | (a, z.2) ∈ tiles C R a✝¹ ∧ (a, z.1) ∈ tiles C O b✝¹} = s
    --> x✝ : (u ∈ ents2 C.a ∧ Join u e) ∧ (u, z.2) ∈ tiles C R a✝¹ ∧ (u, z.1) ∈ tiles C O b✝¹
    --> b✝ : (u, z.1) ∈ tiles C O b✝¹;  j : sector C.G O.G (u, z.1) < max O.G R.G
    --> d : C.At (sector C.G O.G (u, z.1)) e u;  w : O.At (sector C.G O.G (u, z.1)) e z.1
    --> b : Under b✝¹ u.1 z.1.1  ⊢ C.At g e u ∧ Under a✝¹ u.1 z.2.1 ∧ Under b✝¹ u.1 z.1.1
    have inj {L : Lst} {k u} (x : L.At g e u) (y : L.At k e u) (l : k < max O.G R.G) (m : max O.G R.G = L.G) : k = g := Nat.ModEq.eq_of_lt_of_lt (y.hg.symm.trans x.hg) (m ▸ l) (m ▸ lt)
    exact ⟨(max_choice ..).elim (inj y w j · ▸ d) (inj x v i · ▸ c), a, b⟩
  clear hs
  refine sum_nbij (Z.column (Z.lw (l + 2)) g e) (fun u m => by simpa only [mem_range, lt_min_iff, h.hc.col (k.1 m).1] using (k.1 m).2) (Set.LeftInvOn.injOn fun u m => h.hc.inv (k.1 m).1) (fun t m => ?_) fun u m => ?_
  --> t : ℕ
  --> m : t ∈ ↑(range (min (Z.upto (Z.lw (l + 2)) (vec a (rank z.2.1)) g e) (Z.upto (Z.lw (l + 2)) (vec b (rank z.1.1)) g e)))
  --> ⊢ t ∈ Z.column (Z.lw (l + 2)) g e '' ↑s
  · replace m := lt_min_iff.1 (mem_range.1 m)
    --> m : t < Z.upto (Z.lw (l + 2)) (vec a (rank z.2.1)) g e ∧ t < Z.upto (Z.lw (l + 2)) (vec b (rank z.1.1)) g e
    obtain ⟨u, c, rfl⟩ := h.hc.onto m.1
    --> h : Z.Product l w o C R O a b c✝;  u : Two ℕ;  c : C.At g e u
    --> m : Z.column (Z.lw (l + 2)) g e u < … ∧ Z.column (Z.lw (l + 2)) g e u < …
    --> ⊢ Z.column (Z.lw (l + 2)) g e u ∈ Z.column (Z.lw (l + 2)) g e '' ↑s
    exact ⟨u, k.2 ⟨c, by simpa only [h.hc.col c] using m⟩, rfl⟩
  --> u : Two ℕ;  m : u ∈ s  ⊢ (long)
  · have ⟨c, a, b⟩ := k.1 m
    --> h : Z.Product l w o C R O a✝ b✝ c✝
    --> p : ∀ (u : Two ℕ) (g : ℕ), (u, z.2) ∈ tiles C R a✝ ∧ … ↔ g < max O.G R.G ∧ C.At g e u ∧ R.At g e z.2 ∧ Under a✝ u.1 z.2.1
    --> q : ∀ (u : Two ℕ) (g : ℕ), (u, z.1) ∈ tiles C O b✝ ∧ … ↔ g < max O.G R.G ∧ C.At g e u ∧ O.At g e z.1 ∧ Under b✝ u.1 z.1.1
    --> k : ∀ {u : Two ℕ}, u ∈ s ↔ C.At g e u ∧ Under a✝ u.1 z.2.1 ∧ Under b✝ u.1 z.1.1;  c : C.At g e u
    --> a : Under a✝ u.1 z.2.1;  b : Under b✝ u.1 z.1.1  ⊢ (long)
    simp only [((p u g).2 ⟨lt, c, x, a⟩).2.2, ((q u g).2 ⟨lt, c, y, b⟩).2.2, lt_min_iff, h.hc.col c]

theorem entry (m : z ∈ tiles O R c) (s : e ∈ spins z) :
    |Z.res w l z e - ∑ u ∈ ents2 C.a with Join u e, weight C R O o a b u z * (Z.stored w l l (Z.win l R.G) C.G R.G (u, z.2) e * Z.stored w l (l + 1) (Z.spot (Z.lw (l + 1))) C.G O.G (u, z.1) e)|
      ≤ ↑((o - 16) * (3 * (hi (Z.bd (4 * place (Z.lw (l + 3)) (rank z.2.1) (sector O.G R.G z) e + 2)) % 65536) / 8 + 2 * (o - 16))) * tick w := by
  generalize hg : sector .. = g
  --> g : ℕ;  hg : sector O.G R.G z = g
  --> ⊢ … ≤ ↑((o - 16) * (3 * (hi (Z.bd (4 * place (Z.lw (l + 3)) (rank z.2.1) g e + 2)) % 65536) / 8 + 2 * (o - 16))) * tick w
  have ⟨lt, y, x, u⟩ := (mem_tiles h.ho.mod h.hr.mod).1 ⟨m, s, hg⟩
  --> lt : g < max O.G R.G;  y : O.At g e z.1;  x : R.At g e z.2;  u : Under c z.1.1 z.2.1
  have i := (h.hr.row x).1
  --> i : Z.line (Z.lw l) (Z.win l R.G) g e z.2 < hi (Z.span (Z.lw l) (rank z.2.1) g e)
  have j := ((h.ho.col y).1 _).2 u
  --> j : Z.column (Z.lw (l + 1)) g e z.1 < Z.upto (Z.lw (l + 1)) (vec c (rank z.2.1)) g e
  have ⟨k, hk, _⟩ := h.ho.row y
  --> k : Z.line (Z.lw (l + 1)) (Z.spot (Z.lw (l + 1))) g e z.1 < hi (Z.span (Z.lw (l + 1)) (rank z.1.1) g e)
  --> hk : lo (Z.span (Z.lw (l + 1)) (rank z.1.1) g e) + Z.line (Z.lw (l + 1)) (Z.spot (Z.lw (l + 1))) g e z.1 = Z.spot (Z.lw (l + 1)) z.1 e
  --> right✝ : hi (Z.dec (Z.spot (Z.lw (l + 1)) z.1 e)) = z.1.2
  have ⟨f, v⟩ := h.block lt x j.ne_bot
  --> f : Z.Filled (l + 3) w o (place (Z.lw (l + 3)) (rank z.2.1) g e) (hi (Z.span (Z.lw l) (rank z.2.1) g e)) (Z.upto (Z.lw (l + 1)) (vec c (rank z.2.1)) g e)
  --> v : Z.ResWords l g (lo (Z.span (Z.lw (l + 1)) 0 g e)) (place (Z.lw l) (rank z.2.1) g e) (place (Z.lw (l + 3)) (rank z.2.1) g e) (Z.span (Z.lw l) (rank z.2.1) g e)
  have A := (h.ok.inner.sector h.hr (h.moduli.1 ▸ lt) x).op i.ne_bot
  --> A : Z.OpBlock l (Z.lw (l + 2)) w a o z.2.1 g e (place (Z.lw l) (rank z.2.1) g e) (Z.span (Z.lw l) (rank z.2.1) g e) (hi (Z.opw (place (Z.lw l) (rank z.2.1) g e)) % 65536)
  have B := (h.ok.outer.sector h.ho.1 (h.moduli.1 ▸ lt) y).op k.ne_bot
  --> B : Z.OpBlock (l + 1) (Z.lw (l + 2)) w b o z.1.1 g e (place (Z.lw (l + 1)) (rank z.1.1) g e) (Z.span (Z.lw (l + 1)) (rank z.1.1) g e) (hi (Z.opw (place (Z.lw (l + 1)) (rank z.1.1) g e)) % 65536)
  have ⟨sm, rb, _⟩ := B.got h.run h.hw h.ok.outer.stride y.small k
  --> sm : Z.start (place (Z.lw (l + 1)) (rank z.1.1) g e) (Z.line (Z.lw (l + 1)) (Z.spot (Z.lw (l + 1))) g e z.1) < 4294967296
  --> rb : Z.Row w (Z.tst (l + 1)) (Z.start (place (Z.lw (l + 1)) (rank z.1.1) g e) (Z.line (Z.lw (l + 1)) (Z.spot (Z.lw (l + 1))) g e z.1)) (Z.len (place (Z.lw (l + 1)) (rank z.1.1) g e))
  have d := (A.got h.run h.hw h.ok.inner.stride x.small i).2.1.dots rb h.hw (min_le_min A.le B.le) (h.kind.imp_left fun e => ⟨e, by simp only [len, A.tie, B.tie, A.len, B.len, e, Nat.sub_self, mul_zero, add_zero]⟩)
  rw [h.addr lt x y u, v.inner]
  --> ⊢ |(num w fun k => Z.M (lo (Z.opw (place (Z.lw (l + 3)) (rank z.2.1) g e)) + Z.column (Z.lw (l + 1)) g e z.1 * hi (Z.span (Z.lw l) (rank z.2.1) g e) + k * Z.tst (l + 3) + Z.line (Z.lw l) (Z.win l R.G) g e z.2)) - …| ≤ ↑((o - 16) * (3 * (hi (Z.opw (place (Z.lw l) (rank z.2.1) g e)) % 65536) / 8 + 2 * (o - 16))) * tick w
  refine (d.get ((f.got h.run h.hw.2 i j h.bounds.1).2.congr fun p n => ?_)).trans_eq' (congrArg (|_ - ·|) ?_)
  --> p : Z.Cap;  n : ℕ  ⊢ (long)
  · have wd {a b} (h : lo a + b < WORD) : lo (a + b) = lo a + b ∧ hi (a + b) = hi a ∧ (a + b) / 281474976710656 = a / 281474976710656 := by clear * - h; unfold lo hi at *; /-> h : a % 4294967296 + b < 4294967296  ⊢ (a + b) % 4294967296 = a % 4294967296 + b ∧ (a + b) / 4294967296 = a / 4294967296 ∧ … -/ omega
    rw [if_pos h.bounds.2, product_eq v.inner (.trans (by rw [v.row, hk, ← (h.ho.col y).2.1, mul_add, add_right_comm]) (B.rows h.odd _ k))]
    simp only [v.hl, mul_comm _ (Z.line ..), ← len.eq_1, wd sm, start]
  · rw [len, len, A.tie, B.tie, A.len, B.len]
    exact (h.terms lt x y (Z.opd w l _ · e z.2) (Z.opd w (l + 1) _ · e z.1)).symm

attribute [local irreducible] Le dense stored src
theorem sound (fi : Z.Fed w l C R a T 1 d r x) (fo : Z.Fed w (l + 1) C O b T' n k r' x') (act : y = x + r ∨ o = 17 ∧ Acts (C.a, R.a) (grid C R a) T (y / 2)) (hd : (d = 1 ∨ d = 15) ∧ (k = 1 ∨ k = 15) := by decide) :
    Near (O.a, R.a) (grid O R c) (Z.res w l) (times C.a (O.a, R.a) (weight C R O o a b) T T') (Z.perr l w o d k n y r x r' x') (Z.tnorm l) := by
  have ni := h.ok.inner.near h.run h.hw h.hc h.hr fi hd.1
  --> ni : Near (C.a, R.a) (grid C R a) (Z.stored w l l (Z.win l R.G) C.G R.G) T (↑1 * (r / 2 + Z.gerr l l w d x)) (↑1 * (x / 2 + Z.gerr l l w d x))
  have no := h.ok.outer.near h.run h.hw h.hc h.ho.1 fo hd.2
  --> no : Near (C.a, O.a) (grid C O b) (Z.stored w l (l + 1) (Z.spot (Z.lw (l + 1))) C.G O.G) T' (↑n * (r' / 2 + Z.gerr l (l + 1) w k x')) (↑n * (x' / 2 + Z.gerr l (l + 1) w k x'))
  have mul {T T' r s} (x : Le (C.a, R.a) (grid C R a) T r) (y : Le (C.a, O.a) (grid C O b) T' s) : Le (O.a, R.a) (grid O R c) (times C.a (O.a, R.a) (weight C R O o a b) T T') (↑(o - 16) * r * s) :=
    .mul x y fun u z => by have := h.kind; clear * - this; unfold weight; /-> u : Two ℕ;  z : Four ℕ;  this : o = 17 ∨ o = 18  ⊢ (if (u, z.2) ∈ tiles C R a ∧ (u, z.1) ∈ tiles C O b then o - 17 + if Under (a + 4294967296 * (o - 17)) u.1 z.2.1 ∧ Under (b + 4294967296 * (o - 17)) u.1 z.1.1 then 1 else 0 else 0) ≤ if (u, z.2) ∈ dom (C.a, (O.a, R.a).2) (grid C R a) ∧ (u, z.1) ∈ dom (C.a, (O.a, R.a).1) (grid C O b) then o - 16 else 0 -/ split_ifs <;> omega
  have e : Le _ _ _ (↑(o - 16) * (y / 2) * _) := act.elim (fun e => mul (fi.2.le (by simp [e])) no.err) fun ⟨e, x⟩ => .le (Acts.mul (A := (O.a, R.a)) x no.err fun _ _ => e ▸ weight_one) (by simp [e])
  --> e : Le (O.a, R.a) (grid O R c) (times C.a (O.a, R.a) (weight C R O o a b) T fun σ => dense (C.a, O.a) (Z.stored w l (l + 1) (Z.spot (Z.lw (l + 1))) C.G O.G) σ - T' σ) (↑(o - 16) * (y / 2) * (↑n * (r' / 2 + Z.gerr l (l + 1) w k x')))
  have t := (le_tsum (o := o) h.ho h.hr h.moduli.1 h.shape (@tick_nonneg w) (fun u g e _ _ => ↑((o - 16) * (3 * (hi (Z.bd (4 * place (Z.lw (l + 3)) (rank u) g e + 2)) % 65536) / 8 + 2 * (o - 16))) * tick w) fun l x n => by
    --> h : Z.Product l✝ w o C R O a b c;  fi : Z.Fed w l✝ C R a T 1 d r x✝
    --> fo : Z.Fed w (l✝ + 1) C O b T' n✝ k r' x'
    --> act : y = x✝ + r ∨ o = 17 ∧ Acts (C.a, R.a) (grid C R a) T (y / 2)
    --> ni : Near (C.a, R.a) (grid C R a) (Z.stored w l✝ l✝ (Z.win l✝ R.G) C.G R.G) T (↑1 * (r / 2 + Z.gerr l✝ l✝ w d x✝)) (↑1 * (x✝ / 2 + Z.gerr l✝ l✝ w d x✝))
    --> no : Near (C.a, O.a) (grid C O b) (Z.stored w l✝ (l✝ + 1) (Z.spot (Z.lw (l✝ + 1))) C.G O.G) T' (↑n✝ * (r' / 2 + Z.gerr l✝ (l✝ + 1) w k x')) (↑n✝ * (x' / 2 + Z.gerr l✝ (l✝ + 1) w k x'))
    --> e : Le (O.a, R.a) (grid O R c) (times C.a (O.a, R.a) (weight C R O o a b) T fun σ => dense (C.a, O.a) (Z.stored w l✝ (l✝ + 1) (Z.spot (Z.lw (l✝ + 1))) C.G O.G) σ - T' σ) (↑(o - 16) * (y / 2) * (↑n✝ * (r' / 2 + Z.gerr l✝ (l✝ + 1) w k x')))
    --> u✝ : Two ℕ;  l : g✝ < max O.G R.G;  x : R.At g✝ e✝ u✝
    --> n : Z.upto (Z.lw (l✝ + 1)) (vec c (rank u✝.1)) g✝ e✝ ≠ 0
    --> ⊢ ∑ j ∈ range (Z.upto (Z.lw (l✝ + 1)) (vec c (rank u✝.1)) g✝ e✝), ∑ i ∈ range (hi (Z.span (Z.lw l✝) (rank u✝.1) g✝ e✝)), (↑((o - 16) * (3 * (hi (Z.bd (4 * place (Z.lw (l✝ + 3)) (rank u✝.1) g✝ e✝ + 2)) % 65536) / 8 + 2 * (o - 16))) * tick w) ^ 2 ≤ ↑(Z.bterm (place (Z.lw (l✝ + 3)) (rank u✝.1) g✝ e✝) o) * tick w ^ 2
    simp only [bterm, (h.block l x n).1.size, mul_ne_zero (h.hr.row x).1.ne_bot n, show o ≠ 0 ∧ o ≠ 1 ∧ o ≠ 15 by rcases h.kind with rfl | rfl <;> decide, if_false, sum_const, card_range]
    --> ⊢ Z.upto (Z.lw (l✝ + 1)) (vec c (rank u✝.1)) g✝ e✝ • hi … • … ≤ ↑(hi (Z.span (Z.lw l✝) (rank u✝.1) g✝ e✝) * Z.upto (Z.lw (l✝ + 1)) (vec c (rank u✝.1)) g✝ e✝ * ((o - 16) * (3 * (hi (Z.bd (4 * place (Z.lw (l✝ + 3)) (rank u✝.1) g✝ e✝ + 2)) % 65536) / 8 + 2 * (o - 16))) ^ 2) * tick w ^ 2
    exact le_of_eq (by push_cast; ring)).dense fun _ m _ => h.entry m
  --> t : Le (O.a, R.a) (grid O R c) (dense (O.a, R.a) fun x x_1 => Z.res w l x x_1 - ∑ u ∈ ents2 C.a with Join u x_1, ↑(weight C R O o a b u x) * (Z.stored w l l (Z.win l R.G) C.G R.G (u, x.2) x_1 * Z.stored w l (l + 1) (Z.spot (Z.lw (l + 1))) C.G O.G (u, x.1) x_1)) (Z.tsum l (l + 3) o * tick w)
  refine ⟨((mul ni.err no.norm).add e (fun _ => rfl) rfl).add t (fun σ => ?_) (by push_cast [perr]; ring), ?_⟩
  --> σ : Four St  ⊢ (long)
  · rw [dense_sub, ← dense_mul (weight C R O o a b · ·)]
    simp only [times, mul_sub, sub_mul, sum_sub_distrib]; ring
  --> ⊢ Le (O.a, R.a) (grid O R c) (dense (O.a, R.a) (Z.res w l)) (Z.tnorm l)
  refine (le_tsum h.ho h.hr h.moduli.1 h.shape (Real.sqrt_nonneg _) (fun u g e i j =>
    |num w fun k => Z.M (lo (Z.opw (place (Z.lw (l + 3)) (rank u) g e)) + j * hi (Z.span (Z.lw l) (rank u) g e) + k * Z.tst (l + 3) + i)|) fun l x n => ?_).dense fun z m e s => ?_
  --> h : Z.Product l✝ w o C R O a b c;  fi : Z.Fed w l✝ C R a T 1 d r x✝
  --> fo : Z.Fed w (l✝ + 1) C O b T' n✝ k r' x'
  --> act : y = x✝ + r ∨ o = 17 ∧ Acts (C.a, R.a) (grid C R a) T (y / 2)
  --> ni : Near (C.a, R.a) (grid C R a) (Z.stored w l✝ l✝ (Z.win l✝ R.G) C.G R.G) T (↑1 * (r / 2 + Z.gerr l✝ l✝ w d x✝)) (↑1 * (x✝ / 2 + Z.gerr l✝ l✝ w d x✝))
  --> no : Near (C.a, O.a) (grid C O b) (Z.stored w l✝ (l✝ + 1) (Z.spot (Z.lw (l✝ + 1))) C.G O.G) T' (↑n✝ * (r' / 2 + Z.gerr l✝ (l✝ + 1) w k x')) (↑n✝ * (x' / 2 + Z.gerr l✝ (l✝ + 1) w k x'))
  --> e : Le (O.a, R.a) (grid O R c) (times C.a (O.a, R.a) (weight C R O o a b) T fun σ => dense (C.a, O.a) (Z.stored w l✝ (l✝ + 1) (Z.spot (Z.lw (l✝ + 1))) C.G O.G) σ - T' σ) (↑(o - 16) * (y / 2) * (↑n✝ * (r' / 2 + Z.gerr l✝ (l✝ + 1) w k x')))
  --> t : Le (O.a, R.a) (grid O R c) (dense (O.a, R.a) fun x x_1 => Z.res w l✝ x x_1 - ∑ u ∈ ents2 C.a with Join u x_1, ↑(weight C R O o a b u x) * (Z.stored w l✝ l✝ (Z.win l✝ R.G) C.G R.G (u, x.2) x_1 * Z.stored w l✝ (l✝ + 1) (Z.spot (Z.lw (l✝ + 1))) C.G O.G (u, x.1) x_1)) (Z.tsum l✝ (l✝ + 3) o * tick w)
  --> u✝ : Two ℕ;  l : g✝ < max O.G R.G;  x : R.At g✝ e✝ u✝
  --> n : Z.upto (Z.lw (l✝ + 1)) (vec c (rank u✝.1)) g✝ e✝ ≠ 0
  --> ⊢ ∑ j ∈ range (Z.upto (Z.lw (l✝ + 1)) (vec c (rank u✝.1)) g✝ e✝), ∑ i ∈ range (hi (Z.span (Z.lw l✝) (rank u✝.1) g✝ e✝)), |num w fun k => Z.M (lo (Z.opw (place (Z.lw (l✝ + 3)) (rank u✝.1) g✝ e✝)) + j * hi (Z.span (Z.lw l✝) (rank u✝.1) g✝ e✝) + k * Z.tst (l✝ + 3) + i)| ^ 2 ≤ ↑(Z.bterm (place (Z.lw (l✝ + 3)) (rank u✝.1) g✝ e✝) 0) * √(131200 * ulp 0) ^ 2
  · have f := (h.block l x n).1
    --> f : Z.Filled (l✝ + 3) w o (place (Z.lw (l✝ + 3)) (rank u✝.1) g✝ e✝) (hi (Z.span (Z.lw l✝) (rank u✝.1) g✝ e✝)) (Z.upto (Z.lw (l✝ + 1)) (vec c (rank u✝.1)) g✝ e✝)
    convert h.run.norm (f.planes 0 h.hw.1) h.hw using 1
    --> ⊢ … = ∑ i ∈ range (hi (Z.span (Z.lw l✝) (rank u✝.1) g✝ e✝) * Z.upto (Z.lw (l✝ + 1)) (vec c (rank u✝.1)) g✝ e✝), (num w fun k => Z.M (lo (Z.opw …) + k * Z.tst (l✝ + 3) + i)) ^ 2
    · simp only [Kag.sum_pair, sq_abs, shuffle]
    --> ⊢ … = ↑(∑ q ∈ range ((hi (Z.span (Z.lw l✝) (rank u✝.1) g✝ e✝) * Z.upto (Z.lw (l✝ + 1)) (vec c (rank u✝.1)) g✝ e✝ + 15) / 16), Z.csq (lo (Z.opw (place (Z.lw (l✝ + 3)) (rank u✝.1) g✝ e✝)) / 16 + q)) * 131200 * ulp 0
    · simp only [bterm, f.size, mul_ne_zero (h.hr.row x).1.ne_bot n, if_true, if_false, mul_assoc]
      --> ⊢ ↑(∑ x ∈ …, Z.csq (… + x)) * √(131200 * ulp 0) ^ 2 = ↑(∑ x ∈ range ((hi (Z.span (Z.lw l✝) (rank u✝.1) g✝ e✝) * Z.upto (Z.lw (l✝ + 1)) (vec c (rank u✝.1)) g✝ e✝ + 15) / 16), Z.csq (lo (Z.opw (place (Z.lw (l✝ + 3)) (rank u✝.1) g✝ e✝)) / 16 + x)) * (131200 * ulp 0)
      rw [Real.sq_sqrt (mul_nonneg (by simp) ulp_pos.le)]
  --> z : Four ℕ;  m : z ∈ dom (O.a, R.a) (grid O R c);  e : ℕ;  s : e ∈ spins z
  --> ⊢ |Z.res w l z e| ≤ |num w fun k => Z.M (lo (Z.opw (place (Z.lw (l + 3)) (rank z.2.1) (sector O.G R.G z) e)) + Z.column (Z.lw (l + 1)) (sector O.G R.G z) e z.1 * hi (Z.span (Z.lw l) (rank z.2.1) (sector O.G R.G z) e) + k * Z.tst (l + 3) + Z.line (Z.lw l) (Z.win l R.G) (sector O.G R.G z) e z.2)|
  · have ⟨l, y, x, u⟩ := (mem_tiles h.ho.mod h.hr.mod).1 ⟨m, s, rfl⟩
    --> h : Z.Product l✝ w o C R O a b c;  fi : Z.Fed w l✝ C R a T 1 d r x✝
    --> fo : Z.Fed w (l✝ + 1) C O b T' n k r' x'
    --> act : y✝ = x✝ + r ∨ o = 17 ∧ Acts (C.a, R.a) (grid C R a) T (y✝ / 2)
    --> ni : Near (C.a, R.a) (grid C R a) (Z.stored w l✝ l✝ (Z.win l✝ R.G) C.G R.G) T (↑1 * (r / 2 + Z.gerr l✝ l✝ w d x✝)) (↑1 * (x✝ / 2 + Z.gerr l✝ l✝ w d x✝))
    --> no : Near (C.a, O.a) (grid C O b) (Z.stored w l✝ (l✝ + 1) (Z.spot (Z.lw (l✝ + 1))) C.G O.G) T' (↑n * (r' / 2 + Z.gerr l✝ (l✝ + 1) w k x')) (↑n * (x' / 2 + Z.gerr l✝ (l✝ + 1) w k x'))
    --> e✝ : Le (O.a, R.a) (grid O R c) (times C.a (O.a, R.a) (weight C R O o a b) T fun σ => dense (C.a, O.a) (Z.stored w l✝ (l✝ + 1) (Z.spot (Z.lw (l✝ + 1))) C.G O.G) σ - T' σ) (↑(o - 16) * (y✝ / 2) * (↑n * (r' / 2 + Z.gerr l✝ (l✝ + 1) w k x')))
    --> t : Le (O.a, R.a) (grid O R c) (dense (O.a, R.a) fun x x_1 => Z.res w l✝ x x_1 - ∑ u ∈ ents2 C.a with Join u x_1, ↑(weight C R O o a b u x) * (Z.stored w l✝ l✝ (Z.win l✝ R.G) C.G R.G (u, x.2) x_1 * Z.stored w l✝ (l✝ + 1) (Z.spot (Z.lw (l✝ + 1))) C.G O.G (u, x.1) x_1)) (Z.tsum l✝ (l✝ + 3) o * tick w)
    --> l : sector O.G R.G z < max O.G R.G;  y : O.At (sector O.G R.G z) e z.1
    --> x : R.At (sector O.G R.G z) e z.2;  u : Under c z.1.1 z.2.1
    --> ⊢ |Z.res w l✝ z e| ≤ |num w fun k => Z.M (lo (Z.opw (place (Z.lw (l✝ + 3)) (rank z.2.1) (sector O.G R.G z) e)) + Z.column (Z.lw (l✝ + 1)) (sector O.G R.G z) e z.1 * hi (Z.span (Z.lw l✝) (rank z.2.1) (sector O.G R.G z) e) + k * Z.tst (l✝ + 3) + Z.line (Z.lw l✝) (Z.win l✝ R.G) (sector O.G R.G z) e z.2)|
    rw [h.addr l x y u]

end Product
end
end Numerics.Job

end

section -- K.Three

/-! Nodes and balls with three legs. -/
namespace Numerics
open Finset Kag Job
noncomputable section
abbrev Ten3 := Two St → St → ℝ
variable [Checked] {Z : Job} {a b c d f i j k n o s t u v w F G V : ℕ} {p q : Two ℕ} {T : Ten3} {r e : ℝ} {x y z : St} {φ : ℕ → ℕ → ℕ → ℝ}

def lift (T : Ten3) (σ : Four St) : ℝ := T σ.1 σ.2.1 * lit 0 σ.2.2
def ten (T : Ten3) (e : ℝ) : Ten St := fun τ => T (τ 0, τ 1) (τ 2) * e
def parity (a n : ℕ) (y : St) : ℝ := (-1) ^ (Kag.ent a y / n)
def Mirror (b n : ℕ) (T : Ten3) : Prop := ∀ x y z, T (x, y) z = parity b n z * T (y, x) z
def Lives (p : Two ℕ) (b G : ℕ) (T : Ten3) : Prop := ∀ ⦃x y z⦄, T (x, y) z ≠ 0 → ((Kag.ent p.1 x, Kag.ent p.2 y), Kag.ent b z, 0) ∈ dom (p, b, 0) (Agree G)

theorem Job.Agree.perm {z z'} (h : Agree G z) (e : ∀ f : ℕ → ℕ, f z'.1.1 + f z'.1.2 + f z'.2.1 + f z'.2.2 = f z.1.1 + f z.1.2 + f z.2.1 + f z.2.2 := by intro; ring1) : Agree G z' :=
  fun n m => e (· / n) ▸ h n m
theorem lit_ne (h : lit 0 x ≠ 0) : Kag.ent 0 x = 0 := by simpa [lit, ents_zero] using h
theorem Lives.of (h : ∀ w ∈ ents b, ∀ u ∈ ents2 p, Join u (spin w) → φ u.1 u.2 w ≠ 0 → Agree G (u, w, 0)) : Lives p b G (three p b φ) := fun _ _ _ n =>
  have ⟨n, a, b, j⟩ := three_ne n
  mem_dom.2 ⟨⟨b, mem_ents2.2 ⟨a, by simp [ents_zero]⟩⟩, h _ a _ b j n⟩
theorem Lives.nrm (h : Lives p b G T) (l : Le (p, b, 0) (Agree G) (lift T) r) : nrm (lift T) ≤ r := by
  refine le_trans (congrArg _ (funext fun σ => left_eq_ite_iff.2 (not_imp_comm.1 fun n => ?_))).le l
  --> σ : Four St;  n : ¬lift T σ = 0  ⊢ en (p, b, 0) σ ∈ dom (p, b, 0) (Agree G)
  simpa only [en, en2, lit_ne (right_ne_zero_of_mul n)] using h (left_ne_zero_of_mul n)
theorem lift_three : lift (three p b φ) = dense (p, b, 0) fun z _ => φ z.1.1 z.1.2 z.2.1 := dense_three.symm
theorem near_lift {D S} (h : nrm (lift (three p b φ)) ≤ r) (e : ∀ z e, z.2.1 ∈ ents b → z.1 ∈ ents2 p → Join z.1 (spin z.2.1) → S z e = φ z.1.1 z.1.2 z.2.1) : Near (p, b, 0) D S (lift (three p b φ)) 0 r := by
  suffices e : dense (p, b, 0) S = lift (three p b φ) from ⟨.of nrm_zero.le (by simp [e]), .of h (by simp [e])⟩
  refine .trans (funext fun σ => sum_lt fun j _ => mul_eq_mul_right_iff.2 (or_iff_not_imp_right.2 fun n => ?_)) lift_three.symm
  --> σ : Four St;  j : ℕ;  x✝ : j < 16;  n : ¬c4 (p, b, 0) σ j = 0
  --> ⊢ S (en (p, b, 0) σ) j = (fun z x => φ z.1.1 z.1.2 z.2.1) (en (p, b, 0) σ) j
  have ⟨⟨a, b⟩, c⟩ := c4_ne n
  --> h : nrm (lift (three p b✝ φ)) ≤ r
  --> e : ∀ (z : Four ℕ) (e : ℕ), z.2.1 ∈ ents b✝ → z.1 ∈ ents2 p → Join z.1 (spin z.2.1) → S z e = φ z.1.1 z.1.2 z.2.1
  --> n : ¬c4 (p, b✝, 0) σ j = 0;  a : (en (p, b✝, 0) σ).1 ∈ ents2 (p, b✝, 0).1
  --> b : (en (p, b✝, 0) σ).2 ∈ ents2 (p, b✝, 0).2;  c : j ∈ spins (en (p, b✝, 0) σ)
  --> ⊢ S (en (p, b✝, 0) σ) j = (fun z x => φ z.1.1 z.1.2 z.2.1) (en (p, b✝, 0) σ) j
  exact e _ _ (mem_ents2.1 b).1 a (spins_unit b c ▸ (mem_spins.1 c).1)
theorem three_swap : three (a, a) b (fun u v w => (-1) ^ (spin u + spin v + spin w + w / n) * φ v u w) (x, y) z = parity b n z * three (a, a) b φ (y, x) z := by
  simp only [three, c3, parity, c2_swap (p := (a, a)) (x := (x, y))]; /-> ⊢ (-1) ^ (spin (Kag.ent a x) + spin (Kag.ent a y) + spin (Kag.ent b z) + Kag.ent b z / n) * φ (Kag.ent a y) (Kag.ent a x) (Kag.ent b z) * (lit b z * c2 (a, a) (x, y) (spin (Kag.ent b z)) z.mag) = (-1) ^ (Kag.ent b z / n) * (φ (Kag.ent a y) (Kag.ent a x) (Kag.ent b z) * (lit b z * ((-1) ^ (spin (Kag.ent a x) + spin (Kag.ent a y) + spin (Kag.ent b z)) * c2 (a, a) (x, y) (spin (Kag.ent b z)) z.mag))) -/ ring

theorem nm_ten (h : 0 < e) : Nm 12 (range 3) ∅ (ten T e) r ↔ nrm (lift T) ≤ r / e := by
  have ⟨π, k⟩ := Enum.equiv (f := fun (p : Two St × St) => leg (p.1, p.2, p.2)) (fun σ => ⟨((σ 0, σ 1), σ 2), by simp [Nat.forall_lt_succ_right, leg, -Order.lt_two_iff]⟩) (enum (range 3))
  --> π : Two St × St ≃ (↥(range 3) → St)
  --> k : ∀ (i : Two St × St), ∀ v ∈ range 3, vals (range 3) (π i) v = leg (i.1, i.2, i.2) v
  rw [Nm.hs_iff fun _ _ h => by simp [ten, h], ← nrm_le, le_div_iff₀ h, ← nrm_comp _ π]
  --> ⊢ nrm ((fun i => ten T e (vals (range 3) i)) ∘ ⇑π) ≤ r ↔ nrm (lift T) * e ≤ r
  simp only [nrm, Function.comp, ten, lift, mul_pow, Fintype.sum_prod_type, ← mul_sum, ← sum_mul, sq (lit ..), sum_unit, mul_one, Real.sqrt_mul' _ (sq_nonneg e), Real.sqrt_sq h.le]
  --> ⊢ √(∑ x, ∑ y, ∑ y_1, T (vals (range 3) (π ((x, y), y_1)) 0, vals (range 3) (π ((x, y), y_1)) 1) (vals (range 3) (π ((x, y), y_1)) 2) ^ 2) * e ≤ r ↔ √(∑ x, ∑ y, ∑ x_1, T (x, y) x_1 ^ 2) * e ≤ r
  simp [k, leg]
theorem op_ten (h : Nm 0 (range 3) (bitSet 4) (ten T e) r) (l : 0 < e) : OpLe T (r / e) := by
  have k : range 3 ∩ {0, 1} = {0, 1} ∧ range 3 \ {0, 1} = {2} := by decide
  have ⟨a, b⟩ := opLe_iff.1 (Sch.op_iff.1 ((h.swap (R' := {0, 1}) (by unfold bitSet; decide)).get (f := fun p => leg (p, p)) (fun σ => ⟨(σ 0, σ 1), by simp [k.1, leg]⟩) ((Enum.single 2).cast k.2)))
  --> a : 0 ≤ r
  --> b : ∀ (x : Two St → ℝ), ∑ j, (∑ i, x i * mat {0, 1} (ten T e) (fun p => leg (p, p)) (fun x x_1 => x) i j) ^ 2 ≤ r ^ 2 * ∑ i, x i ^ 2
  refine opLe_iff.2 ⟨by positivity, fun x => ?_⟩
  --> x : Two St → ℝ  ⊢ ∑ j, (∑ i, x i * T i j) ^ 2 ≤ (r / e) ^ 2 * ∑ i, x i ^ 2
  rw [div_pow, div_mul_eq_mul_div, le_div_iff₀ (by positivity)]
  --> ⊢ (∑ j, (∑ i, x i * T i j) ^ 2) * e ^ 2 ≤ r ^ 2 * ∑ i, x i ^ 2
  simpa [mat, ten, ov, leg, ← mul_assoc, ← sum_mul, mul_pow] using b x

def halfT (d : ℕ) : Ten3 := three (nc d, nc d) (np d) (hval d)
def nodeT (d : ℕ) : Ten3 := three (nc d, nc d) (np d) (nval d)
theorem nodeT_eq (x : Two St) : nodeT d x z = halfT d x z + parity (np d) (8 * dkind d) z * halfT d x.swap z := (add_mul ..).trans (congrArg _ (three_swap (x := x.1) (y := x.2)))
theorem grain_sq : grain ^ 2 = 131200 * ulp 0 := Real.sq_sqrt (mul_nonneg (by simp) ulp_pos.le)

theorem Legs.space (h : Legs F s a b c) (l : s < nsp) (k : sk s = 2) : space F (sx s) = twig (a, b) ∧ space F (sy s) = leaf (ash c) := by
  simp only [space_node (kids_lt l k).1 h.kind, space_leaf h.x.kind, space_leaf h.y.kind, space_leaf h.z.kind, h.x.shell, h.y.shell, h.z.shell, twig, and_self]
theorem Legs.ten (h : Legs F s a b c) (d : ℕ → ℕ → ℝ) : (twig (a, b)).atom (leaf (ash c)) (d · · * e) = ten (three (a, b) c fun u v w => d (spin w) (index (a, b) c u v w)) e :=
  funext fun _ => (atom_three h.x.lt h.y.lt h.z.lt).trans (mul_right_comm ..)
theorem Legs.atom (h : Legs F s a b c) (l : s < nsp) (k : sk s = 2) (d : ℕ → ℕ → ℝ) : atomAt F s (d · · * e) = Numerics.ten (three (a, b) c fun u v w => d (spin w) (index (a, b) c u v w)) e := by
  rw [atomAt, (h.space l k).1, (h.space l k).2, h.ten]

namespace IsTree
variable (h : IsTree F t d w G)
include h

theorem ok : TreeOK d (nv d) (an (nc d)) := facts.trees d h.lt (h.kind.1 ▸ h.kind.2)
theorem half_ne (n : half d (ncode d) u v c k ≠ ZERO) : (rank v < nwid (nv d) (rank u) ∧ Agree G ((u, v), c, 0)) ∧ k < max (Numerics.dn d) 1 := by
  have k := (ite_ne_right_iff.1 n).1
  --> n : half d (ncode d) u v c k✝ ≠ 1152921504606846976
  --> k : rank v ≤ rank u ∧ rank v < nN (lo (ncode d) + rank u) ∧ charge u v (hi (ncode d)) = charge c 0 (hi (ncode d)) ∧ (k✝ = 0 ∨ k✝ < dn d)
  --> ⊢ (rank v < nwid (nv d) (rank u) ∧ Agree G ((u, v), c, 0)) ∧ k✝ < max (dn d) 1
  simp only [ncode, lo_pair h.ok.small.2, h.kind.1] at k
  --> k : rank v ≤ rank u ∧ rank v < nN (nv d + rank u) ∧ charge u v G = charge c 0 G ∧ (k✝ = 0 ∨ k✝ < dn d)
  exact ⟨⟨lt_min (Nat.lt_succ_of_le k.1) k.2.1, (agree_iff (h.kind.2.imp_right .inl)).2 k.2.2.1⟩, by omega⟩
theorem hval_ne (n : hval d u v c ≠ 0) : rank v < nwid (nv d) (rank u) ∧ Agree G ((u, v), c, 0) :=
  have ⟨k, _, n⟩ := exists_ne_zero_of_sum_ne_zero n
  (h.half_ne (k := k) fun e => n (by simp [e, wv])).1
theorem lives : Lives (nc d, nc d) (np d) G (halfT d) := .of fun _ _ _ _ _ n => (h.hval_ne n).2
theorem lives' : Lives (nc d, nc d) (np d) G (nodeT d) := .of fun _ _ _ _ _ => not_imp_comm.1 fun n => by
  --> ⊢ nval d x✝².1 x✝².2 x✝⁴ = 0
  rw [nval, not_imp_comm.1 h.hval_ne (n ·.2), not_imp_comm.1 h.hval_ne (n ·.2.perm), mul_zero, add_zero]
theorem mask (m : u ∈ ents (nc d)) (l : rank v < nwid (nv d) (rank u)) :
    (Under (nv d) u v ∧ Under (nv d) v u ∧ rank v < nm d) ∧ min (rank u) (rank v) = rank v ∧ min (nwid (nv d) (rank u)) (nwid (nv d) (rank v)) = rank v + 1 := by
  have := (h.ok.mask _ (of_mem m).2.1.lt).2 _ l
  --> this : rank u < nN (nv d + rank v) ∧ rank v < nm d
  simp only [Under, vec, h.ok.small.1.ne', hi, Nat.div_eq_of_lt h.ok.small.2, nwid, ↓reduceIte] at l ⊢
  --> l : rank v < min (rank u + 1) (nN (nv d + rank u))
  --> ⊢ (rank u < nN (nv d + rank v) ∧ rank v < nN (nv d + rank u) ∧ rank v < nm d) ∧ min (rank u) (rank v) = rank v ∧ min (min (rank u + 1) (nN (nv d + rank u))) (min (rank v + 1) (nN (nv d + rank v))) = rank v + 1
  omega
theorem under (z : c ≠ 0) : Under (nv d + WORD * c) v u ↔ rank v < lim c (nwid (nv d) (rank u)) := by simp [Under, vec, lo_pair h.ok.small.2, z]

theorem norm : nrm (lift (halfT d)) ≤ nnorm d := by
  classical
  refine h.lives.nrm (lift_three ▸ le_dense.2 ⟨mul_nonneg (Real.sqrt_nonneg _) (Real.sqrt_nonneg _), ?_⟩)
  --> ⊢ ∑ z ∈ dom ((nc d, nc d), np d, 0) (Agree G), ∑ e ∈ spins z, (2 * ↑e + 1) * hval d z.1.1 z.1.2 z.2.1 ^ 2 ≤ nnorm d ^ 2
  rw [nnorm, mul_pow, Real.sq_sqrt (Nat.cast_nonneg _), ← sum_filter_of_ne (p := fun z => hval d z.1.1 z.1.2 z.2.1 ≠ 0) fun _ _ => mt fun e => by simp [e]]
  --> ⊢ ∑ x ∈ … with hval d x.1.1 x.1.2 x.2.1 ≠ 0, ∑ e ∈ spins x, (2 * ↑e + 1) * hval d x.1.1 x.1.2 x.2.1 ^ 2 ≤ ↑(nsq d) * grain ^ 2
  conv_rhs => simp only [nsq, npair_eq, sum_sigma', Nat.cast_sum, sum_mul, ← aent.eq_1]
  --> ⊢ … ≤ ∑ i ∈ (range (an (nc d))).sigma fun a => (range (nwid (nv d) a)).sigma fun a => range (an (np d)), ↑(nterm d (ncode d) (aent (nc d) i.fst) (aent (nc d) i.snd.fst) (aent (np d) i.snd.snd)) * grain ^ 2
  have k {z} (m : z ∈ dom ((nc d, nc d), np d, 0) (Agree G)) i := (of_mem ((dom_legs.1 m).1 i)).2.1
  --> k : ∀ {z : Four ℕ}, z ∈ dom ((nc d, nc d), np d, 0) (Agree G) → ∀ (i : Fin 4), Entry (Kag.legs ((nc d, nc d), np d, 0) i) (Kag.legs z i)
  have e {z} m : aent (nc d) (rank z.1.1) = z.1.1 ∧ aent (nc d) (rank z.1.2) = z.1.2 ∧ aent (np d) (rank z.2.1) = (z : Four ℕ).2.1 := ⟨(@k z m 0).eq, (k m 1).eq, (k m 2).eq⟩
  refine sum_le_inj (fun z => ⟨rank z.1.1, rank z.1.2, rank z.2.1⟩) (Set.LeftInvOn.injOn (f₁' := fun p => ((aent (nc d) p.1, aent (nc d) p.2.1), aent (np d) p.2.2, 0)) fun z m => ?_) fun z m => ?_
  --> z : Four ℕ;  m : z ∈ ↑({x ∈ dom ((nc d, nc d), np d, 0) (Agree G) | hval d x.1.1 x.1.2 x.2.1 ≠ 0})
  --> ⊢ (fun p => ((aent (nc d) p.fst, aent (nc d) p.snd.fst), aent (np d) p.snd.snd, 0)) ⟨rank z.1.1, ⟨rank z.1.2, rank z.2.1⟩⟩ = z
  all_goals obtain ⟨m, n⟩ := mem_filter.1 m; simp only [e m, mem_sigma, mem_range]
  --> m : z ∈ dom ((nc d, nc d), np d, 0) (Agree G);  n : hval d z.1.1 z.1.2 z.2.1 ≠ 0
  --> ⊢ ((z.1.1, z.1.2), z.2.1, 0) = z
  · rw [← show z.2.2 = 0 from mem_singleton.1 (ents_zero ▸ (dom_legs.1 m).1 3)]
  --> m✝ : z ∈ {x ∈ dom ((nc d, nc d), np d, 0) (Agree G) | hval d x.1.1 x.1.2 x.2.1 ≠ 0}
  --> m : z ∈ dom ((nc d, nc d), np d, 0) (Agree G);  n : hval d z.1.1 z.1.2 z.2.1 ≠ 0
  --> ⊢ (rank z.1.1 < an (nc d) ∧ rank z.1.2 < nwid (nv d) (rank z.1.1) ∧ rank z.2.1 < an (np d)) ∧ ∑ e ∈ spins z, (2 * ↑e + 1) * hval d z.1.1 z.1.2 z.2.1 ^ 2 ≤ ↑(nterm d (ncode d) z.1.1 z.1.2 z.2.1) * grain ^ 2
  refine ⟨⟨(k m 0).lt, (h.hval_ne n).1, (k m 2).lt⟩, ?_⟩
  --> ⊢ ∑ e ∈ spins z, (2 * ↑e + 1) * hval d z.1.1 z.1.2 z.2.1 ^ 2 ≤ ↑(nterm d (ncode d) z.1.1 z.1.2 z.2.1) * grain ^ 2
  obtain s | s := subset_singleton_iff.1 fun e l => mem_singleton.2 (spins_unit (mem_dom.1 m).1.2 l)
  --> s : spins z = ∅
  · rw [s, sum_empty]; /-> ⊢ 0 ≤ ↑(nterm d (ncode d) z.1.1 z.1.2 z.2.1) * grain ^ 2 -/ positivity
  --> s : spins z = {spin z.2.1}
  rw [s, sum_singleton, nterm_eq, if_pos (tri_iff.2 (mem_spins.1 (s ▸ mem_singleton_self _)).1), Nat.cast_mul, mul_assoc, grain_sq, ← mul_assoc _ 131200]
  --> ⊢ (2 * ↑(spin z.2.1) + 1) * hval d z.1.1 z.1.2 z.2.1 ^ 2 ≤ ↑(2 * spin z.2.1 + 1) * (↑(sq1 (half d (ncode d) z.1.1 z.1.2 z.2.1 0)) * 131200 * ulp 0)
  refine mul_le_mul (by simp) ((num_sq (by decide) fun _ _ => half_lt).trans_eq (congrArg (· * _ * _) ?_)) (sq_nonneg _) (Nat.cast_nonneg _)
  --> ⊢ (↑(half d (ncode d) z.1.1 z.1.2 z.2.1 0 / 137438953472) - 2 ^ 23) ^ 2 + 1026 = …
  simp only [sq1]
  --> ⊢ … = ↑((max (half d (ncode d) z.1.1 z.1.2 z.2.1 0 / 137438953472) 8388608 - min (half d (ncode d) z.1.1 z.1.2 z.2.1 0 / 137438953472) 8388608) * (max (half d (ncode d) z.1.1 z.1.2 z.2.1 0 / 137438953472) 8388608 - min (half d (ncode d) z.1.1 z.1.2 z.2.1 0 / 137438953472) 8388608) + 1026)
  push_cast [min_le_max, max_sub_min_eq_abs, abs_mul_abs_self]; /-> ⊢ … = (8388608 - ↑…) * (8388608 - ↑…) + 1026 -/ ring

theorem num (hw : 0 < w ∧ w ≤ 8) : num w (half d (ncode d) u v c) = hval d u v c :=
  sum_upto hw.2 fun k _ l => by rw [not_imp_comm.1 (h.half_ne · |>.2.trans_le (max_le h.words hw.1)) l]; /-> ⊢ wv 1152921504606846976 k = 0 -/ simp [wv]
theorem near (hw : 0 < w ∧ w ≤ 8) : Near ((nc d, nc d), np d, 0) ⊤ (Z.src w 2 d (ncode d) s) (lift (halfT d)) 0 (nnorm d) := near_lift h.norm fun _ _ _ _ _ => (congrArg (Numerics.num w) (by ext; simp [Job.read])).trans (h.num hw)

theorem full : Nm 12 (range 3) ∅ (ten (nodeT d) (sc (de d))) (nfull d) := by
  rw [nm_ten sc_pos, nfull, mul_div_cancel_right₀ _ sc_pos.ne', two_mul]
  --> ⊢ nrm (lift (nodeT d)) ≤ nnorm d + nnorm d
  refine le_trans (congrArg nrm (funext fun σ => ?_)).le ((nrm_add _ fun σ => parity (np d) (8 * dkind d) σ.2.1 * lift (halfT d) (σ.1.swap, σ.2)).trans (add_le_add h.norm (h.norm.trans_eq' ?_)))
  --> σ : Four St
  --> ⊢ lift (nodeT d) σ = (lift (halfT d) + fun σ => parity (np d) (8 * dkind d) σ.2.1 * lift (halfT d) (Prod.swap σ.1, σ.2)) σ
  · simp only [lift, nodeT_eq, Pi.add_apply]; /-> ⊢ (halfT d σ.1 σ.2.1 + parity (np d) (8 * dkind d) σ.2.1 * halfT d (Prod.swap σ.1) σ.2.1) * lit 0 σ.2.2 = halfT d σ.1 σ.2.1 * lit 0 σ.2.2 + parity (np d) (8 * dkind d) σ.2.1 * (halfT d (Prod.swap σ.1) σ.2.1 * lit 0 σ.2.2) -/ ring
  --> ⊢ nrm (lift (halfT d)) = nrm fun σ => parity (np d) (8 * dkind d) σ.2.1 * lift (halfT d) (Prod.swap σ.1, σ.2)
  · rw [← nrm_comp (lift _) ((Equiv.prodComm ..).prodCongr (.refl _))]; /-> ⊢ nrm (lift (halfT d) ∘ ⇑((Equiv.prodComm St St).prodCongr (Equiv.refl (Two St)))) = … -/ simp [nrm, mul_pow, parity, pow_right_comm _ _ 2, Prod.map]

theorem acts (l : OpLe (nodeT d) r) : OpLe (halfT d) r := by
  let ω u v : ℝ := if rank v < rank u then 1 else if rank v = rank u then 1 / 2 else 0
  have e : halfT d = three (nc d, nc d) (np d) fun u v w => ω u v * nval d u v w := three_congr fun w m ⟨u, v⟩ a j => by
    --> h : IsTree F t d w✝ G;  m : w ∈ ents (np d);  x✝ : ℕ × ℕ;  u v : ℕ;  a : (u, v) ∈ ents2 (nc d, nc d)
    --> j : Join (u, v) (spin w)
    --> ⊢ hval d (u, v).1 (u, v).2 w = ω (u, v).1 (u, v).2 * nval d (u, v).1 (u, v).2 w
    have z {u v} (l : rank u < rank v) : hval d u v w = 0 := not_imp_comm.1 h.hval_ne fun a => (lt_min_iff.1 a.1).1.not_ge l
    simp only [ω, nval, mem_ents2] at a ⊢
    --> a : u ∈ ents (nc d) ∧ v ∈ ents (nc d)
    --> ⊢ hval d u v w = (if rank v < rank u then 1 else if rank v = rank u then 1 / 2 else 0) * (hval d u v w + (-1) ^ (spin u + spin v + spin w + w / (8 * dkind d)) * hval d v u w)
    split_ifs with x y
    --> x : rank v < rank u
    --> ⊢ hval d u v w = 1 * (hval d u v w + (-1) ^ (spin u + spin v + spin w + w / (8 * dkind d)) * hval d v u w)
    · simp [z x]
    swap
    --> x : ¬rank v < rank u;  y : ¬rank v = rank u
    --> ⊢ hval d u v w = 0 * (hval d u v w + (-1) ^ (spin u + spin v + spin w + w / (8 * dkind d)) * hval d v u w)
    · simp [z (show rank u < rank v by omega)]
    --> x : ¬rank v < rank u;  y : rank v = rank u
    --> ⊢ hval d u v w = 1 / 2 * (hval d u v w + (-1) ^ (spin u + spin v + spin w + w / (8 * dkind d)) * hval d v u w)
    obtain rfl := rank_inj a.2 a.1 y
    --> j : Join (v, v) (spin w);  a : v ∈ ents (nc d) ∧ v ∈ ents (nc d);  x : ¬rank v < rank v
    --> y : rank v = rank v
    --> ⊢ hval d v v w = 1 / 2 * (hval d v v w + (-1) ^ (spin v + spin v + spin w + w / (8 * dkind d)) * hval d v v w)
    obtain e | e := Nat.mod_two_eq_zero_or_one (spin w + w / (8 * dkind d))
    --> e : (spin w + w / (8 * dkind d)) % 2 = 0
    · rw [(Nat.even_iff.2 (by omega)).neg_one_pow]; /-> ⊢ hval d v v w = 1 / 2 * (hval d v v w + 1 * hval d v v w) -/ ring
    --> e : (spin w + w / (8 * dkind d)) % 2 = 1
    suffices ∀ k, half d (ncode d) v v w k = ZERO by simp [hval, this, wv]
    exact fun k => by_contra fun n => n ((at_rank (P := fun _ => Diagonal d v) m (at_rank (P := fun n u => n < nN (nv d + n) → ∀ i < an (np d), Diagonal d u (aent (np d) i)) a.1 h.ok.diag (lt_min_iff.1 (h.half_ne n).1.1).2)).zero
      ⟨e, j.2.2.trans (two_mul _).ge⟩ k (h.half_ne n).2)
  refine opLe_iff.2 ⟨l.1, fun x => le_trans (le_of_eq ?_) (((opLe_iff.1 l).2 fun p => x p * ω (Kag.ent (nc d) p.1) (Kag.ent (nc d) p.2)).trans (mul_le_mul_of_nonneg_left (sum_le_sum fun _ _ => ?_) (sq_nonneg _)))⟩
  --> x : Two St → ℝ
  --> ⊢ ∑ j, (∑ i, x i * halfT d i j) ^ 2 = ∑ j, (∑ i, x i * ω (Kag.ent (nc d) i.1) (Kag.ent (nc d) i.2) * nodeT d i j) ^ 2
  · simp only [e, nodeT, three, mul_assoc]
  --> x : Two St → ℝ;  x✝¹ : Two St;  x✝ : x✝¹ ∈ univ
  --> ⊢ (x x✝¹ * ω (Kag.ent (nc d) x✝¹.1) (Kag.ent (nc d) x✝¹.2)) ^ 2 ≤ x x✝¹ ^ 2
  · exact (mul_pow ..).trans_le (mul_le_of_le_one_right (sq_nonneg _) (by unfold ω; /-> ⊢ (if rank (Kag.ent (nc d) x✝¹.2) < rank (Kag.ent (nc d) x✝¹.1) then 1 else if rank (Kag.ent (nc d) x✝¹.2) = rank (Kag.ent (nc d) x✝¹.1) then 1 / 2 else 0) ^ 2 ≤ 1 -/ split_ifs <;> norm_num))
theorem acts' : OpLe (halfT d) (nnorm d) := by
  have ⟨a, b⟩ := nrm_le.1 h.norm
  --> a : 0 ≤ nnorm d;  b : ∑ i, lift (halfT d) i ^ 2 ≤ nnorm d ^ 2
  refine opLe_iff.2 ⟨a, fun x => (sum_le_sum fun _ _ => sum_mul_sq_le_sq_mul_sq ..).trans ?_⟩
  --> x : Two St → ℝ  ⊢ ∑ i, (∑ i, x i ^ 2) * ∑ i_1, halfT d i_1 i ^ 2 ≤ nnorm d ^ 2 * ∑ i, x i ^ 2
  grw [← b, ← mul_sum, mul_comm, sum_comm]
  --> ⊢ (∑ y, ∑ x, halfT d y x ^ 2) * ∑ i, x i ^ 2 ≤ (∑ i, lift (halfT d) i ^ 2) * ∑ i, x i ^ 2
  simp only [lift, mul_pow, Fintype.sum_prod_type, ← mul_sum, sq (lit ..), sum_unit, mul_one, le_rfl]

theorem atom (l : tx t < nsp) (k : sk (tx t) = 2) : atomAt F (tx t) (dcoef d) = ten (nodeT d) (sc (de d)) := by
  rw [dcoef, if_neg (by have := h.kind; /-> this : dkind d = G ∧ (G = 1 ∨ G = 2)  ⊢ ¬dkind d = 0 -/ omega)]
  --> ⊢ (atomAt F (tx t) fun j i => have X := leaf (ash (nc d)); have p := X.dec X j (i % (X.node X).mu j); nval d (entOf (nc d) p.1) (entOf (nc d) p.2) (entOf (np d) (j, i / (X.node X).mu j)) * sc (de d)) = ten (nodeT d) (sc (de d))
  refine (h.legs.atom l k _).trans (congrArg (ten · _) (three_congr fun w m u a j => ?_))
  --> h : IsTree F t d w✝ G;  m : w ∈ ents (np d);  u : ℕ × ℕ;  a : u ∈ ents2 (nc d, nc d)
  --> j : Join u (spin w)  ⊢ (long)
  have ⟨x, y⟩ := (mem_ents2.1 a).imp mult_spec mult_spec
  --> x : (mult (nc d, nc d).1 u.1).2 < (leaf (ash (nc d, nc d).1)).mu (spin u.1) ∧ scum (ash (nc d, nc d).1) (spin u.1) + (mult (nc d, nc d).1 u.1).2 = gen u.1 ∧ entOf (nc d, nc d).1 (mult (nc d, nc d).1 u.1) = u.1
  --> y : (mult (nc d, nc d).2 u.2).2 < (leaf (ash (nc d, nc d).2)).mu (spin u.2) ∧ scum (ash (nc d, nc d).2) (spin u.2) + (mult (nc d, nc d).2 u.2).2 = gen u.2 ∧ entOf (nc d, nc d).2 (mult (nc d, nc d).2 u.2) = u.2
  --> ⊢ (long)
  have ⟨a, b⟩ := (Space.codes _ _ _).left ((Space.mem_pairs (p := (mult (nc d) u.1, mult (nc d) u.2)) ..).2 ⟨x.1, y.1, j⟩)
  --> a : (leaf (ash (nc d, nc d).1)).pos (leaf (ash (nc d, nc d).2)) (spin w) (mult (nc d) u.1, mult (nc d) u.2) < (leaf (ash (nc d, nc d).1)).before (leaf (ash (nc d, nc d).2)) (spin w) 16
  --> b : Function.invFunOn ((leaf (ash (nc d, nc d).1)).pos (leaf (ash (nc d, nc d).2)) (spin w)) (↑((leaf (ash (nc d, nc d).1)).pairs (leaf (ash (nc d, nc d).2)) (spin w))) ((leaf (ash (nc d, nc d).1)).pos (leaf (ash (nc d, nc d).2)) (spin w) (mult (nc d) u.1, mult (nc d) u.2)) = (mult (nc d) u.1, mult (nc d) u.2)
  --> ⊢ (long)
  rw [← Space.node_mu _ _ j.lt] at a
  --> a : … < ((leaf (ash (nc d, nc d).1)).node (leaf (ash (nc d, nc d).2))).mu (spin w)  ⊢ (long)
  simp only [index, twig, pair_div a, Space.dec, b, x, y]
  --> ⊢ nval d u.1 u.2 (entOf (np d) (spin w, (mult (np d) w).2)) = nval d u.1 u.2 w
  exact congrArg _ (mult_spec m).2.2

end IsTree
namespace Job

structure Twig (Z : Job) (V : ℕ) (p : Two ℕ) (b : ℕ) : Prop extends Z.Ball V (twig p) (leaf (ash b)) where
  node : ∃ A B, Z.Node (Z.vc V) A B (leaf (ash p.1)) (leaf (ash p.2))
def coeff (Z : Job) (V : ℕ) (p : Two ℕ) (b u v w : ℕ) : ℝ := num (Z.vw V) (Z.word V (spin w) (index p b u v w))
def ballT (Z : Job) (V : ℕ) (p : Two ℕ) (b : ℕ) : Ten3 := three p b (Z.coeff V p b)

theorem Twig.pos (h : Z.Twig V p b) (z : Z.lpn (Z.vc V) ≠ 0) (m : q ∈ ents2 p) (j : Join q (spin w)) : ∃ n < (twig p).mu (spin w), index p b q.1 q.2 w = n + (twig p).mu (spin w) * (mult b w).2 ∧
    pmu (Z.pof (16 * (Z.pp (Z.vc V) + spin q.2) + spin w)) = (twig p).mu (spin w) ∧ pos (Z.pof (16 * (Z.pp (Z.vc V) + spin q.2) + spin w)) (gen q.1) (gen q.2) = n ∧
    (spin w < Z.lu (Z.vc V) → lo (Z.dct (Z.db (Z.vc V) (spin w) + n)) / 16 = gen q.1 ∧ hi (Z.dct (Z.db (Z.vc V) (spin w) + n)) / 16 = gen q.2) := by
  have k {L a u} (l : Z.Lay L (leaf (ash a))) (m : u ∈ ents a) : Z.cum L (mult a u).1 + (mult a u).2 = gen u := by
    rw [← (mult_spec m).2.1, ← sum_range_induction _ _ (facts.axes a (of_mem m).1).zero _ fun k h => scum_succ (of_mem m).1 (h.trans (spin_lt u)), ← l.cum, min_eq_left (l.lt (mult_spec m).1).le]; /-> ⊢ Z.cum L (mult a u).1 + (mult a u).2 = Z.cum L (spin u) + (mult a u).2 -/ rfl
  have ⟨A, B, n⟩ := h.node
  --> A B : ℕ;  n : Z.Node (Z.vc V) A B (leaf (ash p.1)) (leaf (ash p.2))
  rw [mem_ents2] at m
  --> m : q.1 ∈ ents p.1 ∧ q.2 ∈ ents p.2
  have ⟨a, b, c, d⟩ := n.pos (u := mult p.1 q.1) (v := mult p.2 q.2) z (mult_spec m.1).1 (mult_spec m.2).1 j
  --> h : Z.Twig V p b✝
  --> a : (leaf (ash p.1)).pos (leaf (ash p.2)) (spin w) (mult p.1 q.1, mult p.2 q.2) < ((leaf (ash p.1)).node (leaf (ash p.2))).mu (spin w)
  --> b : pmu (Z.pof (16 * Z.pp (Z.vc V) + 16 * (mult p.2 q.2).1 + spin w)) = ((leaf (ash p.1)).node (leaf (ash p.2))).mu (spin w)
  --> c : Numerics.pos (Z.pof (16 * Z.pp (Z.vc V) + 16 * (mult p.2 q.2).1 + spin w)) (Z.cum A (mult p.1 q.1).1 + (mult p.1 q.1).2) (Z.cum B (mult p.2 q.2).1 + (mult p.2 q.2).2) = (leaf (ash p.1)).pos (leaf (ash p.2)) (spin w) (mult p.1 q.1, mult p.2 q.2)
  --> d : spin w < Z.lu (Z.vc V) → Z.dct (Z.db (Z.vc V) (spin w) + (leaf (ash p.1)).pos (leaf (ash p.2)) (spin w) (mult p.1 q.1, mult p.2 q.2)) = Z.code A (mult p.1 q.1) + 4294967296 * Z.code B (mult p.2 q.2)
  --> ⊢ ∃ n < (twig p).mu (spin w), index p b✝ q.1 q.2 w = n + (twig p).mu (spin w) * (mult b✝ w).2 ∧ …
  rw [mul_add, ← k n.x m.1, ← k n.y m.2]
  --> ⊢ ∃ n < (twig p).mu (spin w), … ∧ pmu (Z.pof (16 * Z.pp (Z.vc V) + 16 * spin q.2 + spin w)) = (twig p).mu (spin w) ∧ Numerics.pos (Z.pof (16 * Z.pp (Z.vc V) + 16 * spin q.2 + spin w)) (Z.cum A (mult p.1 q.1).1 + (mult p.1 q.1).2) (Z.cum B (mult p.2 q.2).1 + (mult p.2 q.2).2) = n ∧ (spin w < Z.lu (Z.vc V) → … = Z.cum A (mult p.1 q.1).1 + (mult p.1 q.1).2 ∧ … = Z.cum B (mult p.2 q.2).1 + (mult p.2 q.2).2)
  exact ⟨_, a, rfl, b, c, fun l => by simp only [d l, lo_pair, n.x.code (p := mult ..) (mult_spec m.1).1, n.y.code (p := mult ..) (mult_spec m.2).1, and_self]⟩

theorem Twig.held (h : Z.Twig V p b) (z : Z.lpn (Z.vc V) = snj (ash p.2)) (o : Z.CodeOK c V (ash b)) (l : w ∈ ents b) (m : q ∈ ents2 p) (j : Join q (spin w)) :
    (num (Z.vw V) fun k => Z.held (Z.vseg V) c (k * Z.sst (Z.vseg V)) q.1 q.2 w) = Z.coeff V p b q.1 q.2 w := by
  have s := z ▸ spin_snj (mem_ents2.1 m).2
  --> s : spin q.2 < Z.lpn (Z.vc V)
  obtain ⟨n, -, e⟩ := h.pos s.ne_bot m j
  --> n : ℕ
  --> e : index p b q.1 q.2 w = n + (twig p).mu (spin w) * (mult b w).2 ∧ pmu (Z.pof (16 * (Z.pp (Z.vc V) + spin q.2) + spin w)) = (twig p).mu (spin w) ∧ Numerics.pos (Z.pof (16 * (Z.pp (Z.vc V) + spin q.2) + spin w)) (gen q.1) (gen q.2) = n ∧ (spin w < Z.lu (Z.vc V) → lo (Z.dct (Z.db (Z.vc V) (spin w) + n)) / 16 = gen q.1 ∧ hi (Z.dct (Z.db (Z.vc V) (spin w) + n)) / 16 = gen q.2)
  refine congrArg _ (funext fun k => ?_)
  --> k : ℕ
  --> ⊢ Z.held (Z.vseg V) c (k * Z.sst (Z.vseg V)) q.1 q.2 w = Z.word V (spin w) (index p b q.1 q.2 w) k
  simp only [Job.held, cell, o.cols _ s _ (spin_snj l), o.rows _ (spin_snj l), e, word, M, mult, add_right_comm _ (k * _)]

structure Held (Z : Job) (V w G t s : ℕ) (p : Two ℕ) (b : ℕ) (T : Ten3) (r : ℝ) : Prop where
  near : ∀ {c}, Z.CodeOK c V (ash b) → Near (p, b, 0) ⊤ (Z.src w 1 (Z.vseg V) c (Z.sst (Z.vseg V))) (lift T) 0 r
  lives : Lives p b G T
  even : ∀ {x y z}, T (x, y) z ≠ 0 → t = 1 → Even (Kag.ent p.1 x / 32 + Kag.ent p.2 y / 32 + Kag.ent b z / 32)
  mirror : s ≠ 0 → p.1 = p.2 → Mirror b s T

theorem Input.sound (h : Z.Input i F f w G t s a b c) (hG : Modulus G) (x : Z.Twig (Z.val i f) (a, b) c) (l : nrm (lift (Z.ballT (Z.val i f) (a, b) c)) ≤ r) : Z.Held (Z.val i f) w G t s (a, b) c (Z.ballT (Z.val i f) (a, b) c) r := by
  obtain ⟨-, rfl, off, code, sym⟩ := h
  --> off : Z.lpn (Z.vc (Z.val i f)) = snj (ash b)
  --> code : Z.CodeOK (Z.vcode (Z.val i f)) (Z.val i f) (ash c)
  --> sym : ∀ k < Z.vw (Z.val i f), ∀ c_1 < an c, ∀ b_1 < an b, Z.SymRow (Z.vseg (Z.val i f)) (Z.vcode (Z.val i f)) (k * Z.sst (Z.vseg (Z.val i f))) G t s (ao a) (an a) (aent b b_1) (aent c c_1)
  --> ⊢ Z.Held (Z.val i f) (Z.vw (Z.val i f)) G t s (a, b) c (Z.ballT (Z.val i f) (a, b) c) r
  generalize Z.val i f = V at *
  --> V : ℕ;  x : Z.Twig V (a, b) c;  l : nrm (lift (Z.ballT V (a, b) c)) ≤ r
  --> off : Z.lpn (Z.vc V) = snj (ash b);  code : Z.CodeOK (Z.vcode V) V (ash c)
  --> sym : ∀ k < Z.vw V, ∀ c_1 < an c, ∀ b_1 < an b, Z.SymRow (Z.vseg V) (Z.vcode V) (k * Z.sst (Z.vseg V)) G t s (ao a) (an a) (aent b b_1) (aent c c_1)
  --> ⊢ Z.Held V (Z.vw V) G t s (a, b) c (Z.ballT V (a, b) c) r
  let ok u v w := charge u v G = charge w 0 G ∧ (t = 1 → Even (u / 32 + v / 32 + w / 32))
  have k {q w} (l : w ∈ ents c) (m : q ∈ ents2 (a, b)) (j : Join q (spin w)) : (Z.coeff V (a, b) c q.1 q.2 w ≠ 0 → ok q.1 q.2 w) ∧
      (ok q.1 q.2 w → s ≠ 0 → a = b → rank q.2 ≤ rank q.1 → Z.coeff V (a, b) c q.1 q.2 w = (-1) ^ (spin q.1 + spin q.2 + spin w + w / s) * Z.coeff V (a, b) c q.2 q.1 w) := by
    have ⟨⟨_, u, _⟩, _, v, _⟩ := (mem_ents2.1 m).imp (of_mem (a := a)) (of_mem (a := b))
    --> left✝¹ : a < 2 * ndat;  u : Entry a q.1;  right✝¹ : EntryOK a (rank q.1) q.1;  left✝ : b < 2 * ndat
    --> v : Entry b q.2;  right✝ : EntryOK b (rank q.2) q.2
    replace sym k h := (sym k h _ (of_mem l).2.1.lt _ v.lt).all _ u.lt
    --> sym : ∀ k < Z.vw V, tri (spin (aet (ao a + rank q.1))) (spin (aent b (rank q.2))) (spin (aent c (rank w))) = 1 → Z.Symmetric (Z.vseg V) (Z.vcode V) (k * Z.sst (Z.vseg V)) G t s (aet (ao a + rank q.1)) (aent b (rank q.2)) (aent c (rank w))
    rw [← aent, u.eq, v.eq, (of_mem l).2.1.eq] at sym
    --> sym : ∀ k < Z.vw V, tri (spin q.1) (spin q.2) (spin w) = 1 → Z.Symmetric (Z.vseg V) (Z.vcode V) (k * Z.sst (Z.vseg V)) G t s q.1 q.2 w
    replace sym k h := (sym k h (if_pos j)).eq
    --> sym : ∀ k < Z.vw V, if charge q.1 q.2 G ≠ charge w 0 G ∨ t = 1 ∧ (q.1 / 32 + q.2 / 32 + w / 32) % 2 = 1 then Z.held (Z.vseg V) (Z.vcode V) (k * Z.sst (Z.vseg V)) q.1 q.2 w = 1152921504606846976 else s = 0 ∨ rank q.1 < rank q.2 ∨ Z.held (Z.vseg V) (Z.vcode V) (k * Z.sst (Z.vseg V)) q.1 q.2 w = flip (spin q.1 + spin q.2 + spin w + w / s) (Z.held (Z.vseg V) (Z.vcode V) (k * Z.sst (Z.vseg V)) q.2 q.1 w)
    have e : charge q.1 q.2 G ≠ charge w 0 G ∨ t = 1 ∧ (q.1 / 32 + q.2 / 32 + w / 32) % 2 = 1 ↔ ¬ok q.1 q.2 w := by simp only [ok, not_and_or, Classical.not_imp, Nat.not_even_iff]
    simp only [e] at sym
    --> sym : ∀ k < Z.vw V, if ¬ok q.1 q.2 w then … else …
    rw [← x.held off code l m j]
    --> ⊢ ((num (Z.vw V) fun k => Z.held (Z.vseg V) (Z.vcode V) (k * Z.sst (Z.vseg V)) q.1 q.2 w) ≠ 0 → ok q.1 q.2 w) ∧ (ok q.1 q.2 w → s ≠ 0 → a = b → rank q.2 ≤ rank q.1 → (num (Z.vw V) fun k => Z.held (Z.vseg V) (Z.vcode V) (k * Z.sst (Z.vseg V)) q.1 q.2 w) = …)
    refine ⟨not_imp_comm.1 fun n => sum_eq_zero fun k l => by simp [(if_pos n).mp (sym k (mem_range.1 l)), wv], fun o z e r => ?_⟩
    --> l✝ : nrm (lift (Z.ballT V (a, b) c)) ≤ r✝;  o : ok q.1 q.2 w;  z : s ≠ 0;  e : a = b
    --> r : rank q.2 ≤ rank q.1
    --> ⊢ (num (Z.vw V) fun k => Z.held (Z.vseg V) (Z.vcode V) (k * Z.sst (Z.vseg V)) q.1 q.2 w) = (-1) ^ (spin q.1 + spin q.2 + spin w + w / s) * Z.coeff V (a, b) c q.2 q.1 w
    rw [← x.held (q := (q.2, q.1)) off code l (by simpa [mem_ents2, e, and_comm] using m) j.swap, num, num, mul_sum]
    --> ⊢ ∑ k ∈ range (Z.vw V), wv (Z.held (Z.vseg V) (Z.vcode V) (k * Z.sst (Z.vseg V)) q.1 q.2 w) k = ∑ i ∈ range (Z.vw V), … * wv (Z.held (Z.vseg V) (Z.vcode V) (i * Z.sst (Z.vseg V)) (q.2, q.1).1 (q.2, q.1).2 w) i
    refine sum_lt fun k l => ?_
    --> k : ℕ;  l : k < Z.vw V
    --> ⊢ … = … * wv (Z.held (Z.vseg V) (Z.vcode V) (k * Z.sst (Z.vseg V)) (q.2, q.1).1 (q.2, q.1).2 w) k
    rw [(((if_neg (not_not_intro o)).mp (sym k l)).resolve_left z).resolve_left r.not_gt]
    --> ⊢ wv (flip … (Z.held (Z.vseg V) (Z.vcode V) (k * Z.sst (Z.vseg V)) q.2 q.1 w)) k = (-1) ^ (spin q.1 + spin q.2 + spin w + w / s) * …
    exact wv_flip clip_lt
  refine ⟨fun o => near_lift l fun _ _ => x.held off o, .of fun _ l _ m j n => (agree_iff hG).2 ((k l m j).1 n).1, fun n => have ⟨n, l, m, j⟩ := three_ne n; ((k l m j).1 n).2, ?_⟩
  --> ⊢ s ≠ 0 → (a, b).1 = (a, b).2 → Mirror c s (Z.ballT V (a, b) c)
  rintro z (rfl : a = b) _ _ _
  --> z : s ≠ 0;  x : Z.Twig V (a, a) c;  l : nrm (lift (Z.ballT V (a, a) c)) ≤ r
  --> off : Z.lpn (Z.vc V) = snj (ash a)
  --> sym : ∀ k < Z.vw V, ∀ c_1 < an c, ∀ b < an a, Z.SymRow (Z.vseg V) (Z.vcode V) (k * Z.sst (Z.vseg V)) G t s (ao a) (an a) (aent a b) (aent c c_1)
  --> k : ∀ {q : ℕ × ℕ} {w : ℕ}, w ∈ ents c → q ∈ ents2 (a, a) → Join q (spin w) → (Z.coeff V (a, a) c q.1 q.2 w ≠ 0 → ok q.1 q.2 w) ∧ (ok q.1 q.2 w → s ≠ 0 → a = a → rank q.2 ≤ rank q.1 → Z.coeff V (a, a) c q.1 q.2 w = … * Z.coeff V (a, a) c q.2 q.1 w)
  --> x✝ y✝ z✝ : St  ⊢ Z.ballT V (a, a) c (x✝, y✝) z✝ = parity c s z✝ * Z.ballT V (a, a) c (y✝, x✝) z✝
  refine (congrFun₂ (three_congr fun w l ⟨u, v⟩ m j => ?_) _ _).trans three_swap
  --> l : w ∈ ents c;  x✝ : ℕ × ℕ;  u v : ℕ;  m : (u, v) ∈ ents2 (a, a);  j : Join (u, v) (spin w)
  --> ⊢ Z.coeff V (a, a) c (u, v).1 (u, v).2 w = (-1) ^ (spin (u, v).1 + spin (u, v).2 + spin w + w / s) * Z.coeff V (a, a) c (u, v).2 (u, v).1 w
  have ⟨x, y⟩ := k l m j
  --> x : Z.coeff V (a, a) c (u, v).1 (u, v).2 w ≠ 0 → ok (u, v).1 (u, v).2 w
  --> y : ok (u, v).1 (u, v).2 w → s ≠ 0 → a = a → rank (u, v).2 ≤ rank (u, v).1 → Z.coeff V (a, a) c (u, v).1 (u, v).2 w = (-1) ^ (spin (u, v).1 + spin (u, v).2 + spin w + w / s) * Z.coeff V (a, a) c (u, v).2 (u, v).1 w
  have ⟨x', y'⟩ := k (q := (v, u)) l (mem_ents2.2 (mem_ents2.1 m).symm) j.swap
  --> x' : Z.coeff V (a, a) c (v, u).1 (v, u).2 w ≠ 0 → ok (v, u).1 (v, u).2 w
  --> y' : ok (v, u).1 (v, u).2 w → s ≠ 0 → a = a → rank (v, u).2 ≤ rank (v, u).1 → Z.coeff V (a, a) c (v, u).1 (v, u).2 w = (-1) ^ (spin (v, u).1 + spin (v, u).2 + spin w + w / s) * Z.coeff V (a, a) c (v, u).2 (v, u).1 w
  have e : ok v u w = ok u v w := by simp only [ok, charge, add_comm]
  by_cases o : ok u v w
  --> o : ok u v w
  · refine (le_total ..).elim (y o z rfl) fun r => ?_
    --> l✝ : nrm (lift (Z.ballT V (a, a) c)) ≤ r✝;  r : rank (u, v).1 ≤ rank (u, v).2
    simp only [y' (e ▸ o) z rfl r, ← mul_assoc, add_comm (spin v), sign_sq, one_mul]
  --> o : ¬ok u v w
  · rw [not_imp_comm.1 x o, not_imp_comm.1 x' (e ▸ o), mul_zero]

theorem Output.got (h : Z.Output F f V a b c G t) (x : Z.Twig V (a, b) c) (made : ∀ {j i}, i < Z.vsz V j → Z.Made V o j i) (ho : o = 10 ∨ o = 11) (l : w ∈ ents c) (m : q ∈ ents2 (a, b)) (j : Join q (spin w)) :
    Got (Z.vw V) (fun (p : Z.Cap) k => if o = 11 then expand (t / 2) G q.1 q.2 w k else if charge w q.2 G = charge 0 q.1 G
      then csub (Z.sources p (t / 2) (pack q) w (spin w + 16 * (t % 2 * (w / 32 % 2))) k) 0 else ZERO) (Z.word V (spin w) (index (a, b) c q.1 q.2 w)) := by
  obtain ⟨n, lt, e, -, -, d⟩ := x.pos h.off.1 m j
  --> n : ℕ;  lt : n < (twig (a, b)).mu (spin w)
  --> e : index (a, b) c q.1 q.2 w = n + (twig (a, b)).mu (spin w) * (mult c w).2
  --> d : spin w < Z.lu (Z.vc V) → lo (Z.dct (Z.db (Z.vc V) (spin w) + n)) / 16 = gen q.1 ∧ hi (Z.dct (Z.db (Z.vc V) (spin w) + n)) / 16 = gen q.2
  replace made := made ((pair_lt lt (mult_spec l).1).trans_eq x.size.symm)
  --> made : Z.Made V o (spin w) (n + (twig (a, b)).mu (spin w) * (mult c w).2)
  have s := h.segs _ made.lt
  --> s : Z.OutWords V (4 * (Z.vseg V + spin w)) (spin w) a b c G t
  have k {z j} (h : hi z = j + 16 * t) (l : j < 16) : z / 137438953472 = t / 2 ∧ (if w / 32 % 2 = 0 then hi z % 16 else hi z % 32) = j + 16 * (t % 2 * (w / 32 % 2)) := by
    clear * - h l; unfold hi at *; /-> h : z / 4294967296 = j + 16 * t  ⊢ z / 137438953472 = t / 2 ∧ (if w / 32 % 2 = 0 then z / 4294967296 % 16 else z / 4294967296 % 32) = j + 16 * (t % 2 * (w / 32 % 2)) -/ rcases Nat.mod_two_eq_zero_or_one (w / 32) with e | e <;> simp only [e, one_ne_zero, ↓reduceIte] <;> omega
  refine e ▸ made.eq.congr fun p _ => ?_
  --> p : Z.Cap  ⊢ (long)
  rw [mem_ents2] at m
  --> m : q.1 ∈ ents (a, b).1 ∧ q.2 ∈ ents (a, b).2  ⊢ (long)
  simp only [operand, show 9 < o ∧ o ≠ 16 by omega, ↓reduceIte, x.c, pair_div lt, s.row, s.col, s.x, s.y, s.hG, entries_eq, dctC, d (made.lt.trans_le h.off.2), add_assoc, (mult_spec l).2.1,
    (of_mem l).2.2.inv, (of_mem m.1).2.2.inv, (of_mem m.2).2.2.inv, (le_self_add.trans_lt made.small).not_ge]
  rcases ho with rfl | rfl <;> simp only [true_and, ne_eq, ite_not, k s.src j.lt, pack, lo_pair (of_mem m.1).2.2.small, ↓reduceIte]

theorem ExpandOK.sound (h : Z.ExpandOK F f V d) (x : Z.Twig V (nc d, nc d) (np d)) (made : ∀ {j i}, i < Z.vsz V j → Z.Made V 11 j i) : Z.ballT V (nc d, nc d) (np d) = nodeT d := three_congr fun w l u m j => by
  --> ⊢ Z.coeff V (nc d, nc d) (np d) u.1 u.2 w = nval d u.1 u.2 w
  rw [nval, ← h.x.num x.words, ← h.x.num x.words, num_eq, num_eq, ← mul_series, ← series_add]
  --> ⊢ … = series (Z.vw V) fun k => wv (half d (ncode d) u.1 u.2 w k) 0 + (-1) ^ (spin u.1 + spin u.2 + spin w + w / (8 * dkind d)) * wv (half d (ncode d) u.2 u.1 w k) 0
  exact (h.out.got x made (.inr rfl) l m j).val fun _ _ _ => by rw [if_pos rfl, expand_eq, Nat.mul_div_right _ two_pos]; /-> x✝² : Z.Cap;  x✝ : x✝¹ < Z.vw V  ⊢ Val 99 1 (plus (half d (ncode d) u.1 u.2 w x✝¹) (flip … (half d (ncode d) u.2 u.1 w x✝¹))) (wv (half d (ncode d) u.1 u.2 w x✝¹) 0 + (-1) ^ (spin u.1 + spin u.2 + spin w + w / (8 * dkind d)) * wv (half d (ncode d) u.2 u.1 w x✝¹) 0) -/ exact .plus .word (.flip .word)

end Job
end
end Numerics

end

section -- K.Step

/-! A step computes `X A B B F`, as two sums with complementary weights. -/
namespace Numerics
open Finset Kag Job
noncomputable section
variable [Checked] {Z : Job} {a b c d e h i j k l m n o q s t u v w A G H V W X F F' t' : ℕ} {p : Two ℕ} {B B' T : Ten3} {r r' x x' y y' : ℝ} {φ ψ : ℕ → ℕ → ℕ} {σ τ : Two St} {ρ : St} {C R O : Lst}

theorem Job.Agree.trans {z} (x : Agree G (p, z.1)) (y : Agree G (p, z.2)) : Agree G z := fun n m => by have := x n m; have := y n m; dsimp only at *; /-> this✝ : (p.1 / n + p.2 / n + z.1.1 / n + z.1.2 / n) % 2 = 0;  this : (p.1 / n + p.2 / n + z.2.1 / n + z.2.2 / n) % 2 = 0  ⊢ (z.1.1 / n + z.1.2 / n + z.2.1 / n + z.2.2 / n) % 2 = 0 -/ omega
theorem agree_double {z} (h : G = 1 ∨ G = 2) : Agree (2 * G) z ↔ Agree G z ∧ Even (z.1.1 / (8 * G) + z.1.2 / (8 * G) + z.2.1 / (8 * G) + z.2.2 / (8 * G)) := by
  rcases h with rfl | rfl <;> simp [Agree, Nat.even_iff]
theorem sector_high {z} (h : G = 1 ∨ G = 2) (a : Agree G z) (e : Even (n + z.2.2 / (8 * G) + z.2.1 / (8 * G))) : sector G (2 * G) z / G % 2 = n % 2 := by
  have ⟨a, _, b⟩ := (sector_iff (G := G) (H := 2 * G) (by omega) (by omega)).2 ⟨a.mono, rfl⟩
  --> a : sector G (2 * G) z < max G (2 * G);  left✝ : chg z.1 G = sector G (2 * G) z % G
  --> b : chg z.2 (2 * G) = sector G (2 * G) z % (2 * G)
  rw [← b.trans (Nat.mod_eq_of_lt (by omega))]
  --> ⊢ chg z.2 (2 * G) / G % 2 = n % 2
  clear * - h e
  rcases h with rfl | rfl <;> simp [chg, charge, Nat.even_iff] at e ⊢ <;> omega
theorem under_zero : Under 0 v u := rank_lt v
theorem rank_an (h : u ∈ ents a) : rank u < an a := (of_mem h).2.1.lt
theorem Lives.get {x y z} (h : Lives (a, b) c G T) (n : T (x, y) z ≠ 0) :
    (Kag.ent a x ∈ ents a ∧ Kag.ent b y ∈ ents b ∧ Kag.ent c z ∈ ents c) ∧ Agree G ((Kag.ent a x, Kag.ent b y), Kag.ent c z, 0) :=
  (dom_legs.1 (h n)).imp_left fun h => ⟨h 0, h 1, h 2⟩
open Lean.Parser.Tactic in
macro "tiled" "[" h:simpLemma,* "]" l:(location)? : tactic => `(tactic| simp only [mem_dom, mem_ents2, grid, Lst.Has, en, en2, move, leg, twist, under_zero, rank_an, ents_zero, mem_singleton, Nat.reduceDiv, Nat.reduceMod,
  Nat.reduceEqDiff, one_ne_zero, ↓reduceIte, min_self, true_and, and_true, $h,*] $(l)?)

def kern (B T : Ten3) (s : St) (x a : Two St) : ℝ := ∑ q, B (x.1, a.1) q * ∑ r, T (q, r) s * B (x.2, a.2) r
def least (d : ℕ) (x : Two St) : ℕ := min (rank (Kag.ent (nc d) x.1)) (rank (Kag.ent (nc d) x.2))
def prism (φ : ℕ → ℕ → ℕ) (X A : ℕ) (B T : Ten3) : Ten3 := fun p s => ∑ x, nodeT X x p.1 * ∑ a, nodeT A a p.2 * (φ (least X x) (least A a) * kern B T s x a)
def share (H o n b : ℕ) : ℕ := if b < lim H n then o - 17 + if b < lim (H + (o - 17)) n then 1 else 0 else 0

theorem sum_mirror (f g : Two St → ℝ) : ∑ σ, (f σ + r * f σ.swap) * g σ = ∑ σ, f σ * (g σ + r * g σ.swap) := by
  simp only [add_mul, mul_add, sum_add_distrib]
  --> ⊢ ∑ x, f x * g x + ∑ x, r * f (Prod.swap x) * g x = ∑ x, f x * g x + ∑ x, f x * (r * g (Prod.swap x))
  exact congrArg _ (Fintype.sum_equiv (.prodComm ..) _ _ fun _ => by simp; /-> x✝ : St × St  ⊢ r * f x✝.swap * g x✝ = f x✝.swap * (r * g x✝) -/ ring)
theorem prism_half (m : Mirror s (8 * G) T) (x : dkind X = G) (a : dkind A = G) : let f x := ∑ a, halfT A a σ.2 * (φ (least X x) (least A a) * kern B T ρ x a)
    prism φ X A B T σ ρ = (1 + (-1) ^ (Kag.ent (np X) σ.1 / (8 * G) + Kag.ent (np A) σ.2 / (8 * G) + Kag.ent s ρ / (8 * G))) * ∑ x, halfT X x σ.1 * (f x + parity (np X) (8 * G) σ.1 * f x.swap) := by
  have k x (a : Two St) : kern B T ρ x a.swap = parity s (8 * G) ρ * kern B T ρ x.swap a := by
    simp only [kern, mul_sum, Prod.swap]
    --> ⊢ ∑ x_1, ∑ i, B (x.1, a.2) x_1 * (T (x_1, i) ρ * B (x.2, a.1) i) = ∑ x_1, ∑ i, parity s (8 * G) ρ * (B (x.2, a.1) x_1 * (T (x_1, i) ρ * B (x.1, a.2) i))
    exact sum_comm.trans (sum_congr rfl fun _ _ => sum_congr rfl fun _ _ => by rw [m]; /-> x✝² : x✝³ ∈ univ;  x✝ : x✝¹ ∈ univ  ⊢ B (x.1, a.2) x✝¹ * (parity s (8 * G) ρ * T (x✝³, x✝¹) ρ * B (x.2, a.1) x✝³) = parity s (8 * G) ρ * (B (x.2, a.1) x✝³ * (T (x✝³, x✝¹) ρ * B (x.1, a.2) x✝¹)) -/ ring)
  have l d (a : Two St) : least d a.swap = least d a := min_comm ..
  simp only [prism, nodeT_eq, sum_mirror, k, l, x, a, Prod.swap_swap]
  simp only [mul_sum, ← sum_add_distrib, pow_add, parity]
  exact sum_congr rfl fun _ _ => sum_congr rfl fun _ _ => by rcases neg_one_pow_eq_or ℝ (Kag.ent (np X) σ.1 / (8 * G)) with e | e <;> rw [e] <;> ring
theorem prism_add (h : ∀ a < 8192, ∀ b < 8192, φ a b + ψ a b = c) : prism φ X A B T σ ρ + prism ψ X A B T σ ρ = c * prism 1 X A B T σ ρ := by
  simp only [prism, mul_sum, ← sum_add_distrib, Pi.one_apply]
  --> ⊢ ∑ x, ∑ x_1, (nodeT X x σ.1 * (nodeT A x_1 σ.2 * (↑(φ (least X x) (least A x_1)) * kern B T ρ x x_1)) + nodeT X x σ.1 * (nodeT A x_1 σ.2 * (↑(ψ (least X x) (least A x_1)) * kern B T ρ x x_1))) = ∑ x, ∑ i, ↑c * (nodeT X x σ.1 * (nodeT A i σ.2 * (↑1 * kern B T ρ x i)))
  exact sum_congr rfl fun x _ => sum_congr rfl fun a _ => by rw [← h (least X x) (min_lt_of_left_lt (rank_lt _)) (least A a) (min_lt_of_left_lt (rank_lt _))]; push_cast; /-> x : Two St;  x✝¹ : x ∈ univ;  a : Two St;  x✝ : a ∈ univ  ⊢ nodeT X x σ.1 * (nodeT A a σ.2 * (↑(φ (least X x) (least A a)) * kern B T ρ x a)) + nodeT X x σ.1 * (nodeT A a σ.2 * (↑(ψ (least X x) (least A a)) * kern B T ρ x a)) = (↑(φ (least X x) (least A a)) + ↑(ψ (least X x) (least A a))) * (nodeT X x σ.1 * (nodeT A a σ.2 * (1 * kern B T ρ x a))) -/ ring
theorem prism_one (h : ∀ a < 8192, ∀ b < 8192, φ a b = 1) : prism φ X A B T σ ρ = prism 1 X A B T σ ρ :=
  mul_left_cancel₀ two_ne_zero ((two_mul _).trans (prism_add (c := 2) fun a x b y => by rw [h a x b y]))
theorem prism_swap (h : ∀ x a, kern B' T ρ a x = r * kern B T ρ x a) : prism φ A X B' T (σ.2, σ.1) ρ = r * prism (fun a b => φ b a) X A B T σ ρ := by
  simp only [prism, mul_sum]
  --> ⊢ ∑ x, ∑ i, nodeT A x σ.2 * (nodeT X i σ.1 * (↑(φ (least A x) (least X i)) * kern B' T ρ x i)) = ∑ x, ∑ i, r * (nodeT X x σ.1 * (nodeT A i σ.2 * (↑(φ (least A i) (least X x)) * kern B T ρ x i)))
  exact sum_comm.trans (sum_congr rfl fun _ _ => sum_congr rfl fun _ _ => by rw [h]; /-> x✝² : x✝³ ∈ univ;  x✝ : x✝¹ ∈ univ  ⊢ nodeT A x✝¹ σ.2 * (nodeT X x✝³ σ.1 * (↑(φ (least A x✝¹) (least X x✝³)) * (r * kern B T ρ x✝³ x✝¹))) = r * (nodeT X x✝³ σ.1 * (nodeT A x✝¹ σ.2 * (↑(φ (least A x✝¹) (least X x✝³)) * kern B T ρ x✝³ x✝¹))) -/ ring)

theorem times_eq {A f T T' σ} (φ : Two St → ℕ) (h : ∀ x, T (x, σ.2) ≠ 0 → T' (x, σ.1) ≠ 0 → f (en2 p x) (en A σ) = φ x) : times p A f T T' σ = ∑ x, φ x * (T (x, σ.2) * T' (x, σ.1)) :=
  sum_congr rfl fun x _ => mul_eq_mul_right_iff.2 (or_iff_not_imp_right.2 fun n => congrArg _ ((mul_ne_zero_iff.1 n).elim (h x)))
theorem dot_ne {I : Type} [Fintype I] {f g : I → ℝ} (h : ∑ i, f i * g i ≠ 0) : ∃ i, f i ≠ 0 ∧ g i ≠ 0 := by simpa using exists_ne_zero_of_sum_ne_zero h
theorem dot_congr {I : Type} [Fintype I] {f g g' : I → ℝ} (h : ∀ i, f i ≠ 0 → g i = g' i) : ∑ i, f i * g i = ∑ i, f i * g' i :=
  sum_congr rfl fun i _ => mul_eq_mul_left_iff.2 (or_iff_not_imp_right.2 (h i))
theorem div_ne (h : x / y ≠ 0) : x ≠ 0 := left_ne_zero_of_mul h
theorem lim_min : lim H (min a b) = min (lim H a) (lim H b) := Monotone.map_min fun _ _ _ => by unfold lim; /-> ⊢ (if H / 2 % 256 = 0 then 8192 else (H / 512 * x✝² - H % 2) / (H / 2 % 256)) ≤ if H / 2 % 256 = 0 then 8192 else (H / 512 * x✝¹ - H % 2) / (H / 2 % 256) -/ split_ifs <;> gcongr
theorem lt_lim (l : b < 8192) (e : h < 2) (z : m ≠ 0) : b < lim (2 * m + h) (a + 1) ↔ m % 256 * (b + 1) + h ≤ m / 256 * (a + 1) := by
  simp only [lim, show (2 * m + h) / 2 = m ∧ (2 * m + h) / 512 = m / 256 ∧ (2 * m + h) % 2 = h by omega]
  --> ⊢ (b < if m % 256 = 0 then 8192 else (m / 256 * (a + 1) - h) / (m % 256)) ↔ …
  split_ifs with k
  --> k : m % 256 = 0  ⊢ b < 8192 ↔ m % 256 * (b + 1) + h ≤ m / 256 * (a + 1)
  · rw [k, mul_add (m / _)]; /-> ⊢ b < 8192 ↔ 0 * (b + 1) + h ≤ m / 256 * a + m / 256 * 1 -/ omega
  --> k : ¬m % 256 = 0
  --> ⊢ b < (m / 256 * (a + 1) - h) / (m % 256) ↔ m % 256 * (b + 1) + h ≤ m / 256 * (a + 1)
  · rw [← Nat.add_one_le_iff, Nat.le_div_iff_mul_le (by omega), mul_comm, mul_add]; /-> ⊢ m % 256 * b + m % 256 * 1 ≤ m / 256 * (a + 1) - h ↔ m % 256 * b + m % 256 * 1 + h ≤ m / 256 * (a + 1) -/ omega

namespace Job

theorem From.fed {D T} (h : Z.From t 0 0 c o a b) (hw : 0 < w ∧ w ≤ 8) (st : Z.td (4 * Z.own t + 3) = s) (near : Near (move c (C.a, R.a)) D (Z.src w o a b s) T r x) (hd : ∀ z ∈ tiles C R k, D (move c z))
    (side : (o ≠ 0 → (move c (C.a, R.a)).2.2 = 0) ∧ (d = 15 ∨ d = 1 ∧ ∃ i, legs (C.a, R.a) i = 0) := by simp [move, leg, legs_eq, Fin.exists_fin_succ]) : Z.Fed w t C R k (fun σ => T (move c σ) / 2) 1 d r x := by
  simpa [Fed, twist] using h.single (h.feeds (A := (C.a, R.a)) hw st near hd ⟨two_pos, side⟩)
theorem FromBall.fed (h : Z.FromBall t c V q) (hw : 0 < w ∧ w ≤ 8) (v : Z.Held V w G a b p q T x) (e : move c (C.a, R.a) = (p, q, 0) ∧ C.a.2 = 0 := by exact ⟨rfl, rfl⟩) :
    Z.Fed w t C R k (fun σ => lift T (move c σ) / 2) 1 1 0 x :=
  h.src.fed hw h.stride (e.1 ▸ v.near h.code) (fun _ _ => trivial) ⟨by simp [e.1], .inr ⟨rfl, 1, e.2⟩⟩

theorem Product.thin (h : Z.Product l w 17 ⟨(a, 0), 2, an a, 0⟩ R O 0 b c) (P Q : St → Two St → ℝ) (fi : Z.Fed w l ⟨(a, 0), 2, an a, 0⟩ R 0 (fun σ => P σ.1.1 σ.2 * lit 0 σ.1.2 / 2) 1 1 0 x)
    (fo : Z.Fed w (l + 1) ⟨(a, 0), 2, an a, 0⟩ O b (fun σ => Q σ.1.1 σ.2 * lit 0 σ.1.2 / 2) 1 1 0 y)
    (m : ∀ u σ, en (O.a, R.a) σ ∈ tiles O R c → P u σ.2 ≠ 0 → Q u σ.1 ≠ 0 → ((Kag.ent a u, 0), en2 R.a σ.2) ∈ tiles ⟨(a, 0), 2, an a, 0⟩ R 0 ∧ ((Kag.ent a u, 0), en2 O.a σ.1) ∈ tiles ⟨(a, 0), 2, an a, 0⟩ O b) :
    Near (O.a, R.a) (grid O R c) (Z.res w l) (fun σ => (∑ u, P u σ.2 * Q u σ.1) / 4) (Z.perr l w 17 1 1 1 x 0 x 0 y) (Z.tnorm l) := by
  refine (h.sound fi fo (.inl (add_zero x).symm)).congr fun σ l => (times_eq (fun _ => 1) fun u p q => ?_).trans ?_
  --> h : Z.Product l✝ w 17 { a := (a, 0), G := 2, n := an a, c := 0 } R O 0 b c
  --> fi : Z.Fed w l✝ { a := (a, 0), G := 2, n := an a, c := 0 } R 0 (fun σ => P σ.1.1 σ.2 * lit 0 σ.1.2 / 2) 1 1 0 x
  --> fo : Z.Fed w (l✝ + 1) … O b … 1 1 0 y;  σ : Four St
  --> l : en (O.a, R.a) σ ∈ dom (O.a, R.a) (grid O R c);  u : Two St
  --> p : P (u, σ.2).1.1 (u, σ.2).2 * lit 0 (u, σ.2).1.2 / 2 ≠ 0
  --> q : Q (u, σ.1).1.1 (u, σ.1).2 * lit 0 (u, σ.1).1.2 / 2 ≠ 0
  --> ⊢ weight { a := (a, 0), G := 2, n := an a, c := 0 } R O 17 0 b (en2 { a := (a, 0), G := 2, n := an a, c := 0 }.a u) (en (O.a, R.a) σ) = 1
  · have k := m _ σ l (left_ne_zero_of_mul (div_ne p)) (left_ne_zero_of_mul (div_ne q))
    --> k : ((Kag.ent a (u, σ.2).1.1, 0), en2 R.a σ.2) ∈ tiles { a := (a, 0), G := 2, n := an a, c := 0 } R 0 ∧ ((Kag.ent a (u, σ.2).1.1, 0), en2 O.a σ.1) ∈ tiles { a := (a, 0), G := 2, n := an a, c := 0 } O b
    rw [en2, lit_ne (right_ne_zero_of_mul (div_ne p))]
    --> ⊢ weight … R O 17 0 b (Kag.ent ….1 u.1, 0) (en (O.a, R.a) σ) = 1
    exact weight_one.trans (if_pos k)
  --> h : Z.Product l✝ w 17 { a := (a, 0), G := 2, n := an a, c := 0 } R O 0 b c
  --> fi : Z.Fed w l✝ { a := (a, 0), G := 2, n := an a, c := 0 } R 0 (fun σ => P σ.1.1 σ.2 * lit 0 σ.1.2 / 2) 1 1 0 x
  --> fo : Z.Fed w (l✝ + 1) … O b … 1 1 0 y;  σ : Four St
  --> l : en (O.a, R.a) σ ∈ dom (O.a, R.a) (grid O R c)
  --> ⊢ ∑ x, ↑1 * (P (x, σ.2).1.1 (x, σ.2).2 * lit 0 (x, σ.2).1.2 / 2 * (Q (x, σ.1).1.1 (x, σ.1).2 * lit 0 (x, σ.1).1.2 / 2)) = (∑ u, P u σ.2 * Q u σ.1) / 4
  rw [Fintype.sum_prod_type, sum_div]
  --> ⊢ ∑ x, ∑ y, ↑1 * (P ((x, y), σ.2).1.1 ((x, y), σ.2).2 * lit 0 ((x, y), σ.2).1.2 / 2 * (Q ((x, y), σ.1).1.1 ((x, y), σ.1).2 * lit 0 ((x, y), σ.1).1.2 / 2)) = ∑ i, P i σ.2 * Q i σ.1 / 4
  exact sum_congr rfl fun u _ => by rw [← mul_one (_ / 4), ← sum_unit, mul_sum]; /-> u : St;  x✝ : u ∈ univ  ⊢ ∑ y, ↑1 * (P ((u, y), σ.2).1.1 ((u, y), σ.2).2 * lit 0 ((u, y), σ.2).1.2 / 2 * (Q ((u, y), σ.1).1.1 ((u, y), σ.1).2 * lit 0 ((u, y), σ.1).1.2 / 2)) = ∑ i, P u σ.2 * Q u σ.1 / 4 * (lit 0 i * lit 0 i) -/ exact sum_congr rfl fun _ _ => by push_cast; /-> x✝ : x✝¹ ∈ univ  ⊢ 1 * (P u σ.2 * lit 0 x✝¹ / 2 * (Q u σ.1 * lit 0 x✝¹ / 2)) = P u σ.2 * Q u σ.1 / 4 * (lit 0 x✝¹ * lit 0 x✝¹) -/ ring

theorem HalfOK.sound (ok : Z.HalfOK l w o h m G X A V W q s) (z : Z.Run) (hw : 0 < w ∧ w ≤ 8) (tx : IsTree F t X w G) (ta : IsTree F t' A w G) (hb : Z.Held V w 2 0 n p q B' x) (hf : Z.Held W w G 1 (8 * G) (q, q) s T y)
    (e : h = 0 ∧ p = (nc X, nc A) ∧ B = B' ∨ h = 1 ∧ p = (nc A, nc X) ∧ B = (B' ·.swap)) (op : OpLe (halfT X) r) (lt : q < 2 * ndat ∧ s < 2 * ndat ∧ l % 2 = 0) (ho : (o = 17 ∨ o = 18) ∧ 2 * m + h ≠ 0) :
    ∃ ε, ε / 2 + 6 * ulp (w - 1) * Z.tnorm (l + 12) = Z.herr l w o X A r x y ∧ Near ((s, np A), 0, np X) (grid ⟨(s, np A), 2 * G, an s, 0⟩ ⟨(0, np X), 2 * G, an 0, 0⟩ 0) (Z.res w (l + 12))
      (fun σ => prism (fun a => share (2 * m + h) o (a + 1)) X A B T (σ.2.2, σ.1.2) σ.1.1 * lit 0 σ.2.1 / 512) ε (Z.tnorm (l + 12)) := by
  have g : (Modulus G ∧ Modulus 2 ∧ Modulus (2 * G)) ∧ min G 2 = G ∧ min 2 G = G ∧ min G (2 * G) = G ∧ G ≤ 2 ∧ 8 * G ≠ 0 := by rcases tx.kind.2 with e | e <;> rw [e] <;> decide
  have mk {i o X Y G X' Y' G' n' c' X'' Y'' G'' n'' c'' a b c} (p : Z.WinOK (Z.lw (l + i)) X Y G ∧ Z.ListOK (l + i + 1) X' Y' G' n' c' ∧ Z.ListOK (l + i + 2) X'' Y'' G'' n'' c'' ∧ Z.ProdOK (l + i) w o X X' a b c)
      (k : _ ∧ _ ∧ _ ∧ _ ∧ i % 2 = 0) := Product.mk (p.1.sound k.1) (p.2.1.sound z k.2.1) (p.2.2.1.sound z k.2.2.1) p.2.2.2 z hw k.2.2.2.1 (by have := k.2.2.2.2; clear * - lt this; /-> i : ℕ;  this : i % 2 = 0  ⊢ (l + i + 1) % 2 = 1 -/ omega)
  have p := (⟨mk (i := 0) ok.p0, mk ok.p1, mk ok.p2, mk ok.p3⟩ : _ ∧ _ ∧ _ ∧ _)
  --> hb : Z.Held V w 2 0 n p✝ q B' x
  --> e : h = 0 ∧ p✝ = (nc X, nc A) ∧ B = B' ∨ h = 1 ∧ p✝ = (nc A, nc X) ∧ B = fun x => B' (Prod.swap x)
  simp only [g, lt, tx.ok.hc, tx.ok.hp, ta.ok.hc, ta.ok.hp, Nat.zero_lt_of_lt lt.1, ho, true_or, and_self, true_imp_iff, add_zero] at p
  obtain ⟨p0, p1, p2, p3⟩ := p
  --> hb : Z.Held V w 2 0 n p q B' x
  --> e : h = 0 ∧ p = (nc X, nc A) ∧ B = B' ∨ h = 1 ∧ p = (nc A, nc X) ∧ B = fun x => B' (Prod.swap x)
  --> p0 : Z.Product l w 17 { a := (nc A, 0), G := 2, n := an (nc A), c := 0 } { a := (nc X, q), G := 2, n := an (nc X), c := 0 } { a := (nc A, np A), G := G, n := nm A, c := 0 } 0 (nv A) (nv X + 4294967296 * (2 * m + h))
  --> p1 : Z.Product (l + 4) w 17 { a := (q, 0), G := 2, n := an q, c := 0 } { a := (s, q), G := G, n := an s, c := 0 } { a := (nc X, nc A), G := 2, n := an (nc X), c := nv X + 4294967296 * (2 * m + h) } 0 0 0
  --> p2 : Z.Product (l + 8) w o { a := (nc A, q), G := G, n := nm A, c := 0 } { a := (nc X, np A), G := G, n := an (nc X), c := 0 } { a := (nc X, s), G := G, n := an (nc X), c := 0 } (nv X + 4294967296 * (2 * m + h)) (nv X + 4294967296 * (2 * m + h)) (nv X)
  --> p3 : Z.Product (l + 12) w 17 { a := (nc X, nc X), G := G, n := an (nc X), c := nv X + 2207613190144 } { a := (0, np X), G := 2 * G, n := an 0, c := 0 } { a := (s, np A), G := 2 * G, n := an s, c := 0 } 0 0 0
  clear mk
  generalize 2 * m + h = H at *
  --> H : ℕ;  ho : (o = 17 ∨ o = 18) ∧ H ≠ 0;  p0 : Z.Product l w 17 … … … 0 (nv A) (nv X + 4294967296 * H)
  --> p1 : Z.Product (l + 4) w 17 … … { a := (nc X, nc A), G := 2, n := an (nc X), c := nv X + 4294967296 * H } 0 0 0
  --> p2 : Z.Product (l + 8) w o … … … (nv X + 4294967296 * H) (nv X + 4294967296 * H) (nv X)
  --> ⊢ ∃ ε, … ∧ Near ((s, np A), 0, np X) … (Z.res w (l + 12)) (fun σ => prism (fun a => share H o (a + 1)) X A B T (σ.2.2, σ.1.2) σ.1.1 * lit 0 σ.2.1 / 512) ε (Z.tnorm (l + 12))
  have ⟨lb, f0, f5⟩ : Lives (nc X, nc A) q 2 B ∧ Z.Fed w l ⟨(nc A, 0), 2, an (nc A), 0⟩ ⟨(nc X, q), 2, an (nc X), 0⟩ 0 (fun σ => lift B (move 114 σ) / 2) 1 1 0 x
      ∧ Z.Fed w (l + 5) ⟨(q, 0), 2, an q, 0⟩ ⟨(nc X, nc A), 2, an (nc X), nv X + WORD * H⟩ 0 (fun σ => lift B (move 78 σ) / 2) 1 1 0 x := by
    rcases e with ⟨rfl, rfl, rfl⟩ | ⟨rfl, rfl, rfl⟩ <;> refine ⟨fun _ _ _ n => ?_, ok.s0.1.fed hw hb, ok.s1.2.fed hw hb⟩ <;> tiled [(hb.lives.get n).1] <;> exact (hb.lives.get n).2.perm
  clear e
  have n0 := p0.thin (fun a u => B (u.1, a) u.2) (fun a u => halfT A (a, u.1) u.2) f0 (ok.s0.2.fed (T := lift (halfT A)) hw rfl (ta.near hw) fun _ _ => trivial) fun _ _ _ b a => by
    --> x✝² : St;  x✝¹ : Four St
    --> x✝ : en ({ a := (nc A, np A), G := G, n := nm A, c := 0 }.a, { a := (nc X, q), G := 2, n := an (nc X), c := 0 }.a) x✝¹ ∈ tiles { a := (nc A, np A), G := G, n := nm A, c := 0 } { a := (nc X, q), G := 2, n := an (nc X), c := 0 } (nv X + 4294967296 * H)
    --> b : B (x✝¹.2.1, x✝²) x✝¹.2.2 ≠ 0;  a : halfT A (x✝², x✝¹.1.1) x✝¹.1.2 ≠ 0
    --> ⊢ ((Kag.ent (nc A) x✝², 0), en2 { a := (nc X, q), G := 2, n := an (nc X), c := 0 }.a x✝¹.2) ∈ tiles { a := (nc A, 0), G := 2, n := an (nc A), c := 0 } { a := (nc X, q), G := 2, n := an (nc X), c := 0 } 0 ∧ ((Kag.ent (nc A) x✝², 0), en2 { a := (nc A, np A), G := G, n := nm A, c := 0 }.a x✝¹.1) ∈ tiles { a := (nc A, 0), G := 2, n := an (nc A), c := 0 } { a := (nc A, np A), G := G, n := nm A, c := 0 } (nv A)
    have ⟨m, c⟩ := ta.lives.get a
    --> ok : Z.HalfOK l w o h m✝ G X A V W q s
    --> m : Kag.ent (nc A) x✝² ∈ ents (nc A) ∧ Kag.ent (nc A) x✝¹.1.1 ∈ ents (nc A) ∧ Kag.ent (np A) x✝¹.1.2 ∈ ents (np A)
    --> c : Agree G ((Kag.ent (nc A) x✝², Kag.ent (nc A) x✝¹.1.1), Kag.ent (np A) x✝¹.1.2, 0)
    tiled [(lb.get b).1, m, g, (ta.mask m.1 (ta.hval_ne (three_ne a).1).1).1]
    --> ⊢ Agree 2 ((Kag.ent (nc A) x✝², 0), Kag.ent (nc X) x✝¹.2.1, Kag.ent q x✝¹.2.2) ∧ Agree G ((Kag.ent (nc A) x✝², 0), Kag.ent (nc A) x✝¹.1.1, Kag.ent (np A) x✝¹.1.2)
    exact ⟨(lb.get b).2.perm, c.perm⟩
  --> n0 : Near ({ a := (nc A, np A), G := G, n := nm A, c := 0 }.a, { a := (nc X, q), G := 2, n := an (nc X), c := 0 }.a) (grid { a := (nc A, np A), G := G, n := nm A, c := 0 } { a := (nc X, q), G := 2, n := an (nc X), c := 0 } (nv X + 4294967296 * H)) (Z.res w l) (fun σ => (∑ u, B (σ.2.1, u) σ.2.2 * halfT A (u, σ.1.1) σ.1.2) / 4) (Z.perr l w 17 1 1 1 x 0 x 0 (nnorm A)) (Z.tnorm l)
  have n1 := p1.thin (fun r u => T (u.2, r) u.1) (fun r u => B u r) (ok.s1.1.fed hw hf) f5 fun _ _ m f b => by
    --> ok : Z.HalfOK l w o h m✝ G X A V W q s;  x✝¹ : St;  x✝ : Four St
    --> m : en ({ a := (nc X, nc A), G := 2, n := an (nc X), c := nv X + 4294967296 * H }.a, { a := (s, q), G := G, n := an s, c := 0 }.a) x✝ ∈ tiles { a := (nc X, nc A), G := 2, n := an (nc X), c := nv X + 4294967296 * H } { a := (s, q), G := G, n := an s, c := 0 } 0
    --> f : T (x✝.2.2, x✝¹) x✝.2.1 ≠ 0;  b : B x✝.1 x✝¹ ≠ 0
    --> ⊢ ((Kag.ent q x✝¹, 0), en2 { a := (s, q), G := G, n := an s, c := 0 }.a x✝.2) ∈ tiles { a := (q, 0), G := 2, n := an q, c := 0 } { a := (s, q), G := G, n := an s, c := 0 } 0 ∧ ((Kag.ent q x✝¹, 0), en2 { a := (nc X, nc A), G := 2, n := an (nc X), c := nv X + 4294967296 * H }.a x✝.1) ∈ tiles { a := (q, 0), G := 2, n := an q, c := 0 } { a := (nc X, nc A), G := 2, n := an (nc X), c := nv X + 4294967296 * H } 0
    tiled [] at m
    --> m : ((Kag.ent (nc X) x✝.1.1 ∈ ents (nc X) ∧ Kag.ent (nc A) x✝.1.2 ∈ ents (nc A)) ∧ Kag.ent s x✝.2.1 ∈ ents s ∧ Kag.ent q x✝.2.2 ∈ ents q) ∧ (rank (Kag.ent (nc X) x✝.1.1) < an (nc X) ∧ Under (nv X + 4294967296 * H) (Kag.ent (nc A) x✝.1.2) (Kag.ent (nc X) x✝.1.1)) ∧ rank (Kag.ent s x✝.2.1) < an s ∧ Agree (min 2 G) ((Kag.ent (nc X) x✝.1.1, Kag.ent (nc A) x✝.1.2), Kag.ent s x✝.2.1, Kag.ent q x✝.2.2)
    tiled [m, (lb.get b).1, (hf.lives.get f).1, g]
    --> ⊢ Agree G ((Kag.ent q x✝¹, 0), Kag.ent s x✝.2.1, Kag.ent q x✝.2.2) ∧ Agree 2 ((Kag.ent q x✝¹, 0), Kag.ent (nc X) x✝.1.1, Kag.ent (nc A) x✝.1.2)
    exact ⟨(hf.lives.get f).2.perm, (lb.get b).2.perm⟩
  --> n1 : Near ({ a := (nc X, nc A), G := 2, n := an (nc X), c := nv X + 4294967296 * H }.a, { a := (s, q), G := G, n := an s, c := 0 }.a) (grid { a := (nc X, nc A), G := 2, n := an (nc X), c := nv X + 4294967296 * H } { a := (s, q), G := G, n := an s, c := 0 } 0) (Z.res w (l + 4)) (fun σ => (∑ u, T (σ.2.2, u) σ.2.1 * B σ.1 u) / 4) (Z.perr (l + 4) w 17 1 1 1 y 0 y 0 x) (Z.tnorm (l + 4))
  let N (x : Two St) := min (nwid (nv X) (rank (Kag.ent (nc X) x.1))) (nwid (nv X) (rank (Kag.ent (nc X) x.2)))
  have n2 := (p2.sound (d := 15) (k := 15) (ok.s2.1.src.fed hw ok.s2.1.stride n0 fun _ m => by tiled [g] at m; tiled [m, g]; /-> ok : Z.HalfOK l w o h m✝ G X A V W q s;  x✝ : Four ℕ;  m : ((x✝.1.1 ∈ ents (nc A) ∧ x✝.1.2 ∈ ents q) ∧ x✝.2.1 ∈ ents (nc X) ∧ x✝.2.2 ∈ ents (np A)) ∧ rank x✝.1.1 < nm A ∧ rank x✝.2.1 < an (nc X) ∧ Under (nv X + 4294967296 * H) x✝.1.1 x✝.2.1 ∧ Agree G x✝  ⊢ Agree G ((x✝.1.1, x✝.2.2), x✝.2.1, x✝.1.2) -/ exact m.2.2.2.2.perm)
    (ok.s2.2.src.fed hw ok.s2.2.stride n1 fun _ m => by tiled [g] at m; tiled [m, g]; exact m.2.2.2.2.perm) (.inl rfl)).congr
    (T' := fun σ => (∑ a, halfT A a σ.2.2 * (share H o (N (σ.2.1, σ.1.1)) (least A a) * kern B T σ.1.2 (σ.2.1, σ.1.1) a)) / 64) fun σ m => by
    --> ok : Z.HalfOK l w o h m✝ G X A V W q s;  σ : Four St
    --> m : en ({ a := (nc X, s), G := G, n := an (nc X), c := 0 }.a, { a := (nc X, np A), G := G, n := an (nc X), c := 0 }.a) σ ∈ dom ({ a := (nc X, s), G := G, n := an (nc X), c := 0 }.a, { a := (nc X, np A), G := G, n := an (nc X), c := 0 }.a) (grid { a := (nc X, s), G := G, n := an (nc X), c := 0 } { a := (nc X, np A), G := G, n := an (nc X), c := 0 } (nv X))
    --> ⊢ (long)
    refine (times_eq (fun u => share H o (N (σ.2.1, σ.1.1)) (rank (Kag.ent (nc A) u.1))) fun u n _ => ?_).trans ?_
    --> hb : Z.Held V w 2 0 n✝ p q B' x;  u : Two St
    --> n : (∑ u_1, B ((move 108 (u, σ.2)).2.1, u_1) (move 108 (u, σ.2)).2.2 * halfT A (u_1, (move 108 (u, σ.2)).1.1) (move 108 (u, σ.2)).1.2) / 4 / 2 ≠ 0
    --> x✝ : (∑ u_1, T ((move 114 (u, σ.1)).2.2, u_1) (move 114 (u, σ.1)).2.1 * B (move 114 (u, σ.1)).1 u_1) / 4 / 2 ≠ 0
    --> ⊢ (long)
    · tiled [] at m n
      --> m : ((Kag.ent (nc X) σ.1.1 ∈ ents (nc X) ∧ Kag.ent s σ.1.2 ∈ ents s) ∧ Kag.ent (nc X) σ.2.1 ∈ ents (nc X) ∧ Kag.ent (np A) σ.2.2 ∈ ents (np A)) ∧ rank (Kag.ent (nc X) σ.1.1) < an (nc X) ∧ rank (Kag.ent (nc X) σ.2.1) < an (nc X) ∧ Under (nv X) (Kag.ent (nc X) σ.1.1) (Kag.ent (nc X) σ.2.1) ∧ Agree G ((Kag.ent (nc X) σ.1.1, Kag.ent s σ.1.2), Kag.ent (nc X) σ.2.1, Kag.ent (np A) σ.2.2)
      --> n : (∑ x, B (σ.2.1, x) u.2 * halfT A (x, u.1) σ.2.2) / 4 / 2 ≠ 0  ⊢ (long)
      have ⟨_, b, a⟩ := dot_ne (div_ne (div_ne n))
      --> w✝ : St;  b : B (σ.2.1, w✝) u.2 ≠ 0;  a : halfT A (w✝, u.1) σ.2.2 ≠ 0  ⊢ (long)
      have ⟨l, c⟩ := ta.lives.get a
      --> ok : Z.HalfOK l✝ w o h m✝ G X A V W q s;  lt : q < 2 * ndat ∧ s < 2 * ndat ∧ l✝ % 2 = 0
      --> p3 : Z.Product (l✝ + 12) w 17 … … … 0 0 0
      --> p0 : Z.Product l✝ w 17 … … … 0 (nv A) (nv X + 4294967296 * H)
      --> p1 : Z.Product (l✝ + 4) w 17 … … … 0 0 0
      --> p2 : Z.Product (l✝ + 8) w o … … … (nv X + 4294967296 * H) (nv X + 4294967296 * H) (nv X)
      --> f0 : Z.Fed w l✝ … … 0 (fun σ => lift B (move 114 σ) / 2) 1 1 0 x
      --> f5 : Z.Fed w (l✝ + 5) … … 0 (fun σ => lift B (move 78 σ) / 2) 1 1 0 x
      --> n0 : Near … … (Z.res w l✝) … (Z.perr l✝ w 17 1 1 1 x 0 x 0 (nnorm A)) (Z.tnorm l✝)
      --> n1 : Near … … (Z.res w (l✝ + 4)) … (Z.perr (l✝ + 4) w 17 1 1 1 y 0 y 0 x) (Z.tnorm (l✝ + 4))
      --> l : Kag.ent (nc A) w✝ ∈ ents (nc A) ∧ Kag.ent (nc A) u.1 ∈ ents (nc A) ∧ Kag.ent (np A) σ.2.2 ∈ ents (np A)
      --> c : Agree G ((Kag.ent (nc A) w✝, Kag.ent (nc A) u.1), Kag.ent (np A) σ.2.2, 0)  ⊢ (long)
      have k : Agree G (en2 (nc A, q) u, en2 (nc X, np A) σ.2) ∧ Agree G (en2 (nc A, q) u, en2 (nc X, s) σ.1) := forall₂_and.1 fun n l => by
        --> ok : Z.HalfOK l✝¹ w o h m✝ G X A V W q s;  hb : Z.Held V w 2 0 n✝¹ p q B' x
        --> lt : q < 2 * ndat ∧ s < 2 * ndat ∧ l✝¹ % 2 = 0;  p3 : Z.Product (l✝¹ + 12) w 17 … … … 0 0 0
        --> p0 : Z.Product l✝¹ w 17 … … … 0 (nv A) (nv X + 4294967296 * H)
        --> p1 : Z.Product (l✝¹ + 4) w 17 … … … 0 0 0
        --> p2 : Z.Product (l✝¹ + 8) w o … … … (nv X + 4294967296 * H) (nv X + 4294967296 * H) (nv X)
        --> f0 : Z.Fed w l✝¹ … … 0 (fun σ => lift B (move 114 σ) / 2) 1 1 0 x
        --> f5 : Z.Fed w (l✝¹ + 5) … … 0 (fun σ => lift B (move 78 σ) / 2) 1 1 0 x
        --> n0 : Near … … (Z.res w l✝¹) … (Z.perr l✝¹ w 17 1 1 1 x 0 x 0 (nnorm A)) (Z.tnorm l✝¹)
        --> n1 : Near … … (Z.res w (l✝¹ + 4)) … (Z.perr (l✝¹ + 4) w 17 1 1 1 y 0 y 0 x) (Z.tnorm (l✝¹ + 4))
        --> n : ℕ;  l : (n = 8 ∨ n = 16) ∧ n ≤ 4 * G
        --> ⊢ ((en2 (nc A, q) u, en2 (nc X, np A) σ.2).1.1 / n + (en2 (nc A, q) u, en2 (nc X, np A) σ.2).1.2 / n + (en2 (nc A, q) u, en2 (nc X, np A) σ.2).2.1 / n + (en2 (nc A, q) u, en2 (nc X, np A) σ.2).2.2 / n) % 2 = 0 ∧ ((en2 (nc A, q) u, en2 (nc X, s) σ.1).1.1 / n + (en2 (nc A, q) u, en2 (nc X, s) σ.1).1.2 / n + (en2 (nc A, q) u, en2 (nc X, s) σ.1).2.1 / n + (en2 (nc A, q) u, en2 (nc X, s) σ.1).2.2 / n) % 2 = 0
        have := (⟨c n l, (lb.get b).2.mono g.2.2.2.2.1 n l, m.2.2.2.2 n l⟩ : _ ∧ _ ∧ _)
        clear * - this; dsimp only [en2] at *; omega
      tiled [] at k
      --> k : Agree G ((Kag.ent (nc A) u.1, Kag.ent q u.2), Kag.ent (nc X) σ.2.1, Kag.ent (np A) σ.2.2) ∧ Agree G ((Kag.ent (nc A) u.1, Kag.ent q u.2), Kag.ent (nc X) σ.1.1, Kag.ent s σ.1.2)
      --> ⊢ (long)
      tiled [weight, share, N, m, l, (lb.get b).1, k, (ta.mask l.1 (ta.hval_ne (three_ne a).1).1).1, add_assoc (nv X), ← mul_add, tx.under ho.2, tx.under (mt Nat.eq_zero_of_add_eq_zero_right ho.2), lim_min, lt_min_iff]
    --> ⊢ ∑ x, ↑(share H o (N (σ.2.1, σ.1.1)) (rank (Kag.ent (nc A) x.1))) * ((∑ u, B ((move 108 (x, σ.2)).2.1, u) (move 108 (x, σ.2)).2.2 * halfT A (u, (move 108 (x, σ.2)).1.1) (move 108 (x, σ.2)).1.2) / 4 / 2 * ((∑ u, T ((move 114 (x, σ.1)).2.2, u) (move 114 (x, σ.1)).2.1 * B (move 114 (x, σ.1)).1 u) / 4 / 2)) = (∑ a, halfT A a σ.2.2 * (↑(share H o (N (σ.2.1, σ.1.1)) (least A a)) * kern B T σ.1.2 (σ.2.1, σ.1.1) a)) / 64
    have k (f : St → ℕ) (P Q W : St → St → ℝ) : ∑ u : Two St, f u.1 * ((∑ a, P a u.2 * Q a u.1) / 4 / 2 * (W u.1 u.2 / 4 / 2)) = (∑ a : Two St, Q a.1 a.2 * (f a.2 * ∑ q, P a.1 q * W a.2 q)) / 64 := by
      rw [Fintype.sum_prod_type, Fintype.sum_prod_type_right]
      --> ⊢ ∑ x, ∑ y, ↑(f (x, y).1) * ((∑ a, P a (x, y).2 * Q a (x, y).1) / 4 / 2 * (W (x, y).1 (x, y).2 / 4 / 2)) = (∑ y, ∑ x, Q (x, y).1 (x, y).2 * (↑(f (x, y).2) * ∑ q, P (x, y).1 q * W (x, y).2 q)) / 64
      simp only [sum_div, sum_mul, mul_sum]
      --> ⊢ ∑ x, ∑ x_1, ∑ i, ↑(f x) * (P i x_1 * Q i x / 4 / 2 * (W x x_1 / 4 / 2)) = ∑ x, ∑ x_1, ∑ i, Q x_1 x * (↑(f x) * (P x_1 i * W x i)) / 64
      exact sum_congr rfl fun _ _ => sum_comm.trans (sum_congr rfl fun _ _ => sum_congr rfl fun _ _ => by ring)
    refine (k (fun b => share H o (N (σ.2.1, σ.1.1)) (rank (Kag.ent (nc A) b))) (fun a => B (σ.2.1, a)) (fun a b => halfT A (a, b) σ.2.2) fun b q => ∑ r, T (q, r) σ.1.2 * B (σ.1.1, b) r).trans (congrArg (· / _) (dot_congr fun a n => ?_))
    --> hb : Z.Held V w 2 0 n✝ p q B' x;  a : Two St;  n : halfT A (a.1, a.2) σ.2.2 ≠ 0
    --> ⊢ ↑(share H o (N (σ.2.1, σ.1.1)) (rank (Kag.ent (nc A) a.2))) * ∑ q, B (σ.2.1, a.1) q * ∑ r, T (q, r) σ.1.2 * B (σ.1.1, a.2) r = … * kern B T σ.1.2 (σ.2.1, σ.1.1) a
    rw [least, (ta.mask (ta.lives.get n).1.1 (ta.hval_ne (three_ne n).1).1).2.1]; /-> ⊢ … = ↑(share H o (N (σ.2.1, σ.1.1)) (rank (Kag.ent (nc A, nc A).2 (a.1, a.2).2))) * kern B T σ.1.2 (σ.2.1, σ.1.1) a -/ rfl
  have w1 {u v} : Under (nv X + 2207613190144) v u ↔ rank v < nwid (nv X) (rank u) := (tx.under (c := 514) (by simp)).trans (by simp [lim])
  have fo := ok.s3.2.1.src.double (d := 15) (g := (sector G (2 * G) · / G % 2)) (A := ((nc X, nc X), s, np A)) (D := grid ⟨(nc X, nc X), G, an (nc X), nv X + 2207613190144⟩ ⟨(s, np A), 2 * G, an s, 0⟩ 0)
    (ok.s3.2.1.src.feeds hw ok.s3.2.1.stride n2 (fun _ m => ?_) (by simp)) (ok.s3.2.2.src.feeds hw ok.s3.2.2.stride n2 (fun _ m => ?_) (by simp))
  rotate_left
  --> ok : Z.HalfOK l w o h m✝ G X A V W q s;  x✝ : Four ℕ
  --> m : x✝ ∈ dom ((nc X, nc X), s, np A) (grid { a := (nc X, nc X), G := G, n := an (nc X), c := nv X + 2207613190144 } { a := (s, np A), G := 2 * G, n := an s, c := 0 } 0)
  --> ⊢ grid { a := (nc X, s), G := G, n := an (nc X), c := 0 } { a := (nc X, np A), G := G, n := an (nc X), c := 0 } (nv X) (move 201 (twist 0 x✝))
  iterate 2 tiled [g, w1] at m; tiled [m, (tx.mask m.1.1.1 m.2.1.2).1]; exact m.2.2.2.perm
  simp only [← two_mul] at fo
  refine ⟨_, rfl, (p3.sound (ok.s3.1.fed (d := 1) hw rfl (tx.near hw) fun _ _ => trivial) fo (.inr ⟨rfl, opLe_iff.2 ⟨div_nonneg op.1 two_pos.le, fun v => ?_⟩⟩)).congr fun σ m => ?_⟩
  --> v : Two St → ℝ  ⊢ (long)
  all_goals have ins {x y} (n : lift (halfT X) (move 180 (x, y)) / 2 ≠ 0) : en ((nc X, nc X), 0, np X) (x, y) ∈ tiles ⟨(nc X, nc X), G, an (nc X), nv X + 2207613190144⟩ ⟨(0, np X), 2 * G, an 0, 0⟩ 0 := (by
    tiled [lift] at n
    have ⟨a, u⟩ := mul_ne_zero_iff.1 (div_ne n)
    tiled [g, w1, lit_ne u, (tx.lives.get a).1, tx.hval_ne (three_ne a).1]
    exact (tx.lives.get a).2.perm)
  --> ins : ∀ {x y : Two St}, lift (halfT X) (move 180 (x, y)) / 2 ≠ 0 → en ((nc X, nc X), 0, np X) (x, y) ∈ tiles { a := (nc X, nc X), G := G, n := an (nc X), c := nv X + 2207613190144 } { a := (0, np X), G := 2 * G, n := an 0, c := 0 } 0
  --> ⊢ (long)
  · grw [div_pow, div_mul_eq_mul_div, ← (opLe_iff.1 op).2 v, ← one_mul (_ / _), ← sum_unit, Fintype.sum_prod_type, sum_div, sum_mul_sum]
    refine sum_le_sum fun _ _ => sum_le_sum fun _ _ => le_of_eq ?_
    --> x✝³ : St;  x✝² : x✝³ ∈ univ;  x✝¹ : St;  x✝ : x✝¹ ∈ univ  ⊢ (long)
    simp only [Matrix.of_apply, fun x y => ite_eq_left_iff.2 fun n => (not_imp_comm.1 (@ins x y) n).symm]
    --> ⊢ (∑ x, v x * (lift (halfT X) (move 180 (x, x✝³, x✝¹)) / 2)) ^ 2 = lit 0 x✝³ * lit 0 x✝³ * ((∑ i, v i * halfT X i x✝¹) ^ 2 / 2 ^ 2)
    tiled [lift, mul_div, ← mul_assoc, ← sum_div, ← sum_mul]; /-> ⊢ ((∑ i, v i * halfT X (i.1, i.2) x✝¹) * lit 0 x✝³ / 2) ^ 2 = lit 0 x✝³ * lit 0 x✝³ * (∑ i, v i * halfT X i x✝¹) ^ 2 / 2 ^ 2 -/ ring
  --> ok : Z.HalfOK l w o h m✝ G X A V W q s;  σ : Four St
  --> m : en ({ a := (s, np A), G := 2 * G, n := an s, c := 0 }.a, { a := (0, np X), G := 2 * G, n := an 0, c := 0 }.a) σ ∈ dom ({ a := (s, np A), G := 2 * G, n := an s, c := 0 }.a, { a := (0, np X), G := 2 * G, n := an 0, c := 0 }.a) (grid { a := (s, np A), G := 2 * G, n := an s, c := 0 } { a := (0, np X), G := 2 * G, n := an 0, c := 0 } 0)
  --> ins : ∀ {x y : Two St}, lift (halfT X) (move 180 (x, y)) / 2 ≠ 0 → en ((nc X, nc X), 0, np X) (x, y) ∈ tiles { a := (nc X, nc X), G := G, n := an (nc X), c := nv X + 2207613190144 } { a := (0, np X), G := 2 * G, n := an 0, c := 0 } 0
  --> ⊢ (long)
  tiled [] at m
  --> m : ((Kag.ent s σ.1.1 ∈ ents s ∧ Kag.ent (np A) σ.1.2 ∈ ents (np A)) ∧ Kag.ent 0 σ.2.1 = 0 ∧ Kag.ent (np X) σ.2.2 ∈ ents (np X)) ∧ rank (Kag.ent s σ.1.1) < an s ∧ rank (Kag.ent 0 σ.2.1) < an 0 ∧ Agree (2 * G) ((Kag.ent s σ.1.1, Kag.ent (np A) σ.1.2), Kag.ent 0 σ.2.1, Kag.ent (np X) σ.2.2)
  --> ⊢ (long)
  have ⟨c, e⟩ := (agree_double (z := ((Kag.ent (np X) σ.2.2, Kag.ent (np A) σ.1.2), Kag.ent s σ.1.1, Kag.ent 0 σ.2.1)) tx.kind.2).1 m.2.2.2.perm
  --> c : Agree G ((Kag.ent (np X) σ.2.2, Kag.ent (np A) σ.1.2), Kag.ent s σ.1.1, Kag.ent 0 σ.2.1)
  --> e : Even (((Kag.ent (np X) σ.2.2, Kag.ent (np A) σ.1.2), Kag.ent s σ.1.1, Kag.ent 0 σ.2.1).1.1 / (8 * G) + ((Kag.ent (np X) σ.2.2, Kag.ent (np A) σ.1.2), Kag.ent s σ.1.1, Kag.ent 0 σ.2.1).1.2 / (8 * G) + ((Kag.ent (np X) σ.2.2, Kag.ent (np A) σ.1.2), Kag.ent s σ.1.1, Kag.ent 0 σ.2.1).2.1 / (8 * G) + ((Kag.ent (np X) σ.2.2, Kag.ent (np A) σ.1.2), Kag.ent s σ.1.1, Kag.ent 0 σ.2.1).2.2 / (8 * G))
  --> ⊢ (long)
  simp only [m.1, Nat.zero_div, add_zero] at c e
  --> c : Agree G ((Kag.ent (np X) σ.2.2, Kag.ent (np A) σ.1.2), Kag.ent s σ.1.1, 0)
  --> e : Even (Kag.ent (np X) σ.2.2 / (8 * G) + Kag.ent (np A) σ.1.2 / (8 * G) + Kag.ent s σ.1.1 / (8 * G))
  --> ⊢ (long)
  have ag {x} (n : halfT X x σ.2.2 ≠ 0) : Agree G (en2 (nc X, nc X) x, en2 (s, np A) σ.1) := by unfold en2; /-> ⊢ Agree G ((Kag.ent (nc X, nc X).1 x.1, Kag.ent (nc X, nc X).2 x.2), Kag.ent (s, np A).1 σ.1.1, Kag.ent (s, np A).2 σ.1.2) -/ exact .trans (p := (Kag.ent (np X) σ.2.2, 0)) (tx.lives.get n).2.perm c.perm
  refine (times_eq (fun _ => 1) fun u n _ => weight_one.trans (if_pos ⟨ins n, ?_⟩)).trans ?_
  swap
  --> hb : Z.Held V w 2 0 n✝ p q B' x;  u : Two St;  n : lift (halfT X) (move 180 (u, σ.2)) / 2 ≠ 0
  --> ⊢ (en2 { a := (nc X, nc X), G := G, n := an (nc X), c := nv X + 2207613190144 }.a u, (en (….a, ….a) σ).1) ∈ tiles { a := (nc X, nc X), G := G, n := an (nc X), c := nv X + 2207613190144 } { a := (s, np A), G := 2 * G, n := an s, c := 0 } 0
  · have a : halfT X u σ.2.2 ≠ 0 := left_ne_zero_of_mul (div_ne n)
    tiled [g, w1, m, (tx.lives.get a).1, tx.hval_ne (three_ne a).1]
    --> ⊢ Agree G ((Kag.ent (nc X) u.1, Kag.ent (nc X) u.2), Kag.ent s σ.1.1, Kag.ent (np A) σ.1.2)
    exact ag a
  rw [prism_half (hf.mirror g.2.2.2.2.2 rfl) tx.kind.1 ta.kind.1, e.neg_one_pow, mul_sum, sum_mul, sum_div]
  refine sum_congr rfl fun u _ => ?_
  --> u : Two St;  x✝ : u ∈ univ  ⊢ (long)
  by_cases n : halfT X u σ.2.2 = 0
  --> hb : Z.Held V w 2 0 n✝ p q B' x;  n : halfT X u σ.2.2 = 0  ⊢ (long)
  · tiled [lift, n, zero_mul, mul_zero, zero_div]
  --> hb : Z.Held V w 2 0 n✝ p q B' x;  n : ¬halfT X u σ.2.2 = 0  ⊢ (long)
  have k : sector G (2 * G) (en ((nc X, nc X), s, np A) (u, σ.1)) / G % 2 = Kag.ent (np X) σ.2.2 / (8 * G) % 2 := sector_high tx.kind.2 (ag n) e
  have l : N u = least X u + 1 := by simp only [N, least, (tx.mask (tx.lives.get n).1.1 (tx.hval_ne (three_ne n).1).1).2]
  simp only [k, zero_mul, one_mul, ← neg_one_pow_eq_pow_mod_two]
  tiled [lift, parity, Prod.swap, show N (u.2, u.1) = N u from min_comm .., show least X (u.2, u.1) = least X u from min_comm .., l]
  ring

theorem FromResult.last {D S g} (ok : Z.FromResult t n h 54 l) (hw : 0 < w ∧ w ≤ 8) (e : h < 2 ∧ twist h D = ((a, b), s, 0))
    (near : Near ((s, b), 0, a) (grid ⟨(s, b), G, an s, 0⟩ ⟨(0, a), G, an 0, 0⟩ 0) (Z.res w l) (fun σ => S (σ.2.2, σ.1.2) σ.1.1 * lit 0 σ.2.1 / 512) r x) :
    Z.Feeds 98 w (Z.source · (Z.own t)) g D (Agree G) (fun σ => (-1) ^ (h * g (en D σ)) * (lift S (twist h σ) / 512 / 2)) 1 1 r x := by
  rw [show ((s, b), 0, a) = move 54 (twist h D) from congrArg (move 54) e.2.symm] at near
  --> near : Near (move 54 (twist h D)) … (Z.res w l) … r x
  refine ok.src.feeds (A := D) hw ok.stride near (fun z m => ?_) ⟨e.1, by simp, .inr ⟨rfl, 3, congrArg (·.2.2) e.2⟩⟩
  --> z : Four ℕ;  m : z ∈ dom D (Agree G)
  --> ⊢ grid { a := (s, b), G := G, n := an s, c := 0 } { a := (0, a), G := G, n := an 0, c := 0 } 0 (move 54 (twist h z))
  obtain ⟨l, e⟩ := e
  --> ok : Z.FromResult t n h 54 l✝;  near : Near (move 54 (twist h D)) … (Z.res w l✝) … r x;  l : h < 2
  --> e : twist h D = ((a, b), s, 0)
  interval_cases h <;> tiled [Prod.ext_iff] at e <;> tiled [e] at m <;> tiled [m] <;> exact m.2.perm fun _ => by rw [m.1.2.2]; ring1

theorem StepOK.sound {f} (ok : Z.StepOK i F f V m G X A q s) (z : Z.Run) (tw : Z.Twig V (np X, np A) s) (made : ∀ {j i}, i < Z.vsz V j → Z.Made V 10 j i)
    (hb : Z.Held (Z.val i (xa f 0)) (Z.vw V) 2 0 (32 * ind m 0) (nc X, nc A) q B x) (hf : Z.Held (Z.val i (xa f 1)) (Z.vw V) G 1 (8 * G) (q, q) s T y) (ox : OpLe (halfT X) r) (oa : OpLe (halfT A) r') :
    nrm (lift fun σ ρ => Z.ballT V (np X, np A) s σ ρ - prism 1 X A B T σ ρ / 2 ^ (9 + min m 1)) ≤ (if m = 0 then 2 * Z.herr (16 * Z.hp V) (Z.vw V) 18 X A r x y
      else (if m / 256 = 0 then 0 else Z.herr (16 * Z.hp V) (Z.vw V) 17 X A r x y) + if m % 256 = 0 then 0 else Z.herr (16 * (Z.hp (V + 1) - 1)) (Z.vw V) 17 A X r' x y) + Z.vroot V * (2 * tick (Z.vw V)) := by
  have g := ok.x.kind.2
  --> g : G = 1 ∨ G = 2
  have hw := tw.words
  --> hw : 0 < Z.vw V ∧ Z.vw V ≤ 8
  have lt {n} := And.intro ok.bond.legs.x.lt (And.intro ok.bond.legs.z.lt (by omega : 16 * n % 2 = 0))
  --> lt : ∀ {n : ℕ}, q < 2 * ndat ∧ s < 2 * ndat ∧ 16 * n % 2 = 0
  generalize hr : ite (m = 0) (_ : ℝ) _ = R
  --> R : ℝ
  --> hr : (if m = 0 then 2 * Z.herr (16 * Z.hp V) (Z.vw V) 18 X A r x y else (if m / 256 = 0 then 0 else Z.herr (16 * Z.hp V) (Z.vw V) 17 X A r x y) + if m % 256 = 0 then 0 else Z.herr (16 * (Z.hp (V + 1) - 1)) (Z.vw V) 17 A X r' x y) = R
  --> ⊢ … ≤ R + Z.vroot V * (2 * tick (Z.vw V))
  have ⟨n, ε, δ, S, fd, l, e, eq⟩ : ∃ n ε δ S, Z.Feeds 99 (Z.vw V) (Z.sources · (Z.own (16 * Z.hp V + 15))) (fun z => ind m 0 * (z.2.1 / 32 % 2)) ((np X, np A), s, 0) (Agree (2 * G)) S n 1 ε δ
      ∧ n ≤ 2 ∧ ε / 2 + 6 * ulp (Z.vw V - 1) * δ = R ∧ ∀ σ, S σ = lift (prism 1 X A B T) σ / 2 ^ (9 + min m 1) := by
    subst hr
    --> ⊢ ∃ n ε δ S, … ∧ n ≤ 2 ∧ (ε / 2 + 6 * ulp (Z.vw V - 1) * δ = if m = 0 then 2 * Z.herr (16 * Z.hp V) (Z.vw V) 18 X A r x y else (if m / 256 = 0 then 0 else Z.herr (16 * Z.hp V) (Z.vw V) 17 X A r x y) + if m % 256 = 0 then 0 else Z.herr (16 * (Z.hp (V + 1) - 1)) (Z.vw V) 17 A X r' x y) ∧ …
    obtain rfl | e := eq_or_ne m 0
    --> ok : Z.StepOK i F f V 0 G X A q s
    --> hb : Z.Held (Z.val i (xa f 0)) (Z.vw V) 2 0 (32 * ind 0 0) (nc X, nc A) q B x
    --> ⊢ ∃ n ε δ S, Z.Feeds 99 (Z.vw V) … (fun z => ind 0 0 * (z.2.1 / 32 % 2)) ((np X, np A), s, 0) (Agree (2 * G)) S n 1 ε δ ∧ n ≤ 2 ∧ (ε / 2 + 6 * ulp (Z.vw V - 1) * δ = if 0 = 0 then … else (if 0 / 256 = 0 then 0 else …) + if 0 % 256 = 0 then 0 else …) ∧ ∀ (σ : Four St), S σ = lift (prism 1 X A B T) σ / 2 ^ (9 + min 0 1)
    · obtain ⟨rfl, h, a, b⟩ := ok.gram rfl
      --> tw : Z.Twig V (np A, np A) s;  ox : OpLe (halfT A) r;  ok : Z.StepOK i F f V 0 G A A q s
      --> hb : Z.Held (Z.val i (xa f 0)) (Z.vw V) 2 0 (32 * ind 0 0) (nc A, nc A) q B x
      --> h : Z.HalfOK (16 * Z.hp V) (Z.vw V) 18 0 257 G A A (Z.val i (xa f 0)) (Z.val i (xa f 1)) q s
      --> a : Z.FromResult (16 * Z.hp V + 15) (1 + Z.own (16 * Z.hp V + 7)) 0 54 (16 * Z.hp V + 12)
      --> b : Z.FromResult (16 * Z.hp V + 7) 0 1 54 (16 * Z.hp V + 12)  ⊢ (long)
      have ⟨_, e, n⟩ := h.sound z hw ok.x ok.a hb hf (.inl ⟨rfl, rfl, rfl⟩) ox lt (by decide)
      --> e : w✝ / 2 + 6 * ulp (Z.vw V - 1) * Z.tnorm (16 * Z.hp V + 12) = Z.herr (16 * Z.hp V) (Z.vw V) 18 A A r x y
      --> n : Near ((s, np A), 0, np A) (grid { a := (s, np A), G := 2 * G, n := an s, c := 0 } { a := (0, np A), G := 2 * G, n := an 0, c := 0 } 0) (Z.res (Z.vw V) (16 * Z.hp V + 12)) (fun σ => prism (fun a => share (2 * 257 + 0) 18 (a + 1)) A A B T (σ.2.2, σ.1.2) σ.1.1 * lit 0 σ.2.1 / 512) w✝ (Z.tnorm (16 * Z.hp V + 12))
      --> ⊢ (long)
      refine ⟨_, _, _, _, a.src.double (a.last hw ⟨two_pos, rfl⟩ n) (b.last hw ⟨one_lt_two, rfl⟩ n), le_rfl, by rw [if_pos rfl, ← e]; ring, fun σ => ?_⟩
      --> σ : Four St
      --> ⊢ (-1) ^ (0 * (ind 0 0 * ((en ((np A, np A), s, 0) σ).2.1 / 32 % 2))) * (lift (prism (fun a => share (2 * 257 + 0) 18 (a + 1)) A A B T) (twist 0 σ) / 512 / 2) + (-1) ^ (1 * (ind 0 0 * ((en ((np A, np A), s, 0) σ).2.1 / 32 % 2))) * (lift (prism (fun a => share (2 * 257 + 0) 18 (a + 1)) A A B T) (twist 1 σ) / 512 / 2) = lift (prism 1 A A B T) σ / 2 ^ (9 + min 0 1)
      tiled [lift, ind, Nat.zero_min, zero_mul, one_mul, ← neg_one_pow_eq_pow_mod_two]
      --> ⊢ (-1) ^ 0 * (prism … A A B T σ.1 σ.2.1 * lit 0 σ.2.2 / 512 / 2) + (-1) ^ (Kag.ent s σ.2.1 / 32) * (prism … A A B T (σ.1.2, σ.1.1) σ.2.1 * lit 0 σ.2.2 / 512 / 2) = prism 1 A A B T σ.1 σ.2.1 * lit 0 σ.2.2 / 2 ^ (9 + 0)
      rw [prism_swap (σ := σ.1) (B := B) (r := parity s 32 σ.2.1) fun x a => ?_]
      --> ⊢ … + (-1) ^ (Kag.ent s σ.2.1 / 32) * (parity s 32 σ.2.1 * prism (fun a b => share (2 * 257 + 0) 18 (b + 1) a) A A B T σ.1 σ.2.1 * lit 0 σ.2.2 / 512 / 2) = …
      · linear_combination (norm := (unfold parity; ring_nf)) lit 0 σ.2.2 / 1024 * (@prism_add _ 2 A A B T (fun a => share 514 18 (a + 1)) (fun a b => share 514 18 (b + 1) a) σ.1 σ.2.1 (fun a _ b _ => by
          --> a : ℕ;  x✝¹ : a < 8192;  b : ℕ;  x✝ : b < 8192  ⊢ share 514 18 (a + 1) b + share 514 18 (b + 1) a = 2
          simp [share, lim]; split_ifs <;> omega) + prism (fun a b => share 514 18 (b + 1) a) A A B T σ.1 σ.2.1 * sign_sq (Kag.ent s σ.2.1 / 32))
      --> hb : Z.Held (Z.val i (xa f 0)) (Z.vw V) 2 0 (32 * ind 0 0) (nc A, nc A) q B x✝
      --> e : w✝ / 2 + 6 * ulp (Z.vw V - 1) * Z.tnorm (16 * Z.hp V + 12) = Z.herr (16 * Z.hp V) (Z.vw V) 18 A A r x✝ y
      --> x a : Two St  ⊢ kern B T σ.2.1 a x = parity s 32 σ.2.1 * kern B T σ.2.1 x a
      simp only [kern, mul_sum, hb.mirror (by decide) rfl a.1, hb.mirror (by decide) rfl a.2]
      --> ⊢ ∑ x_1, ∑ i, parity q (32 * ind 0 0) x_1 * B (x.1, a.1) x_1 * (T (x_1, i) σ.2.1 * (parity q (32 * ind 0 0) i * B (x.2, a.2) i)) = ∑ x_1, ∑ i, parity s 32 σ.2.1 * (B (x.1, a.1) x_1 * (T (x_1, i) σ.2.1 * B (x.2, a.2) i))
      refine sum_congr rfl fun u _ => sum_congr rfl fun v _ => ?_
      --> hb : Z.Held (Z.val i (xa f 0)) (Z.vw V) 2 0 (32 * ind 0 0) (nc A, nc A) q B x✝²
      --> e : w✝ / 2 + 6 * ulp (Z.vw V - 1) * Z.tnorm (16 * Z.hp V + 12) = Z.herr (16 * Z.hp V) (Z.vw V) 18 A A r x✝² y
      --> u : St;  x✝¹ : u ∈ univ;  v : St;  x✝ : v ∈ univ
      --> ⊢ parity q (32 * ind 0 0) u * B (x.1, a.1) u * (T (u, v) σ.2.1 * (parity q (32 * ind 0 0) v * B (x.2, a.2) v)) = parity s 32 σ.2.1 * (B (x.1, a.1) u * (T (u, v) σ.2.1 * B (x.2, a.2) v))
      by_cases n : T (u, v) σ.2.1 = 0
      --> n : T (u, v) σ.2.1 = 0
      · simp [n]
      --> n : ¬T (u, v) σ.2.1 = 0
      simp only [parity, ← neg_one_pow_congr (Nat.even_add.1 (hf.even n rfl)), ind, if_true]; /-> ⊢ (-1) ^ (Kag.ent q u / (32 * 1)) * B (x.1, a.1) u * (T (u, v) σ.2.1 * ((-1) ^ (Kag.ent q v / (32 * 1)) * B (x.2, a.2) v)) = (-1) ^ (Kag.ent q u / 32 + Kag.ent q v / 32) * … -/ ring
    --> e : m ≠ 0
    have m' : (m % 256 * 256 + m / 256) % 256 = m / 256 ∧ (m % 256 * 256 + m / 256) / 256 = m % 256 ∧ m % 256 * 256 + m / 256 ≠ 0 ∧ min m 1 = 1 := by have := ok.mode.1; clear * - this e; /-> this : m < 65536 -/ omega
    let P a b := m % 256 * (b + 1) ≤ m / 256 * (a + 1)
    have s0 a b (l : b < 8192) : share (2 * m + 0) 17 (a + 1) b = if P a b then 1 else 0 := ite_congr (propext (lt_lim l two_pos e)) (fun h => congrArg _ (if_pos ((lt_lim l two_pos e).2 h))) fun _ => rfl
    have s1 a b (l : a < 8192) : share (2 * (m % 256 * 256 + m / 256) + 1) 17 (b + 1) a = if P a b then 0 else 1 := by
      simp +contextual only [share, Nat.sub_self, add_zero, lt_lim l one_lt_two m'.2.2.1, m', P, ← not_lt (b := _ + 1), Nat.lt_succ_iff, ite_not, if_false]
    have fst k := (ok.fst k).1.sound z hw ok.x ok.a hb hf (.inl ⟨rfl, rfl, rfl⟩) ox lt ⟨.inl rfl, mul_ne_zero two_ne_zero e⟩
    have snd k := (ok.snd k).1.sound z hw ok.a ok.x hb hf (.inr ⟨rfl, rfl, rfl⟩) oa lt ⟨.inl rfl, Nat.succ_ne_zero _⟩
    have sw φ σ ρ := @prism_swap _ A X B (B ·.swap) T 1 φ σ ρ fun _ _ => (one_mul _).symm
    --> sw : ∀ (φ : ℕ → ℕ → ℕ) (σ : Two St) (ρ : St), prism φ A X (fun x => B (Prod.swap x)) T (σ.2, σ.1) ρ = 1 * prism (fun a b => φ b a) X A B T σ ρ
    simp only [e, m', if_false]
    --> ⊢ ∃ n ε δ S, … ∧ n ≤ 2 ∧ (ε / 2 + 6 * ulp (Z.vw V - 1) * δ = …) ∧ ∀ (σ : Four St), S σ = lift (prism 1 X A B T) σ / 2 ^ (9 + 1)
    split_ifs with a b b
    --> a : m / 256 = 0;  b : m % 256 = 0
    --> ⊢ ∃ n ε δ S, … ∧ n ≤ 2 ∧ ε / 2 + 6 * ulp (Z.vw V - 1) * δ = 0 + 0 ∧ …
    · omega
    --> a : m / 256 = 0;  b : ¬m % 256 = 0
    --> ⊢ ∃ n ε δ S, … ∧ n ≤ 2 ∧ ε / 2 + 6 * ulp (Z.vw V - 1) * δ = 0 + … ∧ …
    · have ⟨_, e, n⟩ := snd b
      --> e : w✝ / 2 + 6 * ulp (Z.vw V - 1) * Z.tnorm (16 * (Z.hp (V + 1) - 1) + 12) = Z.herr (16 * (Z.hp (V + 1) - 1)) (Z.vw V) 17 A X r' x y
      --> n : Near ((s, np X), 0, np A) (grid { a := (s, np X), G := 2 * G, n := an s, c := 0 } { a := (0, np A), G := 2 * G, n := an 0, c := 0 } 0) (Z.res (Z.vw V) (16 * (Z.hp (V + 1) - 1) + 12)) (fun σ => prism (fun a => share (2 * (m % 256 * 256 + m / 256) + 1) 17 (a + 1)) A X (fun x => B (Prod.swap x)) T (σ.2.2, σ.1.2) σ.1.1 * lit 0 σ.2.1 / 512) w✝ (Z.tnorm (16 * (Z.hp (V + 1) - 1) + 12))
      rw [← ok.mode.2 a]
      --> ⊢ ∃ n ε δ S, Z.Feeds 99 (Z.vw V) (fun x => Z.sources x (Z.own (16 * (Z.hp (V + 1) - 1) + 15))) … ((np X, np A), s, 0) (Agree (2 * G)) S n 1 ε δ ∧ …
      refine ⟨_, _, _, _, (ok.snd b).2.src.single ((ok.snd b).2.last hw ⟨one_lt_two, rfl⟩ n), one_le_two, by rw [← e]; ring, fun σ => ?_⟩
      --> σ : Four St
      --> ⊢ (-1) ^ (1 * (ind m 0 * ((en ((np X, np A), s, 0) σ).2.1 / 32 % 2))) * (lift (prism (fun a => share (2 * (m % 256 * 256 + m / 256) + 1) 17 (a + 1)) A X (fun x => B (Prod.swap x)) T) (twist 1 σ) / 512 / 2) = …
      tiled [lift, sw]
      --> ⊢ (-1) ^ (1 * (ind m 0 * (Kag.ent s σ.2.1 / 32 % 2))) * (1 * prism (fun a b => share (2 * (m % 256 * 256 + m / 256) + 1) 17 (b + 1) a) X A B T σ.1 σ.2.1 * lit 0 σ.2.2 / 512 / 2) = prism 1 X A B T σ.1 σ.2.1 * lit 0 σ.2.2 / 2 ^ (9 + 1)
      rw [prism_one fun _ l _ _ => (s1 _ _ l).trans (if_neg (by simp [P, a, b]))]
      --> ⊢ … * (1 * prism 1 X A B T σ.1 σ.2.1 * lit 0 σ.2.2 / 512 / 2) = …
      simp [ind, ‹m ≠ 0›]; /-> ⊢ prism 1 X A B T σ.1 σ.2.1 * lit 0 σ.2.2 / 512 / 2 = prism 1 X A B T σ.1 σ.2.1 * lit 0 σ.2.2 / 2 ^ 10 -/ ring
    --> a : ¬m / 256 = 0;  b : m % 256 = 0
    --> ⊢ ∃ n ε δ S, … ∧ n ≤ 2 ∧ ε / 2 + 6 * ulp (Z.vw V - 1) * δ = … + 0 ∧ …
    all_goals have ⟨_, e, n⟩ := fst a; have h := (ok.fst a).2; simp only [b, ↓reduceIte] at h; have f := fun g => h.last (g := g) (D := ((np X, np A), s, 0)) hw ⟨two_pos, rfl⟩ n
    --> ok : Z.StepOK i F f✝ V m G X A q s
    --> hb : Z.Held (Z.val i (xa f✝ 0)) (Z.vw V) 2 0 (32 * ind m 0) (nc X, nc A) q B x
    --> hf : Z.Held (Z.val i (xa f✝ 1)) (Z.vw V) G 1 (8 * G) (q, q) s T y
    --> e : w✝ / 2 + 6 * ulp (Z.vw V - 1) * Z.tnorm (16 * Z.hp V + 12) = Z.herr (16 * Z.hp V) (Z.vw V) 17 X A r x y
    --> n : Near ((s, np A), 0, np X) (grid { a := (s, np A), G := 2 * G, n := an s, c := 0 } { a := (0, np X), G := 2 * G, n := an 0, c := 0 } 0) (Z.res (Z.vw V) (16 * Z.hp V + 12)) (fun σ => prism (fun a => share (2 * m + 0) 17 (a + 1)) X A B T (σ.2.2, σ.1.2) σ.1.1 * lit 0 σ.2.1 / 512) w✝ (Z.tnorm (16 * Z.hp V + 12))
    --> h : Z.FromResult (16 * Z.hp V + 15) 0 0 54 (16 * Z.hp V + 12)
    --> f : ∀ (g : Four ℕ → ℕ), Z.Feeds 98 (Z.vw V) (fun x => Z.source x (Z.own (16 * Z.hp V + 15))) g ((np X, np A), s, 0) (Agree (2 * G)) (fun σ => (-1) ^ (0 * g (en ((np X, np A), s, 0) σ)) * (lift (prism (fun a => share (2 * m + 0) 17 (a + 1)) X A B T) (twist 0 σ) / 512 / 2)) 1 1 w✝ (Z.tnorm (16 * Z.hp V + 12))
    · refine ⟨_, _, _, _, h.src.single (f _), one_le_two, by rw [← e]; ring, fun σ => ?_⟩
      --> σ : Four St
      --> ⊢ (-1) ^ (0 * (ind m 0 * ((en ((np X, np A), s, 0) σ).2.1 / 32 % 2))) * (lift (prism (fun a => share (2 * m + 0) 17 (a + 1)) X A B T) (twist 0 σ) / 512 / 2) = …
      tiled [lift]
      --> ⊢ (-1) ^ (0 * (ind m 0 * (Kag.ent s σ.2.1 / 32 % 2))) * (prism … X A B T σ.1 σ.2.1 * lit 0 σ.2.2 / 512 / 2) = prism 1 X A B T σ.1 σ.2.1 * lit 0 σ.2.2 / 2 ^ (9 + 1)
      rw [prism_one fun _ _ _ l => (s0 _ _ l).trans (if_pos (by simp [P, b]))]; /-> ⊢ … * (… / 512 / 2) = prism 1 X A B T σ.1 σ.2.1 * lit 0 σ.2.2 / 2 ^ (9 + 1) -/ ring
    --> ok : Z.StepOK i F f✝ V m G X A q s
    --> hb : Z.Held (Z.val i (xa f✝ 0)) (Z.vw V) 2 0 (32 * ind m 0) (nc X, nc A) q B x
    --> hf : Z.Held (Z.val i (xa f✝ 1)) (Z.vw V) G 1 (8 * G) (q, q) s T y;  b : ¬m % 256 = 0
    --> e : w✝ / 2 + 6 * ulp (Z.vw V - 1) * Z.tnorm (16 * Z.hp V + 12) = Z.herr (16 * Z.hp V) (Z.vw V) 17 X A r x y
    --> n : Near ((s, np A), 0, np X) (grid { a := (s, np A), G := 2 * G, n := an s, c := 0 } { a := (0, np X), G := 2 * G, n := an 0, c := 0 } 0) (Z.res (Z.vw V) (16 * Z.hp V + 12)) (fun σ => prism (fun a => share (2 * m + 0) 17 (a + 1)) X A B T (σ.2.2, σ.1.2) σ.1.1 * lit 0 σ.2.1 / 512) w✝ (Z.tnorm (16 * Z.hp V + 12))
    --> h : Z.FromResult (16 * Z.hp V + 15) (1 + Z.own (16 * (Z.hp (V + 1) - 1) + 15)) 0 54 (16 * Z.hp V + 12)
    --> f : ∀ (g : Four ℕ → ℕ), Z.Feeds 98 (Z.vw V) (fun x => Z.source x (Z.own (16 * Z.hp V + 15))) g ((np X, np A), s, 0) (Agree (2 * G)) (fun σ => (-1) ^ (0 * g (en ((np X, np A), s, 0) σ)) * (lift (prism (fun a => share (2 * m + 0) 17 (a + 1)) X A B T) (twist 0 σ) / 512 / 2)) 1 1 w✝ (Z.tnorm (16 * Z.hp V + 12))
    --> ⊢ ∃ n ε δ S, … ∧ n ≤ 2 ∧ ε / 2 + 6 * ulp (Z.vw V - 1) * δ = … + Z.herr (16 * (Z.hp (V + 1) - 1)) (Z.vw V) 17 A X r' x y ∧ …
    have ⟨_, e', n⟩ := snd b
    --> e : w✝¹ / 2 + 6 * ulp (Z.vw V - 1) * Z.tnorm (16 * Z.hp V + 12) = Z.herr (16 * Z.hp V) (Z.vw V) 17 X A r x y
    --> n✝ : Near ((s, np A), 0, np X) (grid { a := (s, np A), G := 2 * G, n := an s, c := 0 } { a := (0, np X), G := 2 * G, n := an 0, c := 0 } 0) (Z.res (Z.vw V) (16 * Z.hp V + 12)) (fun σ => prism (fun a => share (2 * m + 0) 17 (a + 1)) X A B T (σ.2.2, σ.1.2) σ.1.1 * lit 0 σ.2.1 / 512) w✝¹ (Z.tnorm (16 * Z.hp V + 12))
    --> f : ∀ (g : Four ℕ → ℕ), Z.Feeds 98 (Z.vw V) … g ((np X, np A), s, 0) (Agree (2 * G)) … 1 1 w✝¹ (Z.tnorm (16 * Z.hp V + 12))
    --> e' : w✝ / 2 + 6 * ulp (Z.vw V - 1) * Z.tnorm (16 * (Z.hp (V + 1) - 1) + 12) = Z.herr (16 * (Z.hp (V + 1) - 1)) (Z.vw V) 17 A X r' x y
    --> n : Near ((s, np X), 0, np A) (grid { a := (s, np X), G := 2 * G, n := an s, c := 0 } { a := (0, np A), G := 2 * G, n := an 0, c := 0 } 0) (Z.res (Z.vw V) (16 * (Z.hp (V + 1) - 1) + 12)) (fun σ => prism (fun a => share (2 * (m % 256 * 256 + m / 256) + 1) 17 (a + 1)) A X (fun x => B (Prod.swap x)) T (σ.2.2, σ.1.2) σ.1.1 * lit 0 σ.2.1 / 512) w✝ (Z.tnorm (16 * (Z.hp (V + 1) - 1) + 12))
    refine ⟨_, _, _, _, h.src.double (f _) ((ok.snd b).2.last hw ⟨one_lt_two, rfl⟩ n), le_rfl, by rw [← e, ← e']; ring, fun σ => ?_⟩
    --> σ : Four St
    --> ⊢ (-1) ^ (0 * (ind m 0 * ((en ((np X, np A), s, 0) σ).2.1 / 32 % 2))) * (lift (prism (fun a => share (2 * m + 0) 17 (a + 1)) X A B T) (twist 0 σ) / 512 / 2) + (-1) ^ (1 * (ind m 0 * ((en ((np X, np A), s, 0) σ).2.1 / 32 % 2))) * (lift (prism (fun a => share (2 * (m % 256 * 256 + m / 256) + 1) 17 (a + 1)) A X (fun x => B (Prod.swap x)) T) (twist 1 σ) / 512 / 2) = …
    tiled [lift, sw, ind, ‹m ≠ 0›]
    --> ⊢ (-1) ^ (0 * (0 * (Kag.ent s σ.2.1 / 32 % 2))) * (prism … X A B T σ.1 σ.2.1 * lit 0 σ.2.2 / 512 / 2) + (-1) ^ (1 * (0 * (Kag.ent s σ.2.1 / 32 % 2))) * (1 * prism (fun a b => share (2 * (m % 256 * 256 + m / 256) + 1) 17 (b + 1) a) X A B T σ.1 σ.2.1 * lit 0 σ.2.2 / 512 / 2) = prism 1 X A B T σ.1 σ.2.1 * lit 0 σ.2.2 / 2 ^ (9 + 1)
    rw [← one_mul (prism 1 ..), ← Nat.cast_one (R := ℝ), ← prism_add fun a x b y => (congrArg₂ _ (s0 a b y) (s1 a b x)).trans (by split_ifs <;> rfl)]
    --> ⊢ (-↑1) ^ … * … + (-↑1) ^ … * (↑1 * … * lit 0 σ.2.2 / 512 / 2) = (prism (fun a => share (2 * m + 0) 17 (a + 1)) X A B T σ.1 σ.2.1 + prism (fun a b => share (2 * (m % 256 * 256 + m / 256) + 1) 17 (b + 1) a) X A B T σ.1 σ.2.1) * lit 0 σ.2.2 / 2 ^ (9 + 1)
    push_cast; /-> ⊢ (-1) ^ … * … + (-1) ^ … * (1 * … * lit 0 σ.2.2 / 512 / 2) = … / 2 ^ 10 -/ ring
  have got {w u} l m j := ok.out.got (w := w) (q := u) tw made (.inl rfl) l m j
  have ch w u v : charge w v (2 * G) = charge 0 u (2 * G) ↔ Agree (2 * G) ((u, v), w, 0) := (agree_iff (z := ((w, v), 0, u)) (by omega)).symm.trans ⟨(·.perm), (·.perm)⟩
  classical simp only [ch, Nat.reduceEqDiff, if_false, pair_div (show ind m 0 < 2 by unfold ind; split_ifs <;> decide), csub, zero_le, if_true, Nat.sub_zero] at got
  --> got : ∀ {w : ℕ} {u : Two ℕ}, w ∈ ents s → u ∈ ents2 (np X, np A) → Join u (spin w) → Got (Z.vw V) (fun p k => if Agree (2 * G) ((u.1, u.2), w, 0) then Z.sources (↑p) (Z.own (16 * Z.hp V + 15)) (pack u) w (spin w + 16 * (ind m 0 * (w / 32 % 2))) k else 1152921504606846976) (Z.word V (spin w) (index (np X, np A) s u.1 u.2 w))
  have root := (nm_ten one_pos).1 (ok.out.legs.ten 1 ▸ Space.atom_hs.2 tw.norm.le)
  --> root : nrm (lift (three (np X, np A) s fun u v w => 1 (spin w) (index (np X, np A) s u v w))) ≤ √(∑ j ∈ range (Z.vn V), ↑(2 * j + 1) * ∑ i ∈ range (Z.vsz V j), (1 j i * 1) ^ 2) / 1
  refine Lives.nrm (p := (np X, np A)) (b := s) (G := 2 * G) (fun j i ρ n => ?_) (((fd.got (y := Z.vroot V) (.of (root.trans_eq (by simp [vroot])) fun _ _ => by rw [lift_three]; unfold terms; /-> x✝¹ : Four St;  x✝ : en ((np X, np A), s, 0) x✝¹ ∈ dom ((np X, np A), s, 0) (Agree (2 * G))  ⊢ |dense ((np X, np A), s, 0) (fun z x => ↑(if 1 = 1 then 1 else 2 * spin z.2.1 + 1)) x✝¹| ≤ |dense ((np X, np A), s, 0) (fun z x => 1 (spin z.2.1) (index (np X, np A) s z.1.1 z.1.2 z.2.1)) x✝¹| -/ simp)
    (V := fun z _ => Z.word V (spin z.2.1) (index (np X, np A) s z.1.1 z.1.2 z.2.1)) (fun z m e l => ?_) rfl).err.mono fun σ _ => (congrArg abs ?_).le).le ?_)
  --> ok : Z.StepOK i✝ F f V m G X A q s
  --> hb : Z.Held (Z.val i✝ (xa f 0)) (Z.vw V) 2 0 (32 * ind m 0) (nc X, nc A) q B x
  --> hf : Z.Held (Z.val i✝ (xa f 1)) (Z.vw V) G 1 (8 * G) (q, q) s T y
  --> fd : Z.Feeds 99 (Z.vw V) … … ((np X, np A), s, 0) (Agree (2 * G)) S n✝ 1 ε δ;  l : n✝ ≤ 2;  j i ρ : St
  --> n : Z.ballT V (np X, np A) s (j, i) ρ - prism 1 X A B T (j, i) ρ / 2 ^ (9 + min m 1) ≠ 0
  --> ⊢ ((Kag.ent (np X, np A).1 j, Kag.ent (np X, np A).2 i), Kag.ent s ρ, 0) ∈ dom ((np X, np A), s, 0) (Agree (2 * G))
  · by_cases e : prism 1 X A B T (j, i) ρ = 0
    --> e : prism 1 X A B T (j, i) ρ = 0
    · simp only [e, zero_div, sub_zero] at n
      --> n : Z.ballT V (np X, np A) s (j, i) ρ ≠ 0
      exact Lives.of (fun _ l _ m j => not_imp_comm.1 fun n => ((got l m j).val fun _ _ _ => if_neg n ▸ .zero).trans series_zero) n
    --> e : ¬prism 1 X A B T (j, i) ρ = 0
    have ⟨_, x, n⟩ := dot_ne e
    --> hb : Z.Held (Z.val i✝ (xa f 0)) (Z.vw V) 2 0 (32 * ind m 0) (nc X, nc A) q B x✝
    --> hr : (if m = 0 then 2 * Z.herr (16 * Z.hp V) (Z.vw V) 18 X A r x✝ y else (if m / 256 = 0 then 0 else Z.herr (16 * Z.hp V) (Z.vw V) 17 X A r x✝ y) + if m % 256 = 0 then 0 else Z.herr (16 * (Z.hp (V + 1) - 1)) (Z.vw V) 17 A X r' x✝ y) = R
    --> fd : Z.Feeds 99 (Z.vw V) … … ((np X, np A), s, 0) (Agree (2 * G)) S n✝¹ 1 ε δ;  l : n✝¹ ≤ 2
    --> w✝ : Two St;  x : nodeT X w✝ (j, i).1 ≠ 0
    --> n : ∑ a, nodeT A a (j, i).2 * (↑(1 (least X w✝) (least A a)) * kern B T ρ w✝ a) ≠ 0
    have ⟨_, a, n⟩ := dot_ne n
    --> fd : Z.Feeds 99 (Z.vw V) … … ((np X, np A), s, 0) (Agree (2 * G)) S n✝² 1 ε δ;  l : n✝² ≤ 2
    --> x : nodeT X w✝¹ (j, i).1 ≠ 0
    --> n✝ : ∑ a, nodeT A a (j, i).2 * (↑(1 (least X w✝¹) (least A a)) * kern B T ρ w✝¹ a) ≠ 0
    --> a : nodeT A w✝ (j, i).2 ≠ 0;  n : ↑(1 (least X w✝¹) (least A w✝)) * kern B T ρ w✝¹ w✝ ≠ 0
    have ⟨_, b, n⟩ := dot_ne (right_ne_zero_of_mul n)
    --> fd : Z.Feeds 99 (Z.vw V) … … ((np X, np A), s, 0) (Agree (2 * G)) S n✝³ 1 ε δ;  l : n✝³ ≤ 2
    --> x : nodeT X w✝² (j, i).1 ≠ 0
    --> n✝¹ : ∑ a, nodeT A a (j, i).2 * (↑(1 (least X w✝²) (least A a)) * kern B T ρ w✝² a) ≠ 0
    --> a : nodeT A w✝¹ (j, i).2 ≠ 0;  n✝ : ↑(1 (least X w✝²) (least A w✝¹)) * kern B T ρ w✝² w✝¹ ≠ 0
    --> b : B (w✝².1, w✝¹.1) w✝ ≠ 0;  n : ∑ r, T (w✝, r) ρ * B (w✝².2, w✝¹.2) r ≠ 0
    have ⟨_, f, c⟩ := dot_ne n
    --> ok : Z.StepOK i✝ F f✝ V m G X A q s
    --> hb : Z.Held (Z.val i✝ (xa f✝ 0)) (Z.vw V) 2 0 (32 * ind m 0) (nc X, nc A) q B x✝
    --> hf : Z.Held (Z.val i✝ (xa f✝ 1)) (Z.vw V) G 1 (8 * G) (q, q) s T y;  x : nodeT X w✝³ (j, i).1 ≠ 0
    --> n✝¹ : ∑ a, nodeT A a (j, i).2 * (↑(1 (least X w✝³) (least A a)) * kern B T ρ w✝³ a) ≠ 0
    --> a : nodeT A w✝² (j, i).2 ≠ 0;  n✝ : ↑(1 (least X w✝³) (least A w✝²)) * kern B T ρ w✝³ w✝² ≠ 0
    --> b : B (w✝³.1, w✝².1) w✝¹ ≠ 0;  n : ∑ r, T (w✝¹, r) ρ * B (w✝³.2, w✝².2) r ≠ 0;  f : T (w✝¹, w✝) ρ ≠ 0
    --> c : B (w✝³.2, w✝².2) w✝ ≠ 0
    rw [prism_half (hf.mirror (by omega) rfl) ok.x.kind.1 ok.a.kind.1] at e
    --> e : ¬(1 + (-1) ^ (Kag.ent (np X) (j, i).1 / (8 * G) + Kag.ent (np A) (j, i).2 / (8 * G) + Kag.ent s ρ / (8 * G))) * ∑ x, halfT X x (j, i).1 * ((fun x => ∑ a, halfT A a (j, i).2 * (↑(1 (least X x) (least A a)) * kern B T ρ x a)) x + parity (np X) (8 * G) (j, i).1 * (fun x => ∑ a, halfT A a (j, i).2 * (↑(1 (least X x) (least A a)) * kern B T ρ x a)) (Prod.swap x)) = 0
    tiled [(ok.x.lives'.get x).1, (ok.a.lives'.get a).1, (hf.lives.get f).1, agree_double g, Nat.zero_div, add_zero]
    --> ⊢ Agree G ((Kag.ent (np X) j, Kag.ent (np A) i), Kag.ent s ρ, 0) ∧ Even (Kag.ent (np X) j / (8 * G) + Kag.ent (np A) i / (8 * G) + Kag.ent s ρ / (8 * G))
    refine ⟨fun n l => ?_, by_contra fun n => e (by simp [(Nat.not_even_iff_odd.1 n).neg_one_pow])⟩
    --> fd : Z.Feeds 99 (Z.vw V) … … ((np X, np A), s, 0) (Agree (2 * G)) S n✝⁴ 1 ε δ;  l✝ : n✝⁴ ≤ 2;  n : ℕ
    --> l : (n = 8 ∨ n = 16) ∧ n ≤ 4 * G
    --> ⊢ (….1.1 / n + ((Kag.ent (np X) j, Kag.ent (np A) i), Kag.ent s ρ, 0).1.2 / n + ((Kag.ent (np X) j, Kag.ent (np A) i), Kag.ent s ρ, 0).2.1 / n + ((Kag.ent (np X) j, Kag.ent (np A) i), Kag.ent s ρ, 0).2.2 / n) % 2 = 0
    have k : G ≤ 2 := by omega
    have := (⟨(ok.x.lives'.get x).2 n l, (ok.a.lives'.get a).2 n l, (hf.lives.get f).2 n l, (hb.lives.get b).2.mono k n l, (hb.lives.get c).2.mono k n l⟩ : _ ∧ _ ∧ _ ∧ _ ∧ _)
    clear * - this; dsimp only at *; /-> x : ℝ  ⊢ (Kag.ent (np X) j / n + Kag.ent (np A) i / n + Kag.ent s ρ / n + 0 / n) % 2 = 0 -/ omega
  --> ok : Z.StepOK i F f V m✝ G X A q s
  --> hb : Z.Held (Z.val i (xa f 0)) (Z.vw V) 2 0 (32 * ind m✝ 0) (nc X, nc A) q B x
  --> hr : (if m✝ = 0 then … else (if m✝ / 256 = 0 then 0 else …) + if m✝ % 256 = 0 then 0 else …) = R
  --> fd : Z.Feeds 99 (Z.vw V) … (fun z => ind m✝ 0 * (z.2.1 / 32 % 2)) ((np X, np A), s, 0) (Agree (2 * G)) S n 1 ε δ
  --> eq : ∀ (σ : Four St), S σ = lift (prism 1 X A B T) σ / 2 ^ (9 + min m✝ 1)
  --> got : ∀ {w : ℕ} {u : Two ℕ}, w ∈ ents s → u ∈ ents2 (np X, np A) → Join u (spin w) → Got (Z.vw V) (fun p k => if Agree (2 * G) ((u.1, u.2), w, 0) then Z.sources (↑p) (Z.own (16 * Z.hp V + 15)) (pack u) w (spin w + 16 * (ind m✝ 0 * (w / 32 % 2))) k else 1152921504606846976) …
  --> z : Four ℕ;  m : z ∈ dom ((np X, np A), s, 0) (Agree (2 * G));  e : ℕ;  l : e ∈ spins z
  --> ⊢ Got (Z.vw V) (fun p => Z.sources (↑p) (Z.own (16 * Z.hp V + 15)) (pack z.1) (pack z.2) (e + 16 * (ind m✝ 0 * (z.2.1 / 32 % 2)))) (Z.word V (spin z.2.1) (index (np X, np A) s z.1.1 z.1.2 z.2.1))
  · obtain rfl := spins_unit (mem_dom.1 m).1.2 l
    --> e : ε / 2 + 6 * ulp (Z.vw V - 1) * δ = R;  l : spin z.2.1 ∈ spins z
    --> ⊢ Got (Z.vw V) (fun p => Z.sources (↑p) (Z.own (16 * Z.hp V + 15)) (pack z.1) (pack z.2) (spin z.2.1 + 16 * (ind m✝ 0 * (z.2.1 / 32 % 2)))) …
    have a := (mem_dom.1 m).1.1
    --> a : z.1 ∈ ents2 ((np X, np A), s, 0).1
    tiled [] at m
    --> m : ((z.1.1 ∈ ents (np X) ∧ z.1.2 ∈ ents (np A)) ∧ z.2.1 ∈ ents s ∧ z.2.2 = 0) ∧ Agree (2 * G) z
    simpa only [if_pos (m.2.perm (z' := ((z.1.1, z.1.2), z.2.1, 0)) (by simp [m.1])), pack, m.1.2.2, mul_zero, add_zero] using got m.1.2.1 a (mem_spins.1 l).1
  --> σ : Four St;  x✝ : en ((np X, np A), s, 0) σ ∈ dom ((np X, np A), s, 0) (Agree (2 * G))
  --> ⊢ lift (fun σ ρ => …) σ = dense ((np X, np A), s, 0) (fun z e => num (Z.vw V) (Z.word V (spin z.2.1) (index (np X, np A) s z.1.1 z.1.2 z.2.1))) σ - S σ
  · rw [eq, ← lift_three (φ := fun u v w => num _ (Z.word V (spin w) (index _ s u v w)))]
    --> ⊢ … = lift (three (np X, np A) s fun u v w => num (Z.vw V) (Z.word V (spin w) (index (np X, np A) s u v w))) σ - lift (prism 1 X A B T) σ / 2 ^ (9 + min m 1)
    unfold lift ballT coeff; /-> ⊢ (fun σ ρ => three (np X, np A) s (fun u v w => …) σ ρ - prism 1 X A B T σ ρ / 2 ^ (9 + min m 1)) σ.1 σ.2.1 * lit 0 σ.2.2 = three (np X, np A) s (fun u v w => num (Z.vw V) (Z.word V (spin w) (index (np X, np A) s u v w))) σ.1 σ.2.1 * lit 0 σ.2.2 - prism 1 X A B T σ.1 σ.2.1 * lit 0 σ.2.2 / 2 ^ (9 + min m 1) -/ ring
  --> ⊢ ε / 2 + (↑n * tick (Z.vw V) * Z.vroot V + 6 * ↑1 * ulp (Z.vw V - 1) * δ) ≤ R + Z.vroot V * (2 * tick (Z.vw V))
  · have := mul_le_mul_of_nonneg_right (Nat.cast_le.2 l) (mul_nonneg (@tick_nonneg (Z.vw V)) (show 0 ≤ Z.vroot V from Real.sqrt_nonneg _))
    --> this : ↑n * (tick (Z.vw V) * Z.vroot V) ≤ ↑2 * (tick (Z.vw V) * Z.vroot V)
    push_cast at this ⊢; /-> this : ↑n * (tick (Z.vw V) * Z.vroot V) ≤ 2 * (tick (Z.vw V) * Z.vroot V)  ⊢ ε / 2 + (↑n * tick (Z.vw V) * Z.vroot V + 6 * 1 * ulp (Z.vw V - 1) * δ) ≤ R + Z.vroot V * (2 * tick (Z.vw V)) -/ linarith only [e, this]

-- Left out here: 19 repetitive declarations (Centres, ident, pairing, …, eq).
end Job
end
end Numerics
namespace Kag
open Finset Function Numerics
open scoped symmDiff
noncomputable section
variable [Checked] {s t u n g p v F G : ℕ} {σ : ℕ → St} {c c' : Centres}
theorem _root_.Numerics.IsScalar.eq (h : IsScalar t) : den c F t σ = sval t := by
  simp [den_eq h.op, denote, atomAt, space_unit h.c, space_unit h.r, Space.atom, Space.bil, Space.bond, Space.unit, ex_even h.w, dcoef_plain h.plain, sval, sum_range_succ' _ 15]

-- Left out here: 78 repetitive declarations (labs, eq, isint_sound, …, sp).
end
end Kag
namespace Numerics
open Finset Kag
noncomputable section
variable [Checked] {Z : Job} {a b f g i j k n p q r s t x y A B F G V : ℕ} {X Y : Space St} {d d' : ℕ → ℕ → ℝ} {u v : ℝ}

def sums (T : Ten St) : List ℕ → Ten St | [], σ => T σ | v :: s, σ => ∑ x, sums T s (Function.update σ v x)
theorem sums_eq {T σ} {s : List ℕ} {S} (h : s.Nodup) (e : ∀ v, v ∈ S ↔ v ∈ s) : ∑ i, T (ov S (vals S i) σ) = sums T s σ := …  -- left out, as it's much like another proof

/-- `T` is within `u` of `C`, whose norm is at most `v`. -/
def Round (L : Finset ℕ) (T C : Ten St) (u v : ℝ) : Prop := Nm 12 L ∅ (T - C) u ∧ Nm 12 L ∅ C v
theorem Round.mul {L L' T T' C C' u' v'} (a : Round L T C u v) (b : Round L' T' C' u' v') : Round (symmDiff L L') (tmul L L' T T') (tmul L L' C C') (u * (v' + u') + v * u') (v * v') := by
  refine ⟨((a.1.hs_mul (b.2.add b.1)).add (a.2.hs_mul b.1)).congr ?_, a.2.hs_mul b.2⟩
  --> ⊢ tmul L L' T T' - tmul L L' C C' = tmul L L' (T - C) (C' + (T' - C')) + tmul L L' C (T' - C')
  rw [add_sub_cancel, tmul_comm (a := _ - _), Kag.tmul_sub, Kag.tmul_sub]
  --> ⊢ tmul L L' T T' - tmul L L' C C' = tmul L' L T' T - tmul L' L T' C + (tmul L L' C T' - tmul L L' C C')
  simp only [tmul_comm (A := L'), sub_add_sub_cancel]
abbrev spots (n : ℕ) := (range (n % 16)).image fun i => hex n (i + 1)
theorem Arg.round {c C} (x : Arg t a p n) (h : Round (range (n % 16)) (Kag.den c F a) C u v) : Kag.labs t = spots n ∧ Round (Kag.labs t) (Kag.den c F t) (Kag.perm (fun i => hex n (i + 1)) C) u v := by
  rw [x.perm.den, show Kag.perm _ C = Kag.perm (pe p) C from funext fun σ => h.2.dep fun i m => congrArg σ (x.labs i (mem_range.1 m)).symm]
  --> ⊢ Kag.labs t = spots n ∧ Round (Kag.labs t) (Kag.perm (⇑(pe p)) (Kag.den c F a)) (Kag.perm (⇑(pe p)) C) u v
  rw [← x.arity.labs] at h
  --> h : Round (Kag.labs a) (Kag.den c F a) C u v
  exact ⟨x.set, h.1.perm x.perm.labs (by simp), h.2.perm x.perm.labs (by simp)⟩
theorem Factor.round {c C C' L u' v'} (x : Factor t p a n) (h : Round (range (n % 16)) (den c F a) C u v) (g : labs (ch t (p + 1)) = L ∧ Round (labs (ch t (p + 1))) (den c F (ch t (p + 1))) C' u' v') (s : List ℕ)
    (e : s.Nodup ∧ spots n ∩ L = s.toFinset := by decide) : labs t = symmDiff (spots n) L ∧ Round (labs t) (den c F t) (sums (perm (fun i => hex n (i + 1)) C * C') s) (u * (v' + u') + v * u') (v * v') := by
  have ⟨a, b⟩ := x.arg.round h
  --> x : Factor t p a✝ n;  h : Round (range (n % 16)) (den c F a✝) C u v;  a : labs (ch t p) = spots n
  --> b : Round (labs (ch t p)) (den c F (ch t p)) (perm (fun i => hex n (i + 1)) C) u v
  have k T : _ = sums T s := funext fun _ => sums_eq (S := labs (ch t p) ∩ labs (ch t (p + 1))) e.1 (by simp only [a, g.1, e.2, List.mem_toFinset, implies_true])
  --> k : ∀ (T : Ten St), (fun x => ∑ i, T (ov (labs (ch t p) ∩ labs (ch t (p + 1))) (vals (labs (ch t p) ∩ labs (ch t (p + 1))) i) x)) = sums T s
  rw [labs_ch x.op p, den_mul x.op p, ← k]
  --> ⊢ symmDiff (labs (ch t p)) (labs (ch t (p + 1))) = symmDiff (spots n) L ∧ Round (symmDiff (labs (ch t p)) (labs (ch t (p + 1)))) (tmul (labs (ch t p)) (labs (ch t (p + 1))) (den c F (ch t p)) (den c F (ch t (p + 1)))) (fun x => ∑ i, … (ov (labs (ch t p) ∩ labs (ch t (p + 1))) (vals (labs (ch t p) ∩ labs (ch t (p + 1))) i) x)) (u * (v' + u') + v * u') (v * v')
  exact ⟨by rw [a, g.1], b.mul g.2⟩
theorem BStep.round {c T T' X A e e' u' v' G' w} (h : BStep f t) (x : IsTree F (xa f 7) X w G') (a : IsTree F (xa f 8) A w G') (hx : ex F (ty (xa f 7)) = X) (ha : ex F (ty (xa f 8)) = A)
    (b : Round (range 3) (den c F (fterm (xa f 0))) (ten T e) u v) (g : Round (range 3) (den c F (fterm (xa f 1))) (ten T' e') u' v') :
    Nm 12 (labs t) ∅ (den c F t - ten (prism 1 X A T T') (sc (de X) * sc (de A) * e * e * e')) (carried F f u v u' v') := by
  have k {t X} (x : IsTree F t X w G') (e : ex F (ty t) = X) : Round (range 3) (den c F t) _ 0 _ :=
    have o := (termOK t).atom (.inl x.op)
    ⟨(Nm.zero le_rfl).congr (sub_eq_zero.2 ((den_eq x.op).trans (by rw [denote, e, x.atom o.1 o.2.1]))), x.full⟩
  --> k : ∀ {t X : ℕ}, IsTree F t X w G' → ex F (ty t) = X → Round (range 3) (den c F t) (ten (nodeT X) (sc (de X))) 0 (nfull X)
  refine ((h.x.round (k x hx) (h.a.round (k a ha) (h.b.round b (h.c.round b (h.bond.round g) [8]) [7]) [5, 6]) [3, 4]).2.1.congr (congrArg _ (funext fun σ => ?_))).le (le_of_eq (by rw [carried, hx, ha]; ring))
  --> σ : ℕ → St
  --> ⊢ ten (prism 1 X A T T') … σ = sums (perm (fun i => hex 1075 (i + 1)) (ten (nodeT X) (sc (de X))) * sums (perm (fun i => hex 5715 (i + 1)) (ten (nodeT A) (sc (de A))) * sums (perm (fun i => hex 30003 (i + 1)) (ten T e) * sums (perm (fun i => hex 34371 (i + 1)) (ten T e) * perm (fun i => hex 10355 (i + 1)) (ten T' e')) [8]) [7]) [5, 6]) [3, 4] σ
  simp [sums, perm, ten, hex, p2, prism, kern, Fintype.sum_prod_type, mul_sum, sum_mul]
  --> ⊢ ∑ x, ∑ x_1, ∑ x_2, ∑ x_3, ∑ x_4, ∑ i, nodeT X (x, x_1) (σ 0) * (nodeT A (x_2, x_3) (σ 1) * (T (x, x_2) x_4 * (T' (x_4, i) (σ 2) * T (x_1, x_3) i))) * … = ∑ x, ∑ x_1, ∑ x_2, ∑ x_3, ∑ x_4, ∑ i, nodeT X (x, x_1) (σ 0) * sc (de X) * (nodeT A (x_2, x_3) (σ 1) * sc (de A) * (T (x, x_2) x_4 * e * (T (x_1, x_3) i * e * (T' (x_4, i) (σ 2) * e'))))
  iterate 6 refine sum_congr rfl fun _ _ => ?_
  --> x✝¹¹ : St;  x✝¹⁰ : x✝¹¹ ∈ univ;  x✝⁹ : St;  x✝⁸ : x✝⁹ ∈ univ;  x✝⁷ : St;  x✝⁶ : x✝⁷ ∈ univ;  x✝⁵ : St
  --> x✝⁴ : x✝⁵ ∈ univ;  x✝³ : St;  x✝² : x✝³ ∈ univ;  x✝¹ : St;  x✝ : x✝¹ ∈ univ
  --> ⊢ nodeT X (x✝¹¹, x✝⁹) (σ 0) * (nodeT A (x✝⁷, x✝⁵) (σ 1) * (T (x✝¹¹, x✝⁷) x✝³ * (T' (x✝³, x✝¹) (σ 2) * T (x✝⁹, x✝⁵) x✝¹))) * … = nodeT X (x✝¹¹, x✝⁹) (σ 0) * sc (de X) * (nodeT A (x✝⁷, x✝⁵) (σ 1) * sc (de A) * (T (x✝¹¹, x✝⁷) x✝³ * e * (T (x✝⁹, x✝⁵) x✝¹ * e * (T' (x✝³, x✝¹) (σ 2) * e'))))
  ring

def quartet (F c r : ℕ) : Quad St := fun i => space F (fac c r i)
theorem quartet_off (x : Wrap a s) (y : Wrap b t) (i : Fin 4) : (quartet F a b i).n = nl (fac a b i) ∧ (quartet F a b).off i = foff a b i := by
  fin_cases i <;> simp [quartet, Quad.off, Quad.col, fac, foff, sel, ← space_node x.lt x.kind, space_n, x.lt, kids_lt x.lt x.kind, kids_lt y.lt y.kind]

def In (F f : ℕ) : Prop := ff F ≤ f ∧ f < fe F
theorem ho_lt (h : g < f) (l : f ≤ nf) : ho g + count g ≤ ho f := …  -- left out, as it's much like another proof
theorem ho_le (h : g ≤ f) (l : f ≤ nf) : ho g ≤ ho f := h.eq_or_lt.elim (· ▸ le_rfl) fun h => le_of_add_le_left (ho_lt h l)

namespace Job

theorem norm_scale (h : 0 ≤ u) : X.norm Y (d · · * u) = X.norm Y d * u := …  -- left out, as it's much like another proof
theorem Ball.fine (b : Z.Ball V X Y) : X.norm Y (Z.cen V) = Z.vfine V := (norm_scale sc_pos.le).trans (congrArg (· * _) b.norm)
theorem Ball.round (b : Z.Ball V X Y) : X.norm Y (fun _ _ => Z.slack V) = Z.vround V := …  -- left out, as it's much like another proof
theorem norm_mono (h : ∀ j, ∀ i < X.mu j * Y.mu j, |d j i| ≤ d' j i) : X.norm Y d ≤ X.norm Y d' :=
  (Space.norm_le zero_le_one fun j _ => by simpa using h j).trans_eq (one_mul _)

theorem sc_five (h : n + 65536 = a + b + i + i + j + k) : sc n = sc a * sc b * sc i * sc i * sc j * 2 ^ k := by
  rw [show 65536 = p2 14 * 4 from rfl] at h
  --> h : n + p2 14 * 4 = a + b + i + i + j + k
  replace h := congrArg ((2 : ℝ) ^ ·) h
  --> h : 2 ^ (n + p2 14 * 4) = 2 ^ (a + b + i + i + j + k)
  unfold sc
  --> ⊢ 2 ^ n / 2 ^ p2 14 = 2 ^ a / 2 ^ p2 14 * (2 ^ b / 2 ^ p2 14) * (2 ^ i / 2 ^ p2 14) * (2 ^ i / 2 ^ p2 14) * (2 ^ j / 2 ^ p2 14) * 2 ^ k
  generalize p2 14 = m at *
  --> m : ℕ;  h : 2 ^ (n + m * 4) = 2 ^ (a + b + i + i + j + k)
  --> ⊢ 2 ^ n / 2 ^ m = 2 ^ a / 2 ^ m * (2 ^ b / 2 ^ m) * (2 ^ i / 2 ^ m) * (2 ^ i / 2 ^ m) * (2 ^ j / 2 ^ m) * 2 ^ k
  simp only [pow_add, pow_mul] at h
  --> h : 2 ^ n * (2 ^ m) ^ 4 = 2 ^ a * 2 ^ b * 2 ^ i * 2 ^ i * 2 ^ j * 2 ^ k
  field_simp
  --> ⊢ 2 ^ n * (2 ^ m) ^ 4 = 2 ^ a * 2 ^ b * (2 ^ i) ^ 2 * 2 ^ j * 2 ^ k
  linear_combination h
theorem Shared.cen (s : Z.Shared V A) : Z.cen V = Z.cen A := by unfold Job.cen word; rw [s.seg, s.words, s.ea]

structure IsBall (Z : Job) (i F f : ℕ) : Prop where
  frame : Z.FrameOK i F
  ok : BallOK f
  dyn : Z.BallDyn i F f
  ball : Z.Ball (Z.val i f) (space F (bc f)) (space F (br f))
  maps : Maps (pe (fpm f)) (range ((space F (bc f)).n + (space F (br f)).n)) (labs (fterm f))

theorem IsBall.nm (x : Z.IsBall i F f) (h : normOf F f d ≤ u) : Nm 12 (labs (fterm f)) ∅ (centreOf F f d) u := by
  exact (Space.atom_hs (R := ∅).2 h).perm (R' := ∅) x.maps (by simp)
theorem IsBall.near {T} (x : Z.IsBall i F f) (h : Nm 12 (labs (fterm f)) ∅ (T - centreOf F f d) u) (e : normOf F f (d' - d) ≤ v) : Nm 12 (labs (fterm f)) ∅ (T - centreOf F f d') (u + v) :=
  (h.sub (x.nm e)).congr (by ext; simp [centreOf, atomAt, Space.atom_sub, perm])
theorem IsBall.made (x : Z.IsBall i F f) (z : Z.Run) (e : rule f - 32 = k) (l : n < (space F (bc f)).mu j * (space F (br f)).mu j) (h : k % 10 < 6 := by omega) : Z.Made (Z.val i f) k j n := …  -- left out, as it's much like another proof

theorem IsBall.own (x : Z.IsBall i F f) (z : Z.Run) (h : (rule f - 32) % 10 < 6) : normOf F f (Z.cen (Z.val i f)) ≤ Z.vnorm (Z.val i f) := by
  refine x.ball.fine.trans_le (mul_le_mul_of_nonneg_right (Real.sqrt_le_sqrt ?_) sc_pos.le)
  --> ⊢ ∑ j ∈ range (Z.vn (Z.val i f)), ↑(2 * j + 1) * ∑ i_1 ∈ range (Z.vsz (Z.val i f) j), Z.ent (Z.vseg (Z.val i f)) (Z.vw (Z.val i f)) j i_1 ^ 2 ≤ ↑(∑ j ∈ range (Z.vn (Z.val i f)), (2 * j + 1) * ∑ q ∈ range ((Z.vsz (Z.val i f) j + 15) / 16), Z.csq (Z.sad (Z.vseg (Z.val i f) + j) / 16 + q)) * 131200 * ulp 0
  rw [Nat.cast_sum, sum_mul, sum_mul]
  --> ⊢ … ≤ ∑ i_1 ∈ range (Z.vn (Z.val i f)), ↑((2 * i_1 + 1) * ∑ q ∈ range ((Z.vsz (Z.val i f) i_1 + 15) / 16), Z.csq (Z.sad (Z.vseg (Z.val i f) + i_1) / 16 + q)) * 131200 * ulp 0
  refine sum_le_sum fun j l => (mul_le_mul_of_nonneg_left (z.norm ((x.dyn.segs h j (mem_range.1 l)).planes 0 x.dyn.words.1) x.dyn.words) (Nat.cast_nonneg (2 * j + 1))).trans_eq ?_
  --> j : ℕ;  l : j ∈ range (Z.vn (Z.val i f))
  --> ⊢ ↑(2 * j + 1) * (↑(∑ q ∈ range ((Z.vsz (Z.val i f) j + 15) / 16), Z.csq (Z.sad (Z.vseg (Z.val i f) + j) / 16 + q)) * 131200 * ulp 0) = ↑((2 * j + 1) * ∑ q ∈ range ((Z.vsz (Z.val i f) j + 15) / 16), Z.csq (Z.sad (Z.vseg (Z.val i f) + j) / 16 + q)) * 131200 * ulp 0
  simp only [Nat.cast_mul, mul_assoc]

theorem IsBall.three {c} (x : Z.IsBall i F f) (l : Legs F (flay f) a b c) (p : Plain f) :
    Z.Twig (Z.val i f) (a, b) c ∧ labs (fterm f) = range 3 ∧ centreOf F f (Z.cen (Z.val i f)) = ten (Z.ballT (Z.val i f) (a, b) c) (sc (Z.ve (Z.val i f))) := by
  have ⟨s, k, _⟩ := x.ok.lay
  --> s : flay f < nsp;  k : sk (flay f) = 2;  right✝ : nl (flay f) ≤ 48
  have e : ∀ i < nl (flay f), pm (fpm f) i = i := by simpa [pm_npm] using ldiff_sound p.labs
  have n := (x.frame.wrap x.dyn.c.1 ⟨(kids_lt s k).1, l.kind, .inl rfl⟩).1
  --> n : Z.Node (Z.ls i (bc f)) (Z.ls i (sx (bc f))) (Z.ls i (sy (bc f))) (space F (sx (bc f))) (space F (sy (bc f)))
  rw [← x.dyn.c.2, bc, space_leaf l.x.kind, space_leaf l.y.kind, l.x.shell, l.y.shell] at n
  --> n : Z.Node (Z.vc (Z.val i f)) (Z.ls i (sx (sx (flay f)))) (Z.ls i (sy (sx (flay f)))) (leaf (ash a)) (leaf (ash b))
  refine ⟨⟨by simpa only [bc, br, l.space s k] using x.ball, _, _, n⟩, ?_, (x.ok.centre (π := id) e).trans (l.atom s k _)⟩
  --> ⊢ labs (fterm f) = range 3
  rw [maps_iff.1 x.maps, bc, br, kids_n s k, image_congr (g := id) (e · <| mem_range.1 ·), image_id, ← kids_n (F := F) s k, (l.space s k).1, (l.space s k).2]; /-> ⊢ range ((twig (a, b)).n + (leaf (ash c)).n) = range 3 -/ rfl

abbrev cens (Z : Job) (F f : ℕ) := Z.cen (Z.val (jloc Z.J F) f)

namespace FrameOK
variable (o : Z.FrameOK (jloc Z.J F) F) (z : Z.Run)
include o

theorem fact (m : In F f) : FactOK f ∧ fst f = ff F ∧ (6 < rule f → Z.FactDyn (jloc Z.J F) F f) := …  -- left out, as it's much like another proof

theorem isBall (m : In F f) (k : rule f / 16 = 2) : Z.IsBall (jloc Z.J F) F f := …  -- left out, as it's much like another proof

include z

theorem gather (x : Z.IsBall (jloc Z.J F) F f) (y : Z.IsBall (jloc Z.J F) F (xa f 0)) (e : rule f - 32 = 3) (h : normOf F (xa f 0) (Z.cens F (xa f 0)) ≤ u) :
    ∃ d, centreOf F (xa f 0) (Z.cens F (xa f 0)) = centreOf F f d ∧ normOf F f (Z.cens F f - d) ≤ ↑(4 * Z.vn (Z.val (jloc Z.J F) f)) * ulp (Z.vw (Z.val (jloc Z.J F) f) - 1) * u + Z.vround (Z.val (jloc Z.J F) f) := by
  have g := (x.ok.gather e).2
  --> g : BGather f (xa f 0) (xa f 1) (xa f 2) (xa f 3) (xa f 4) (xa f 5)
  obtain ⟨π, hq⟩ := pcode_perm (g.hq.trans (by decide))
  --> π : Equiv.Perm (Fin 4);  hq : ∀ (i : Fin 4), pd (xa f 1) ↑i = ↑(π i)
  have fs (i : Fin 4) := hq i ▸ g.facs i i.2
  --> fs : ∀ (i : Fin 4), fac (xa f 4) (xa f 5) ↑i = fac (xa f 2) (xa f 3) ↑(π i)
  have qs : quartet F (xa f 2) (xa f 3) ∘ π = quartet F (xa f 4) (xa f 5) := funext fun i => congrArg _ (fs i).symm
  have v := x.dyn.views e
  --> v : ∀ k < 4, Mine F (xa f (k + 2))
  have ⟨n0, e0⟩ := o.wrap (v 0 (by simp)) g.w0
  --> n0 : Z.Node (Z.ls (jloc Z.J F) (xa f (0 + 2))) (Z.ls (jloc Z.J F) (sx (xa f (0 + 2)))) (Z.ls (jloc Z.J F) (sy (xa f (0 + 2)))) (space F (sx (xa f (0 + 2)))) (space F (sy (xa f (0 + 2))))
  --> e0 : space F (bc f) = (space F (sx (xa f (0 + 2)))).node (space F (sy (xa f (0 + 2))))
  have ⟨n1, e1⟩ := o.wrap (v 1 (by simp)) g.w1
  --> n1 : Z.Node (Z.ls (jloc Z.J F) (xa f (1 + 2))) (Z.ls (jloc Z.J F) (sx (xa f (1 + 2)))) (Z.ls (jloc Z.J F) (sy (xa f (1 + 2)))) (space F (sx (xa f (1 + 2)))) (space F (sy (xa f (1 + 2))))
  --> e1 : space F (br f) = (space F (sx (xa f (1 + 2)))).node (space F (sy (xa f (1 + 2))))
  have ⟨n2, e2⟩ := o.wrap (v 2 (by simp)) g.w2
  --> n2 : Z.Node (Z.ls (jloc Z.J F) (xa f (2 + 2))) (Z.ls (jloc Z.J F) (sx (xa f (2 + 2)))) (Z.ls (jloc Z.J F) (sy (xa f (2 + 2)))) (space F (sx (xa f (2 + 2)))) (space F (sy (xa f (2 + 2))))
  --> e2 : space F (bc (xa f 0)) = (space F (sx (xa f (2 + 2)))).node (space F (sy (xa f (2 + 2))))
  have ⟨n3, e3⟩ := o.wrap (v 3 (by simp)) g.w3
  --> n3 : Z.Node (Z.ls (jloc Z.J F) (xa f (3 + 2))) (Z.ls (jloc Z.J F) (sx (xa f (3 + 2)))) (Z.ls (jloc Z.J F) (sy (xa f (3 + 2)))) (space F (sx (xa f (3 + 2)))) (space F (sy (xa f (3 + 2))))
  --> e3 : space F (br (xa f 0)) = (space F (sx (xa f (3 + 2)))).node (space F (sy (xa f (3 + 2))))
  replace e2 := e2.trans (congrArg Quad.col qs).symm
  --> e2 : space F (bc (xa f 0)) = Quad.col (quartet F (xa f 2) (xa f 3) ∘ ⇑π)
  replace e3 := e3.trans (congrArg Quad.row qs).symm
  --> e3 : space F (br (xa f 0)) = Quad.row (quartet F (xa f 2) (xa f 3) ∘ ⇑π)
  refine ⟨(quartet F (xa f 2) (xa f 3)).gather π (fun p => coef (xa f 1) (p 0).1 (p 1).1 (p 2).1 (p 3).1) (Z.cens F (xa f 0)), funext fun σ => ?_, ?_⟩
  --> σ : ℕ → St
  --> ⊢ centreOf F (xa f 0) (Z.cens F (xa f 0)) σ = centreOf F f ((quartet F (xa f 2) (xa f 3)).gather π (fun p => coef (xa f 1) (p 0).1 (p 1).1 (p 2).1 (p 3).1) (Z.cens F (xa f 0))) σ
  on_goal 1 =>
    simp only [centreOf, perm, atomAt, ← bc.eq_1, ← br.eq_1, e0, e1, e2, e3]
    --> ⊢ ((Quad.col (quartet F (xa f 2) (xa f 3) ∘ ⇑π)).atom (Quad.row (quartet F (xa f 2) (xa f 3) ∘ ⇑π)) (Z.cens F (xa f 0)) fun v => σ (pm (fpm (xa f 0)) v)) = ((space F (sx (xa f (0 + 2)))).node (space F (sy (xa f (0 + 2))))).atom ((space F (sx (xa f (1 + 2)))).node (space F (sy (xa f (1 + 2))))) … fun v => σ (pm (fpm f) v)
    refine Quad.atom_gather (fun p m => ?_) hq fun i v l => congrArg σ ?_
  --> p : Fin 4 → ℕ × ℕ;  m : p ∈ (quartet F (xa f 2) (xa f 3)).all  ⊢ (p 0).1 + (p 1).1 < 16
  · simp only [Quad.all, Fintype.mem_piFinset, Space.mem_all] at m
    --> m : ∀ (a : Fin 4), (p a).2 < (quartet F (xa f 2) (xa f 3) a).mu (p a).1
    exact (n0.lt (p := (p 0, p 1)) ((Space.mem_pairs ..).2 ⟨m 0, m 1, by dsimp only; omega⟩)).trans_le n0.le
  --> i : Fin 4;  v : ℕ;  l : v < (quartet F (xa f 2) (xa f 3) (π i)).n
  --> ⊢ pm (fpm (xa f 0)) (Quad.off (quartet F (xa f 2) (xa f 3) ∘ ⇑π) i + v) = pm (fpm f) ((quartet F (xa f 2) (xa f 3)).off (π i) + v)
  · rw [qs, (quartet_off g.w0 g.w1 _).2, (quartet_off g.w2 g.w3 _).2, ← hq]
    --> ⊢ pm (fpm (xa f 0)) (foff (xa f 4) (xa f 5) ↑i + v) = pm (fpm f) (foff (xa f 2) (xa f 3) (pd (xa f 1) ↑i) + v)
    exact ldiff_sound (g.labs i i.2) v (fs i ▸ l.trans_eq (quartet_off g.w0 g.w1 _).1)
  --> ⊢ normOf F f (Z.cens F f - (quartet F (xa f 2) (xa f 3)).gather π (fun p => coef (xa f 1) (p 0).1 (p 1).1 (p 2).1 (p 3).1) (Z.cens F (xa f 0))) ≤ …
  have bv := x.ball; have ba := y.ball
  --> bv : Z.Ball (Z.val (jloc Z.J F) f) (space F (bc f)) (space F (br f))
  --> ba : Z.Ball (Z.val (jloc Z.J F) (xa f 0)) (space F (bc (xa f 0))) (space F (br (xa f 0)))
  simp only [normOf, e0, e1, e2, e3] at h bv ba ⊢
  --> h : (Quad.col (quartet F (xa f 2) (xa f 3) ∘ ⇑π)).norm (Quad.row (quartet F (xa f 2) (xa f 3) ∘ ⇑π)) (Z.cens F (xa f 0)) ≤ u
  --> bv : Z.Ball (Z.val (jloc Z.J F) f) ((space F (sx (xa f (0 + 2)))).node (space F (sy (xa f (0 + 2))))) ((space F (sx (xa f (1 + 2)))).node (space F (sy (xa f (1 + 2)))))
  --> ba : Z.Ball (Z.val (jloc Z.J F) (xa f 0)) (Quad.col (quartet F (xa f 2) (xa f 3) ∘ ⇑π)) (Quad.row (quartet F (xa f 2) (xa f 3) ∘ ⇑π))
  --> ⊢ ((space F (sx (xa f (0 + 2)))).node (space F (sy (xa f (0 + 2))))).norm ((space F (sx (xa f (1 + 2)))).node (space F (sy (xa f (1 + 2))))) … ≤ …
  have k j n l := Made.gather (j := j) (i := n) (X := quartet F (xa f 2) (xa f 3)) (L := fun k => Z.ls (jloc Z.J F) (fac (xa f 2) (xa f 3) k)) (x.made z e (by rw [e0, e1]; exact l)) l (x.dyn.gather e) g.hq hq bv
    ba n0 n1 (by simp only [quartet, ← fs]; exact n2) (by simp only [quartet, ← fs]; /-> j n : ℕ;  l : n < (quartet F (xa f 2) (xa f 3)).col.mu j * (quartet F (xa f 2) (xa f 3)).row.mu j  ⊢ Z.Node (Z.ls (jloc Z.J F) (xa f 5)) (Z.ls (jloc Z.J F) (fac (xa f 4) (xa f 5) ↑2)) (Z.ls (jloc Z.J F) (fac (xa f 4) (xa f 5) ↑3)) (space F (fac (xa f 4) (xa f 5) ↑2)) (space F (fac (xa f 4) (xa f 5) ↑3)) -/ exact n3)
  refine le_trans (norm_mono k) (le_trans (Space.norm_add (a := fun _ _ => _ * _) (b := fun _ _ => _)) (add_le_add ?_ bv.round.le))
  --> ⊢ (… … fun x x_1 => … * (quartet F (xa f 2) (xa f 3)).gather π 1 (fun x1 x2 => |Z.cen (Z.val (jloc Z.J F) (xa f 0)) x1 x2|) x x_1) ≤ ↑(4 * Z.vn (Z.val (jloc Z.J F) f)) * ulp (Z.vw (Z.val (jloc Z.J F) f) - 1) * u
  have := (@ulp_pos (Z.vw (Z.val (jloc Z.J F) f) - 1)).le
  --> this : 0 ≤ ulp (Z.vw (Z.val (jloc Z.J F) f) - 1)
  grw [mul_comm _ (ulp _), mul_assoc, ← h, Nat.cast_mul, Nat.cast_ofNat, ← (quartet F (xa f 2) (xa f 3)).norm_gather (n := Z.vn (Z.val (jloc Z.J F) f)) fun j l => lt_vn (l.trans_eq bv.size.symm)]
  --> ⊢ … ≤ … * (quartet F (xa f 2) (xa f 3)).col.norm (quartet F (xa f 2) (xa f 3)).row ((quartet F (xa f 2) (xa f 3)).gather π 1 fun x1 x2 => |Z.cens F (xa f 0) x1 x2|)
  exact Space.norm_le this fun _ _ _ _ => (abs_of_nonneg (mul_nonneg this (sum_nonneg fun _ _ => by simp))).le

theorem step (x : Z.IsBall (jloc Z.J F) F f) (gv : Given Z.cens F f (Z.H p (jloc Z.J F))) (pr : ∀ {g}, prem f g 2 = 1 → Z.IsBall (jloc Z.J F) F g) (e : rule f - 32 = 10) :
    Nm 12 (labs (fterm f)) ∅ (den Z.cens F (fpat f) - centreOf F f (Z.cens F f)) (Z.radius p (jloc Z.J F) f 10 (xa f 0) (xa f 1)) := by
  have ok := x.ok.step e
  --> ok : BStep f (fpat f)
  have h := x.dyn.step e
  --> h : Z.StepOK (jloc Z.J F) F f (Z.val (jloc Z.J F) f) (Z.vmode (Z.val (jloc Z.J F) f)) (dkind (Z.hpar (16 * Z.hp (Z.val (jloc Z.J F) f) + 7))) (ex F (ty (xa f 7))) (ex F (ty (xa f 8))) (Z.hpar (16 * Z.hp (Z.val (jloc Z.J F) f) + 3)) (Z.hpar (16 * Z.hp (Z.val (jloc Z.J F) f) + 6))
  have inp {g w G t s a b c} (l : prem f g 2 = 1) (h : Z.Input (jloc Z.J F) F g w G t s a b c) (m : Modulus G) (k : Plain g) : ∃ T,
      Round (range 3) (den Z.cens F (fterm g)) (ten T (sc (Z.ve (Z.val (jloc Z.J F) g)))) (Z.H p (jloc Z.J F) g 0) (Z.H p (jloc Z.J F) g 1) ∧
      Z.Held (Z.val (jloc Z.J F) g) w G t s (a, b) c T (Z.H p (jloc Z.J F) g 1 / sc (Z.ve (Z.val (jloc Z.J F) g))) := by
    have ⟨t, e⟩ := (pr l).three h.legs k
    --> h : Z.Input (jloc Z.J F) F g w G t✝ s a b c;  t : Z.Twig (Z.val (jloc Z.J F) g) (a, b) c
    --> e : labs (fterm g) = range 3 ∧ centreOf F g (Z.cen (Z.val (jloc Z.J F) g)) = ten (Z.ballT (Z.val (jloc Z.J F) g) (a, b) c) (sc (Z.ve (Z.val (jloc Z.J F) g)))
    --> ⊢ ∃ T, … ∧ Z.Held (Z.val (jloc Z.J F) g) w G t✝ s (a, b) c T …
    have r := (gv.ball l).imp_right (pr l).nm
    --> r : Nm 12 (labs (fterm g)) ∅ (den Z.cens F (fterm g) - centreOf F g (Z.cens F g)) (Z.H p (jloc Z.J F) g 0) ∧ Nm 12 (labs (fterm g)) ∅ (centreOf F g (Z.cens F g)) (Z.H p (jloc Z.J F) g 1)
    rw [e.1, e.2] at r
    --> r : Nm 12 (range 3) ∅ (den Z.cens F (fterm g) - ten (Z.ballT (Z.val (jloc Z.J F) g) (a, b) c) (sc (Z.ve (Z.val (jloc Z.J F) g)))) (Z.H p (jloc Z.J F) g 0) ∧ Nm 12 (range 3) ∅ (ten (Z.ballT (Z.val (jloc Z.J F) g) (a, b) c) (sc (Z.ve (Z.val (jloc Z.J F) g)))) (Z.H p (jloc Z.J F) g 1)
    exact ⟨_, r, h.sound m t ((nm_ten sc_pos).1 r.2)⟩
  have op {t w G} g (h : IsTree F t (ex F (ty t)) w G) : OpLe (halfT (ex F (ty t))) (Z.nop p (jloc Z.J F) f g t) := by
    simp only [nop, o.frame]
    --> ⊢ OpLe (halfT (ex F (ty t))) (if use f g t 4 0 = 1 ∧ fl g = 0 then Z.H p (jloc Z.J F) g 0 / sc (de (ex F (ty t))) else nnorm (ex F (ty t)))
    split_ifs with k <;> [skip; exact h.acts']
    --> k : use f g t 4 0 = 1 ∧ fl g = 0
    --> ⊢ OpLe (halfT (ex F (ty t))) (Z.H p (jloc Z.J F) g 0 / sc (de (ex F (ty t))))
    have ⟨a, b, c⟩ := (termOK t).atom (.inl h.op)
    --> a : tx t < nsp;  b : sk (tx t) = 2;  c : Arity t (nl (tx t))
    have n : nl (tx t) = 3 := by rw [← kids_n (F := F) a b, (h.legs.space a b).1, (h.legs.space a b).2]; /-> ⊢ (twig (nc (ex F (ty t)), nc (ex F (ty t)))).n + (leaf (ash (np (ex F (ty t))))).n = 3 -/ rfl
    exact h.acts (op_ten (by simpa only [c.labs, n, den_eq h.op, denote, h.atom a b] using (gv.uses k.1).plain k.2) sc_pos)
  have ⟨B, rb, hb⟩ := inp (x.ok.ha (by omega)) h.box (by decide) ok.plain.2.1
  --> B : Ten3
  --> rb : Round (range 3) (den Z.cens F (fterm (xa f 0))) (ten B (sc (Z.ve (Z.val (jloc Z.J F) (xa f 0))))) (Z.H p (jloc Z.J F) (xa f 0) 0) (Z.H p (jloc Z.J F) (xa f 0) 1)
  --> hb : Z.Held (Z.val (jloc Z.J F) (xa f 0)) (Z.vw (Z.val (jloc Z.J F) f)) 2 0 (32 * ind (Z.vmode (Z.val (jloc Z.J F) f)) 0) (nc (ex F (ty (xa f 7))), nc (ex F (ty (xa f 8)))) (Z.hpar (16 * Z.hp (Z.val (jloc Z.J F) f) + 3)) B (Z.H p (jloc Z.J F) (xa f 0) 1 / sc (Z.ve (Z.val (jloc Z.J F) (xa f 0))))
  have ⟨T, rf, hf⟩ := inp (x.ok.hb (.inr e)) h.bond (h.x.kind.2.imp_right .inl) ok.plain.2.2
  --> T : Ten3
  --> rf : Round (range 3) (den Z.cens F (fterm (xa f 1))) (ten T (sc (Z.ve (Z.val (jloc Z.J F) (xa f 1))))) (Z.H p (jloc Z.J F) (xa f 1) 0) (Z.H p (jloc Z.J F) (xa f 1) 1)
  --> hf : Z.Held (Z.val (jloc Z.J F) (xa f 1)) (Z.vw (Z.val (jloc Z.J F) f)) (dkind (Z.hpar (16 * Z.hp (Z.val (jloc Z.J F) f) + 7))) 1 (8 * dkind (Z.hpar (16 * Z.hp (Z.val (jloc Z.J F) f) + 7))) (Z.hpar (16 * Z.hp (Z.val (jloc Z.J F) f) + 3), Z.hpar (16 * Z.hp (Z.val (jloc Z.J F) f) + 3)) (Z.hpar (16 * Z.hp (Z.val (jloc Z.J F) f) + 6)) T (Z.H p (jloc Z.J F) (xa f 1) 1 / sc (Z.ve (Z.val (jloc Z.J F) (xa f 1))))
  have ⟨t, l, c⟩ := x.three h.out.legs ok.plain.1
  --> t : Z.Twig (Z.val (jloc Z.J F) f) (np (ex F (ty (xa f 7))), np (ex F (ty (xa f 8)))) (Z.hpar (16 * Z.hp (Z.val (jloc Z.J F) f) + 6))
  --> l : labs (fterm f) = range 3
  --> c : centreOf F f (Z.cen (Z.val (jloc Z.J F) f)) = ten (Z.ballT (Z.val (jloc Z.J F) f) (np (ex F (ty (xa f 7))), np (ex F (ty (xa f 8)))) (Z.hpar (16 * Z.hp (Z.val (jloc Z.J F) f) + 6))) (sc (Z.ve (Z.val (jloc Z.J F) f)))
  have a := ok.round h.x h.a rfl rfl rb rf
  have b := (nm_ten (@sc_pos (Z.ve (Z.val (jloc Z.J F) f)))).2 ((h.sound z t (fun l => x.made z e (l.trans_eq x.ball.size)) hb hf (op (xa f 2) h.x) (op (xa f 3) h.a)).trans (mul_div_cancel_right₀ _ sc_pos.ne').ge)
  rw [← (gv.iseq x.ok.eq).1, l] at a
  rw [l, c]
  --> ⊢ Nm 12 (range 3) ∅ (den Z.cens F (fpat f) - ten (Z.ballT (Z.val (jloc Z.J F) f) (np (ex F (ty (xa f 7))), np (ex F (ty (xa f 8)))) (Z.hpar (16 * Z.hp (Z.val (jloc Z.J F) f) + 6))) (sc (Z.ve (Z.val (jloc Z.J F) f)))) …
  refine ((a.sub b).congr (funext fun σ => ?_)).le (by simp only [Job.radius, srad, hrad, o.frame]; exact (add_comm ..).le)
  --> σ : ℕ → St  ⊢ (long)
  simp only [Pi.sub_apply, ten, sc_five (h.scale.trans (add_assoc ..))]
  field_simp; ring

theorem radius (x : Z.IsBall (jloc Z.J F) F f) (gv : Given Z.cens F f (Z.H p (jloc Z.J F))) (pr : ∀ {g}, prem f g 2 = 1 → Z.IsBall (jloc Z.J F) F g) (e : rule f - 32 = k) (l : k ≠ 9) :
    Nm 12 (labs (fterm f)) ∅ (den Z.cens F (fpat f) - centreOf F f (Z.cens F f)) (Z.radius p (jloc Z.J F) f k (xa f 0) (xa f 1)) := by
  have ok := x.ok
  --> ok : BallOK f
  have ls := (gv.iseq ok.eq).1
  --> ls : labs (fterm f) = labs (fpat f)
  have get {g} (p : prem f g 2 = 1) := And.intro (pr p) (gv.ball p)
  --> get : ∀ {g : ℕ}, prem f g 2 = 1 → Z.IsBall (jloc Z.J F) F g ∧ Nm 12 (labs (fterm g)) ∅ (den Z.cens F (fterm g) - centreOf F g (Z.cens F g)) (Z.H p (jloc Z.J F) g 0) ∧ normOf F g (Z.cens F g) ≤ Z.H p (jloc Z.J F) g 1
  have lt := e ▸ x.ok.lt
  --> lt : k < 12
  have sh h : Z.cens F f = Z.cens F (xa f 0) := (x.dyn.shared h).cen
  obtain rfl | n := eq_or_ne k 10
  --> e : rule f - 32 = 10;  l : 10 ≠ 9;  lt : 10 < 12
  --> ⊢ Nm 12 (labs (fterm f)) ∅ … (Z.radius p (jloc Z.J F) f 10 (xa f 0) (xa f 1))
  · exact o.step z x gv pr e
  --> n : k ≠ 10
  unfold Job.radius
  by_cases h : k = 1 ∨ k = 2
  --> h : k = 1 ∨ k = 2  ⊢ (long)
  · obtain ⟨t, tx, ty, la, lb⟩ := ok.lin (e ▸ h)
    --> t : top (fpat f) = rule f - 32;  tx : Numerics.tx (fpat f) = fterm (xa f 0)
    --> ty : Numerics.ty (fpat f) = fterm (xa f 1);  la : Like f (xa f 0) npm;  lb : Like f (xa f 1) npm
    --> ⊢ (long)
    have a := (gv.ball (ok.ha (by omega))).1
    --> a : Nm 12 (labs (fterm (xa f 0))) ∅ (den Z.cens F (fterm (xa f 0)) - centreOf F (xa f 0) (Z.cens F (xa f 0))) (Z.H p (jloc Z.J F) (xa f 0) 0)
    --> ⊢ (long)
    have b := (gv.ball (ok.hb (by omega))).1
    --> b : Nm 12 (labs (fterm (xa f 1))) ∅ (den Z.cens F (fterm (xa f 1)) - centreOf F (xa f 1) (Z.cens F (xa f 1))) (Z.H p (jloc Z.J F) (xa f 1) 0)
    --> ⊢ (long)
    simp only [← tx, ← ty, labs_lin (t ▸ e ▸ h), ← ls, la.same ok, lb.same ok] at a b
    --> a : Nm 12 (labs (fterm f)) ∅ (den Z.cens F (Numerics.tx (fpat f)) - centreOf F f (Z.cens F (xa f 0))) (Z.H p (jloc Z.J F) (xa f 0) 0)
    --> b : Nm 12 (labs (fterm f)) ∅ (den Z.cens F (Numerics.ty (fpat f)) - centreOf F f (Z.cens F (xa f 1))) (Z.H p (jloc Z.J F) (xa f 1) 0)
    --> ⊢ (long)
    rw [centreOf, atomAt, ← bc, ← br, Space.atom_congr (b := if k = 1 then Z.cens F (xa f 0) + Z.cens F (xa f 1) else Z.cens F (xa f 0) - Z.cens F (xa f 1)) fun j _ n l =>
      ((x.made z e l).lin (e ▸ x.dyn.bin (by omega)) h).trans (by rcases h with h | h <;> norm_num [h, sub_eq_add_neg])]
    rcases h with rfl | rfl <;> simp +decide only [↓reduceIte, den_eq (t.trans e), Space.atom_add, Space.atom_sub]
    --> e : rule f - 32 = 1;  l : 1 ≠ 9;  lt : 1 < 12;  n : 1 ≠ 10  ⊢ (long)
    exacts [(a.add b).congr (add_sub_add_comm ..), (a.sub b).congr (sub_sub_sub_comm ..)]
  --> h : ¬(k = 1 ∨ k = 2)  ⊢ (long)
  interval_cases k <;> simp +decide only [↓reduceIte, o.frame] at h l n ⊢
  --> e : rule f - 32 = 0;  lt : 0 < 12;  h l n : True
  --> ⊢ Nm 12 (labs (fterm f)) ∅ … (Z.H p (jloc Z.J F) (xa f 0) 0 * (Z.H p (jloc Z.J F) (xa f 1) 1 + Z.H p (jloc Z.J F) (xa f 1) 0) + Z.H p (jloc Z.J F) (xa f 0) 1 * Z.H p (jloc Z.J F) (xa f 1) 0 + Z.vround (Z.val (jloc Z.J F) f))
  · obtain ⟨ia, a, na⟩ := get (ok.ha (by omega))
    --> ia : Z.IsBall (jloc Z.J F) F (xa f 0)
    --> a : Nm 12 (labs (fterm (xa f 0))) ∅ (den Z.cens F (fterm (xa f 0)) - centreOf F (xa f 0) (Z.cens F (xa f 0))) (Z.H p (jloc Z.J F) (xa f 0) 0)
    --> na : normOf F (xa f 0) (Z.cens F (xa f 0)) ≤ Z.H p (jloc Z.J F) (xa f 0) 1
    obtain ⟨ib, b, nb⟩ := get (ok.hb (by omega))
    --> ib : Z.IsBall (jloc Z.J F) F (xa f 1)
    --> b : Nm 12 (labs (fterm (xa f 1))) ∅ (den Z.cens F (fterm (xa f 1)) - centreOf F (xa f 1) (Z.cens F (xa f 1))) (Z.H p (jloc Z.J F) (xa f 1) 0)
    --> nb : normOf F (xa f 1) (Z.cens F (xa f 1)) ≤ Z.H p (jloc Z.J F) (xa f 1) 1
    obtain ⟨t, sp, lk, la, lb⟩ := ok.gemm e
    --> t : top (fpat f) = 0 ∧ ch (fpat f) (xa f 2) = fterm (xa f 0) ∧ ch (fpat f) (xa f 2 + 1) = fterm (xa f 1)
    --> sp : br f = br (xa f 0) ∧ bc f = br (xa f 1) ∧ bc (xa f 1) = bc (xa f 0)
    --> lk : ldiff (fpm (xa f 1)) 0 (fpm (xa f 0)) 0 (nl (bc (xa f 0))) = 0
    --> la : ldiff (fpm (xa f 0)) (nl (bc (xa f 0))) (fpm f) (nl (bc f)) (nl (br f)) = 0
    --> lb : ldiff (fpm (xa f 1)) (nl (bc (xa f 0))) (fpm f) 0 (nl (bc f)) = 0
    have ma := ia.maps; have mb := ib.maps
    --> ma : Maps (⇑(pe (fpm (xa f 0)))) (range ((space F (bc (xa f 0))).n + (space F (br (xa f 0))).n)) (labs (fterm (xa f 0)))
    --> mb : Maps (⇑(pe (fpm (xa f 1)))) (range ((space F (bc (xa f 1))).n + (space F (br (xa f 1))).n)) (labs (fterm (xa f 1)))
    simp only [← sp.1, ← sp.2.1, sp.2.2] at ma mb
    --> ma : Maps (⇑(pe (fpm (xa f 0)))) (range ((space F (bc (xa f 0))).n + (space F (br f)).n)) (labs (fterm (xa f 0)))
    --> mb : Maps (⇑(pe (fpm (xa f 1)))) (range ((space F (bc (xa f 0))).n + (space F (bc f)).n)) (labs (fterm (xa f 1)))
    refine x.near ?_ ((norm_mono fun j n l => (x.made z e l).gemm (e ▸ x.dyn.bin (by omega)) (congrFun ia.ball.c j) (congrFun x.ball.c j)).trans_eq x.ball.round)
      (d := (space F (bc (xa f 0))).times (space F (bc f)) (Z.cens F (xa f 0)) (Z.cens F (xa f 1)))
    --> ⊢ Nm 12 (labs (fterm f)) ∅ (den Z.cens F (fpat f) - centreOf F f ((space F (bc (xa f 0))).times (space F (bc f)) (Z.cens F (xa f 0)) (Z.cens F (xa f 1)))) (… + …)
    have n {f} (x : Z.IsBall (jloc Z.J F) F f) : (space F (bc f)).n = nl (bc f) ∧ (space F (br f)).n = nl (br f) := (kids_lt x.ok.lay.1 x.ok.lay.2.1).imp space_n space_n
    rw [centreOf, atomAt, ← bc, ← br, show pm (fpm f) = pe (fpm f) from rfl, ← Space.atom_times ma mb, ls, labs_ch t.1 (xa f 2), den_mul t.1 (xa f 2), t.2.1, t.2.2]
    · refine (Round.mul ⟨a, ia.nm na⟩ ⟨b, ib.nm nb⟩).1.congr ?_
      simp only [centreOf, atomAt, ← bc.eq_1, ← br.eq_1, sp]
      rfl
    --> ⊢ ∀ i < (space F (bc (xa f 0))).n, (pe (fpm (xa f 1))) i = (pe (fpm (xa f 0))) i
    all_goals simp only [n x, n ia]
    --> ⊢ ∀ i < nl (bc (xa f 0)), (pe (fpm (xa f 1))) i = (pe (fpm (xa f 0))) i
    exacts [by simpa using! ldiff_sound lk, ldiff_sound la, by simpa using! ldiff_sound lb]
  --> e : rule f - 32 = 3;  lt : 3 < 12;  h l n : True
  --> ⊢ Nm 12 (labs (fterm f)) ∅ … (Z.H p (jloc Z.J F) (xa f 0) 0 + ↑(4 * Z.vn (Z.val (jloc Z.J F) f)) * ulp (Z.vw (Z.val (jloc Z.J F) f) - 1) * Z.H p (jloc Z.J F) (xa f 0) 1 + Z.vround (Z.val (jloc Z.J F) f))
  · obtain ⟨y, a, n⟩ := get (ok.ha (by omega))
    --> y : Z.IsBall (jloc Z.J F) F (xa f 0)
    --> a : Nm 12 (labs (fterm (xa f 0))) ∅ (den Z.cens F (fterm (xa f 0)) - centreOf F (xa f 0) (Z.cens F (xa f 0))) (Z.H p (jloc Z.J F) (xa f 0) 0)
    --> n : normOf F (xa f 0) (Z.cens F (xa f 0)) ≤ Z.H p (jloc Z.J F) (xa f 0) 1
    obtain ⟨d, k, h⟩ := o.gather z x y e n
    --> d : ℕ → ℕ → ℝ;  k : centreOf F (xa f 0) (Z.cens F (xa f 0)) = centreOf F f d
    --> h : normOf F f (Z.cens F f - d) ≤ ↑(4 * Z.vn (Z.val (jloc Z.J F) f)) * ulp (Z.vw (Z.val (jloc Z.J F) f) - 1) * Z.H p (jloc Z.J F) (xa f 0) 1 + Z.vround (Z.val (jloc Z.J F) f)
    rw [← (ok.gather e).1, ← ls, k] at a
    --> a : Nm 12 (labs (fterm f)) ∅ (den Z.cens F (fpat f) - centreOf F f d) (Z.H p (jloc Z.J F) (xa f 0) 0)
    exact (x.near a h).le (add_assoc ..).ge
  --> e : rule f - 32 = 4;  lt : 4 < 12;  h l n : True
  --> ⊢ Nm 12 (labs (fterm f)) ∅ … (Z.vload (Z.val (jloc Z.J F) f) (ex F (ty (fpat f))))
  · obtain ⟨t, s, k⟩ := ok.load (.inl e)
    --> t : top (fpat f) = 4;  s : tx (fpat f) = flay f;  k : Plain f
    obtain ⟨pl, a, b, c, d⟩ := x.dyn.load e
    --> pl : dkind (Z.vA (Z.val (jloc Z.J F) f)) = 0
    --> a : dn (Z.vA (Z.val (jloc Z.J F) f)) ≤ Z.vw (Z.val (jloc Z.J F) f)
    --> b : de (Z.vA (Z.val (jloc Z.J F) f)) = Z.ve (Z.val (jloc Z.J F) f)
    --> c : Z.vA (Z.val (jloc Z.J F) f) = ex F (ty (fpat f))
    --> d : ∀ j < Z.vn (Z.val (jloc Z.J F) f), lo (Z.sd (4 * (Z.vseg (Z.val (jloc Z.J F) f) + j) + 1)) = Z.vA (Z.val (jloc Z.J F) f) ∧ hi (Z.sd (4 * (Z.vseg (Z.val (jloc Z.J F) f) + j) + 1)) = j
    have v j n (l : n < Z.vsz (Z.val (jloc Z.J F) f) j) := c ▸ (x.made z e (l.trans_eq x.ball.size)).load a b (d j (lt_vn l))
    --> v : ∀ (j n : ℕ), n < Z.vsz (Z.val (jloc Z.J F) f) j → Z.cen (Z.val (jloc Z.J F) f) j n = dval (ex F (ty (fpat f))) j n
    refine (x.near (d := dent (ex F (ty (fpat f)))) ((Nm.zero le_rfl).congr (sub_eq_zero.2 ?_)) ?_).le (zero_add _).le
    --> ⊢ den Z.cens F (fpat f) = centreOf F f (dent (ex F (ty (fpat f))))
    · rw [ok.centre (π := id) (by simpa [pm_npm] using ldiff_sound k.labs), den_eq t, ← s, ← dcoef_plain (c ▸ pl)]; /-> ⊢ denote Z.cens F (fpat f) (den Z.cens F (tx (fpat f))) (den Z.cens F (ty (fpat f))) (if ex F (tx (fpat f)) < F ∧ tm (ex F (ty (fpat f))) = tm (fpat f) then den (if tk (fpat f) ≤ nfr then 0 else Z.cens) (ex F (tx (fpat f))) (ex F (ty (fpat f))) else 0) 4 = perm id (atomAt F (tx (fpat f)) (dcoef (ex F (ty (fpat f))))) -/ rfl
    --> ⊢ normOf F f (Z.cens F f - dent (ex F (ty (fpat f)))) ≤ Z.vload (Z.val (jloc Z.J F) f) (ex F (ty (fpat f)))
    rw [normOf, x.ball.norm, sum_lt fun j _ => congrArg _ (sum_lt fun n l => by rw [Pi.sub_apply, Pi.sub_apply, cens, v j n l, sub_sq_comm]), vload]
    --> ⊢ √(∑ i ∈ range (Z.vn (Z.val (jloc Z.J F) f)), ↑(2 * i + 1) * ∑ i_1 ∈ range (Z.vsz (Z.val (jloc Z.J F) f) i), (dent (ex F (ty (fpat f))) i i_1 - dval (ex F (ty (fpat f))) i i_1) ^ 2) ≤ if ex F (ty (fpat f)) < 4 then √(∑ j ∈ range (Z.vn (Z.val (jloc Z.J F) f)), ↑(2 * j + 1) * ∑ i ∈ range (Z.vsz (Z.val (jloc Z.J F) f) j), (dent (ex F (ty (fpat f))) j i - dval (ex F (ty (fpat f))) j i) ^ 2) else 0
    split_ifs with h
    --> h : ex F (ty (fpat f)) < 4
    --> ⊢ √(∑ i ∈ range (Z.vn (Z.val (jloc Z.J F) f)), ↑(2 * i + 1) * ∑ i_1 ∈ range (Z.vsz (Z.val (jloc Z.J F) f) i), (dent (ex F (ty (fpat f))) i i_1 - dval (ex F (ty (fpat f))) i i_1) ^ 2) ≤ √(∑ j ∈ range (Z.vn (Z.val (jloc Z.J F) f)), ↑(2 * j + 1) * ∑ i ∈ range (Z.vsz (Z.val (jloc Z.J F) f) j), (dent (ex F (ty (fpat f))) j i - dval (ex F (ty (fpat f))) j i) ^ 2)
    exacts [le_rfl, by simp [dent, h]]
  --> e : rule f - 32 = 5;  lt : 5 < 12;  h l n : True
  --> ⊢ Nm 12 (labs (fterm f)) ∅ … (Z.H p (jloc Z.J F) (xa f 0) 0 + Z.vround (Z.val (jloc Z.J F) f))
  · have p := ok.ha (by omega)
    --> gv : Given Z.cens F f (Z.H p✝ (jloc Z.J F))
    --> get : ∀ {g : ℕ}, prem f g 2 = 1 → Z.IsBall (jloc Z.J F) F g ∧ Nm 12 (labs (fterm g)) ∅ … (Z.H p✝ (jloc Z.J F) g 0) ∧ normOf F g (Z.cens F g) ≤ Z.H p✝ (jloc Z.J F) g 1
    --> p : prem f (xa f 0) 2 = 1
    --> ⊢ Nm 12 (labs (fterm f)) ∅ … (Z.H p✝ (jloc Z.J F) (xa f 0) 0 + Z.vround (Z.val (jloc Z.J F) f))
    have ⟨t, k⟩ := ok.conv e
    --> t : fpat f = fterm (xa f 0);  k : Like f (xa f 0) npm
    refine x.near (d := Z.cens F (xa f 0)) ?_ ((norm_mono fun j n l => (x.made z e l).conv (x.dyn.conv e) (pr p).dyn.words).trans_eq x.ball.round)
    --> ⊢ Nm 12 (labs (fterm f)) ∅ (den Z.cens F (fpat f) - centreOf F f (Z.cens F (xa f 0))) (Z.H p✝ (jloc Z.J F) (xa f 0) 0)
    rw [ls, t, ← k.same ok]
    --> ⊢ Nm 12 (labs (fterm (xa f 0))) ∅ (den Z.cens F (fterm (xa f 0)) - centreOf F (xa f 0) (Z.cens F (xa f 0))) (Z.H p✝ (jloc Z.J F) (xa f 0) 0)
    exact (gv.ball p).1
  --> e : rule f - 32 = 6;  lt : 6 < 12;  h l n : True
  --> ⊢ Nm 12 (labs (fterm f)) ∅ (den Z.cens F (fpat f) - centreOf F f (Z.cens F f)) (Z.H p (jloc Z.J F) (xa f 0) 0)
  · have ⟨t, k⟩ := ok.perm e
    --> t : IsPerm (fpat f) (fterm (xa f 0)) (xa f 1);  k : Like f (xa f 0) (xa f 1)
    rw [sh (by omega), k.perm ok, t.den, ls]
    --> ⊢ Nm 12 (labs (fpat f)) ∅ (perm (⇑(pe (xa f 1))) (den Z.cens F (fterm (xa f 0))) - perm (⇑(pe (xa f 1))) (centreOf F (xa f 0) (Z.cens F (xa f 0)))) (Z.H p (jloc Z.J F) (xa f 0) 0)
    exact (gv.ball (ok.ha (by omega))).1.perm t.labs (by simp)
  --> e : rule f - 32 = 7;  lt : 7 < 12;  h l n : True
  --> ⊢ Nm 12 (labs (fterm f)) ∅ (den Z.cens F (fpat f) - centreOf F f (Z.cens F f)) 0
  · have ⟨t, k⟩ := ok.cen e
    --> t : IsCen (fpat f) (xa f 0);  k : Like f (xa f 0) npm
    exact (Nm.zero le_rfl).congr (by rw [sh (by omega), t.den, k.same ok, sub_self])
  --> e : rule f - 32 = 8;  lt : 8 < 12;  h l n : True
  --> ⊢ Nm 12 (labs (fterm f)) ∅ … (Z.H p (jloc Z.J F) (xa f 0) 0 + Z.H p (jloc Z.J F) (xa f 1) 0)
  · have ⟨t, w, k⟩ := ok.near e
    --> t : IsDiff f (xa f 1) (fpat f) (fterm (xa f 0));  w : weak (xa f 1) 0 12 = 1;  k : Like f (xa f 0) npm
    have a := (gv.ball (ok.ha (by omega))).1
    --> a : Nm 12 (labs (fterm (xa f 0))) ∅ (den Z.cens F (fterm (xa f 0)) - centreOf F (xa f 0) (Z.cens F (xa f 0))) (Z.H p (jloc Z.J F) (xa f 0) 0)
    have b := weak_sound w (gv.diff t)
    --> b : Nm 12 (labs (fterm (xa f 1))) (bitSet 0) (den Z.cens F (fpat f) - den Z.cens F (fterm (xa f 0))) (Z.H p (jloc Z.J F) (xa f 1) 0)
    have s := labs_lin (.inr t.sub.1)
    --> s : labs (tx (fterm (xa f 1))) = labs (fterm (xa f 1)) ∧ labs (ty (fterm (xa f 1))) = labs (fterm (xa f 1))
    simp only [t.sub] at s
    --> s : labs (fpat f) = labs (fterm (xa f 1)) ∧ labs (fterm (xa f 0)) = labs (fterm (xa f 1))
    simp only [s, ls, sh (by omega), k.same ok, bitSet_zero] at a b ⊢
    --> a : Nm 12 (labs (fterm (xa f 1))) ∅ (den Z.cens F (fterm (xa f 0)) - centreOf F f (Z.cens F (xa f 0))) (Z.H p (jloc Z.J F) (xa f 0) 0)
    --> b : Nm 12 (labs (fterm (xa f 1))) ∅ … (Z.H p (jloc Z.J F) (xa f 1) 0)
    --> ⊢ Nm 12 (labs (fterm (xa f 1))) ∅ (den Z.cens F (fpat f) - centreOf F f (Z.cens F (xa f 0))) …
    exact (a.add b).congr (sub_add_sub_cancel' ..).symm
  --> e : rule f - 32 = 11;  lt : 11 < 12;  h l n : True
  --> ⊢ Nm 12 (labs (fterm f)) ∅ (den Z.cens F (fpat f) - centreOf F f (Z.cens F f)) 0
  · obtain ⟨t, s, k⟩ := ok.load (.inr e)
    --> t : top (fpat f) = 4;  s : tx (fpat f) = flay f;  k : Plain f
    have h := x.dyn.tree e
    --> h : Z.ExpandOK F f (Z.val (jloc Z.J F) f) (ex F (ty (fpat f)))
    have ⟨w, _, c⟩ := x.three h.out.legs k
    --> w : Z.Twig (Z.val (jloc Z.J F) f) (nc (ex F (ty (fpat f))), nc (ex F (ty (fpat f)))) (np (ex F (ty (fpat f))))
    --> left✝ : labs (fterm f) = range 3
    --> c : centreOf F f (Z.cen (Z.val (jloc Z.J F) f)) = ten (Z.ballT (Z.val (jloc Z.J F) f) (nc (ex F (ty (fpat f))), nc (ex F (ty (fpat f)))) (np (ex F (ty (fpat f))))) (sc (Z.ve (Z.val (jloc Z.J F) f)))
    rw [c, h.sound w fun l => x.made z e (l.trans_eq x.ball.size), h.scale, den_eq t, denote, h.x.atom (s ▸ ok.lay.1) (s ▸ ok.lay.2.1), sub_self]
    --> ⊢ Nm 12 (labs (fterm f)) ∅ 0 0
    exact .zero le_rfl

theorem ball (x : Z.IsBall (jloc Z.J F) F f) (gv : Given Z.cens F f (Z.H p (jloc Z.J F))) (pr : ∀ {g}, prem f g 2 = 1 → Z.IsBall (jloc Z.J F) F g)
    (old : ∀ {G g}, Z.BImport (jloc Z.J F) F f G g → let k := jloc Z.J G; Z.IsBall k G g ∧ Holds Z.cens G g (Z.H p k g)) :
    Nm 12 (labs (fterm f)) ∅ (den Z.cens F (fterm f) - centreOf F f (Z.cens F f)) (Z.ballhat p (jloc Z.J F) f 0) ∧ normOf F f (Z.cens F f) ≤ Z.ballhat p (jloc Z.J F) f 1 := …  -- left out, as it's much like another proof

theorem hats_eq (m : In F f) (l : B < count f) : Z.hats (jloc Z.J F) f B = if rule f < 32 then Z.bound (Z.lh (jloc Z.J F) f + B) (jloc Z.J F) f B else Z.ballhat (Z.lh (jloc Z.J F) f + B) (jloc Z.J F) f B := …  -- left out, as it's much like another proof

omit z in
theorem H_eq (a : ff F ≤ g) (b : g < f) (c : f ≤ fe F) (l : Z.lh (jloc Z.J F) f ≤ p) (B : ℕ) (_ : B < count g) : Z.H p (jloc Z.J F) g B = Z.hats (jloc Z.J F) g B := …  -- left out, as it's much like another proof

theorem claimed {c} (m : In F f) (k : rule f = 30) (h : Holds c F f (Z.hats (jloc Z.J F) f)) : Holds c F f fun B => claim (ex F (xa f 1) + B) :=
  h.congr fun B l => by simp [o.hats_eq z m l, Job.bound, k, o.frame]

end FrameOK

theorem some_job (h : F < nfr) : ∃ (Z : Job), Z.FrameOK (jloc Z.J F) F ∧ Z.Run := …  -- left out, as it's much like another proof

theorem FrameOK.good (o : Z.FrameOK (jloc Z.J F) F) (z : Z.Run) (m : In F f) : Holds Z.cens F f (Z.hats (jloc Z.J F) f) := by
  induction F using Nat.strong_induction_on generalizing Z f with | _ F old
  --> old : ∀ m < F, ∀ {Z : Job} {f : ℕ}, Z.FrameOK (jloc Z.J m) m → Z.Run → In m f → Holds Z.cens m f (Z.hats (jloc Z.J m) f)
  induction f using Nat.strong_induction_on with | _ f ih
  --> ih : ∀ m < f, In F m → Holds Z.cens F m (Z.hats (jloc Z.J F) m)
  obtain ⟨ok, e, dyn⟩ := o.fact m
  --> ok : FactOK f;  e : fst f = ff F;  dyn : 6 < rule f → Z.FactDyn (jloc Z.J F) F f
  have ins {g} (a : fst f ≤ g) (b : g < f) : In F g := ⟨e ▸ a, b.trans m.2⟩
  have gv : Given Z.cens F f (Z.hats (jloc Z.J F)) := fun g a b => ih g b (ins a b)
  have eq B g (a : fst f ≤ g) b := o.H_eq (e ▸ a) b m.2.le (Nat.le_add_right _ B)
  --> eq : ∀ (B g : ℕ), fst f ≤ g → g < f → ∀ B_1 < count g, Z.H (Z.lh (jloc Z.J F) f + B) (jloc Z.J F) g B_1 = Z.hats (jloc Z.J F) g B_1
  have pr {g} (p : prem f g 2 = 1) : Z.IsBall (jloc Z.J F) F g := have ⟨a, b, k⟩ := of_ite p; o.isBall (ins a b) k
  have here B {G g n} (x : Earlier F G g n) (y : Z.Here (jloc Z.J F) G g) : let k := jloc Z.J G; Z.FrameOK k G ∧ Holds Z.cens G g (Z.H (Z.lh (jloc Z.J F) f + B) k g) :=
    have o : Z.FrameOK (jloc Z.J G) G := by simpa only [y.eq] using z.ok.frames _ y.lt
    ⟨o, (old G x.frame o z ⟨x.ge, x.lt⟩).congr (o.H_eq x.ge g.lt_succ_self x.lt (le_add_right (le_add_right y.le)))⟩
  have ball B k := o.ball z (o.isBall m k) (fun g a b => (gv g a b).congr (eq B g a b)) pr fun x =>
    have ⟨o, h⟩ := here B x.early x.here
    have ⟨l, a, b, k⟩ := x.early
    ⟨o.isBall ⟨a, b⟩ k, h⟩
  --> ball : ∀ (B : ℕ), rule f / 16 = 2 → Nm 12 (labs (fterm f)) ∅ (den Z.cens F (fterm f) - centreOf F f (Z.cens F f)) (Z.ballhat (Z.lh (jloc Z.J F) f + B) (jloc Z.J F) f 0) ∧ normOf F f (Z.cens F f) ≤ Z.ballhat (Z.lh (jloc Z.J F) f + B) (jloc Z.J F) f 1
  refine ⟨fun k => ⟨congrArg bitSet (ok.eq k).sig, (ok.eq k).sound gv o.lt.1 (by omega) (fun l => (dyn l).eq (by omega)) fun x => ?_⟩, fun k => ?_, fun k => ?_⟩
  --> k : rule f / 16 = 0;  x : Z.EImport (jloc Z.J F) F (fterm f) (fpat f) G✝ g✝
  --> ⊢ den Z.cens G✝ (fterm g✝) = den Z.cens G✝ (fpat g✝)
  · have ⟨l, a, b, k⟩ := x.early
    --> l : G✝ < F;  a : ff G✝ ≤ g✝;  b : g✝ < fe G✝;  k : rule g✝ / 16 = 0
    have h {Z} o z := ((old _ l (Z := Z) o z ⟨a, b⟩).eq k).2
    --> h : ∀ {Z : Job}, Z.FrameOK (jloc Z.J G✝) G✝ → Z.Run → den Z.cens G✝ (fterm g✝) = den Z.cens G✝ (fpat g✝)
    have l := l.trans o.lt.1
    --> l : G✝ < nfr
    have ⟨Y, p, y⟩ := some_job l
    --> Y : Job;  p : Y.FrameOK (jloc Y.J G✝) G✝;  y : Y.Run
    exact x.here.elim (fun g => by rw [den_global _ l g.1, h p y, den_global _ l g.2]) fun g => h (here 0 x.early g).1 z
  --> k : rule f / 16 = 1  ⊢ Bounded Z.cens F f (fterm f) (frows f) (fk f) (Z.hats (jloc Z.J F) f)
  · replace dyn := (dyn (by omega)).norm k
    --> dyn : Z.NormDyn (jloc Z.J F) F f
    simp only [Bounded, gv.iseq (ok.norm k).eq]
    --> ⊢ Fits (shape f) (labs (fpat f)) (den Z.cens F (fpat f)) ∧ Tab (fk f) (labs (fpat f)) (bitSet (frows f)) (shape f) (den Z.cens F (fpat f)) (Z.hats (jloc Z.J F) f)
    refine ⟨(ok.norm k).fits dyn, fun B l => ?_⟩
    --> B : ℕ;  l : B < vol (shape f)
    --> ⊢ Nm (fk f) (labs (fpat f)) (bitSet (frows f)) (mask (Block (shape f) B) (den Z.cens F (fpat f))) (Z.hats (jloc Z.J F) f B)
    rw [o.hats_eq z m (by simpa [count, k, vol_shape] using l), if_pos (by omega)]
    --> ⊢ Nm (fk f) (labs (fpat f)) (bitSet (frows f)) … (Z.bound (Z.lh (jloc Z.J F) f + B) (jloc Z.J F) f B)
    refine norm_sound (ok.norm k) gv o.lt.1 o.frame (by omega) (by omega) dyn (eq B) (fun p => (pr p).ball.fine.le) (fun p => (pr p).nm) (fun x => ?_) l
    --> x : Z.NImport (jloc Z.J F) F f G✝ g✝
    --> ⊢ Bounded Z.cens G✝ g✝ (fterm g✝) (frows g✝) (fk g✝) (Z.fetch (Z.lh (jloc Z.J F) f + B) G✝ g✝)
    have := o.lt.1
    --> this : F < nfr
    unfold fetch
    --> ⊢ Bounded Z.cens G✝ g✝ (fterm g✝) (frows g✝) (fk g✝) fun B_1 => if rule g✝ = 30 then claim (ex G✝ (xa g✝ 1) + B_1) else Z.H (Z.lh (jloc Z.J F) f + B) (jloc Z.J G✝) g✝ B_1
    split_ifs with k
    --> k : rule g✝ = 30
    --> ⊢ Bounded Z.cens G✝ g✝ (fterm g✝) (frows g✝) (fk g✝) fun B => claim (ex G✝ (xa g✝ 1) + B)
    · have ⟨l, a, b, _⟩ := x.early
      --> l : G✝ < F;  a : ff G✝ ≤ g✝;  b : g✝ < fe G✝;  kind✝ : rule g✝ / 16 = 1
      have ⟨Z, o, z⟩ := some_job (l.trans o.lt.1)
      --> o✝ : Z✝.FrameOK (jloc Z✝.J F) F;  z✝ : Z✝.Run
      --> ih : ∀ m < f, In F m → Holds Z✝.cens F m (Z✝.hats (jloc Z✝.J F) m)
      --> gv : Given Z✝.cens F f (Z✝.hats (jloc Z✝.J F))
      --> eq : ∀ (B g : ℕ), fst f ≤ g → g < f → ∀ B_1 < count g, Z✝.H (Z✝.lh (jloc Z✝.J F) f + B) (jloc Z✝.J F) g B_1 = Z✝.hats (jloc Z✝.J F) g B_1
      --> pr : ∀ {g : ℕ}, prem f g 2 = 1 → Z✝.IsBall (jloc Z✝.J F) F g
      --> here : ∀ (B : ℕ) {G g n : ℕ}, Earlier F G g n → Z✝.Here (jloc Z✝.J F) G g → let k := jloc Z✝.J G; Z✝.FrameOK k G ∧ Holds Z✝.cens G g (Z✝.H (Z✝.lh (jloc Z✝.J F) f + B) k g)
      --> ball : ∀ (B : ℕ), rule f / 16 = 2 → Nm 12 (labs (fterm f)) ∅ (den Z✝.cens F (fterm f) - centreOf F f (Z✝.cens F f)) (Z✝.ballhat (Z✝.lh (jloc Z✝.J F) f + B) (jloc Z✝.J F) f 0) ∧ normOf F f (Z✝.cens F f) ≤ Z✝.ballhat (Z✝.lh (jloc Z✝.J F) f + B) (jloc Z✝.J F) f 1
      --> dyn : Z✝.NormDyn (jloc Z✝.J F) F f;  x : Z✝.NImport (jloc Z✝.J F) F f G✝ g✝
      --> o : Z.FrameOK (jloc Z.J G✝) G✝
      --> ⊢ Bounded Z✝.cens G✝ g✝ (fterm g✝) (frows g✝) (fk g✝) fun B => claim (ex G✝ (xa g✝ 1) + B)
      simpa only [Bounded, den_global 0 (l.trans ‹F < nfr›) (x.anywhere k)] using (o.claimed z ⟨a, b⟩ k (old _ l o z ⟨a, b⟩)).norm ‹_›
    --> k : ¬rule g✝ = 30  ⊢ Bounded Z.cens G✝ g✝ (fterm g✝) (frows g✝) (fk g✝) fun B_1 => …
    · exact (here B x.early (x.here k)).2.norm x.early.kind
  --> k : rule f / 16 = 2
  --> ⊢ Nm 12 (labs (fterm f)) ∅ (den Z.cens F (fterm f) - centreOf F f (Z.cens F f)) (Z.hats (jloc Z.J F) f 0) ∧ normOf F f (Z.cens F f) ≤ Z.hats (jloc Z.J F) f 1
  · rw [o.hats_eq z m (by simp [count, k]), o.hats_eq z m (by simp [count, k]), if_neg (by omega), if_neg (by omega)]
    --> ⊢ Nm 12 (labs (fterm f)) ∅ … (Z.ballhat (Z.lh (jloc Z.J F) f + 0) (jloc Z.J F) f 0) ∧ normOf F f (Z.cens F f) ≤ Z.ballhat (Z.lh (jloc Z.J F) f + 1) (jloc Z.J F) f 1
    exact ⟨(ball 0 k).1, (ball 1 k).2⟩

-- Left out here: 22 repetitive declarations (all_facts, Ad, exp_neg_mul, …, liftOp).
end Job
end
end Numerics
namespace Kag
open Finset Matrix NormedSpace Problem
open scoped Matrix.Norms.L2Operator
noncomputable section
variable {L : ℕ} [NeZero L] (π : Site L ≃ Site L)

theorem lift_apply (F) (s t : Config L) : liftOp π F s t = ∏ x, F x (fun i => s (π (x, i))) fun i => t (π (x, i)) := rfl

-- Left out here: 13 repetitive declarations (lift_single, triad_sq, triad_star, …, trotter).
end
end Kag
namespace Kag
open Finset NNReal
noncomputable section

def Dual := DualNumber ℝ≥0
instance : CommSemiring Dual := inferInstanceAs (CommSemiring (DualNumber ℝ≥0))
instance : PartialOrder Dual := inferInstanceAs (PartialOrder (ℝ≥0 × ℝ≥0))
instance : CanonicallyOrderedAdd Dual := inferInstanceAs (CanonicallyOrderedAdd (ℝ≥0 × ℝ≥0))
instance : IsOrderedRing Dual := CanonicallyOrderedAdd.toIsOrderedRing

namespace Dual
variable {a b : Dual} {x x' y y' : ℝ} {c d : ℝ≥0} {ι : Type} {s : Finset ι} {f : ι → Dual}

def val (a : Dual) : ℝ := a.1
def der (a : Dual) : ℝ := a.2
def of (x y : ℝ) : Dual := (‖x‖₊, ‖y‖₊)
@[ext] theorem ext (h : a.val = b.val) (g : a.der = b.der) : a = b := Prod.ext (NNReal.eq h) (NNReal.eq g)
theorem le_iff : a ≤ b ↔ a.val ≤ b.val ∧ a.der ≤ b.der := .rfl
@[simp] theorem nonneg (a : Dual) : 0 ≤ a.val ∧ 0 ≤ a.der := ⟨a.1.2, a.2.2⟩
@[simp] theorem of_parts : (of x y).val = |x| ∧ (of x y).der = |y| := ⟨rfl, rfl⟩
@[simp] theorem const_parts : val 0 = 0 ∧ der 0 = 0 ∧ val 1 = 1 ∧ der 1 = 0 := ⟨rfl, rfl, rfl, rfl⟩
@[simp] theorem add_parts : (a + b).val = a.val + b.val ∧ (a + b).der = a.der + b.der := ⟨rfl, rfl⟩
@[simp] theorem mul_parts : (a * b).val = a.val * b.val ∧ (a * b).der = a.val * b.der + a.der * b.val := ⟨rfl, rfl⟩
theorem sum_parts : (∑ i ∈ s, f i).val = ∑ i ∈ s, (f i).val ∧ (∑ i ∈ s, f i).der = ∑ i ∈ s, (f i).der := by induction s using Finset.cons_induction <;> simp [*]
theorem val_prod : (∏ i ∈ s, f i).val = ∏ i ∈ s, (f i).val := by induction s using Finset.cons_induction <;> simp [*]
theorem der_prod [DecidableEq ι] : (∏ i ∈ s, f i).der = ∑ j ∈ s, (f j).der * ∏ i ∈ s.erase j, (f i).val := by
  induction s using Finset.induction with
  --> ⊢ (∏ i ∈ ∅, f i).der = ∑ j ∈ ∅, (f j).der * ∏ i ∈ ∅.erase j, (f i).val
  | empty => rfl
  | insert i s h ih =>
    --> i : ι;  h : i ∉ s;  ih : (∏ i ∈ s, f i).der = ∑ j ∈ s, (f j).der * ∏ i ∈ s.erase j, (f i).val
    --> ⊢ (∏ i ∈ insert i s, f i).der = ∑ j ∈ insert i s, (f j).der * ∏ i ∈ (insert i s).erase j, (f i).val
    rw [prod_insert h, sum_insert h, mul_parts.2, ih, val_prod, erase_insert h, add_comm, mul_sum]
    --> ⊢ (f i).der * ∏ i ∈ s, (f i).val + ∑ i_1 ∈ s, (f i).val * ((f i_1).der * ∏ i ∈ s.erase i_1, (f i).val) = (f i).der * ∏ i ∈ s, (f i).val + ∑ x ∈ s, (f x).der * ∏ i ∈ (insert i s).erase x, (f i).val
    exact congrArg _ (sum_congr rfl fun j m => by rw [erase_insert_of_ne (by grind), prod_insert (by grind), mul_left_comm])
theorem of_prod {f : ι → ℝ} : of (∏ i ∈ s, f i) 0 = ∏ i ∈ s, of (f i) 0 := by classical ext <;> simp [val_prod, der_prod, abs_prod]

def scale (c : ℝ≥0) : Dual →+* Dual where
  toFun a := of a.val (c * a.der)
  map_one' := by ext <;> simp
  map_zero' := by ext <;> simp
  map_add' _ _ := by ext <;> simp [-add_parts, abs_of_nonneg] <;> simp [abs_of_nonneg, mul_add]
  map_mul' _ _ := by ext <;> simp [-mul_parts, abs_of_nonneg] <;> simp [abs_of_nonneg]; /-> ⊢ ↑c * (x✝¹.val * x✝.der + x✝¹.der * x✝.val) = x✝¹.val * (↑c * x✝.der) + ↑c * x✝¹.der * x✝.val -/ ring
@[simp] theorem scale_parts : (scale c a).val = a.val ∧ (scale c a).der = c * a.der := by simp [scale, abs_of_nonneg]
theorem scale_scale : scale c (scale d a) = scale (c * d) a := by ext <;> simp [mul_assoc]
theorem scale_le (c : ℝ≥0) (h : a ≤ b) : scale c a ≤ scale c b := by obtain ⟨_, rfl⟩ := exists_add_of_le h; /-> h : a ≤ a + w✝  ⊢ (scale c) a ≤ (scale c) (a + w✝) -/ simp

structure Near (a : Dual) (x x' : ℝ) : Prop where
  fst : |x| ≤ a.val
  snd : |x'| ≤ a.val
  diff : |x - x'| ≤ a.der

theorem Near.same (h : |x| ≤ a.val) : a.Near x x := ⟨h, h, by simp⟩
theorem Near.zero : a.Near 0 0 := .same (by simp)
theorem Near.mono (h : a.Near x x') (l : a ≤ b) : b.Near x x' := ⟨h.1.trans l.1, h.2.trans l.1, h.3.trans l.2⟩
theorem Near.mul (h : a.Near x x') (g : b.Near y y') : (a * b).Near (x * y) (x' * y') := by
  have m {x y S T : ℝ} (a : |x| ≤ S) (b : |y| ≤ T) : |x * y| ≤ S * T := norm_mul_le_of_le (α := ℝ) a b
  refine ⟨m h.1 g.1, m h.2 g.2, ?_⟩
  --> ⊢ |x * y - x' * y'| ≤ (a * b).der
  grw [show x * y - x' * y' = x * (y - y') + (x - x') * y' by ring, abs_add_le, m h.1 g.3, m h.3 g.2, mul_parts.2]
theorem Near.sum {x x' : ι → ℝ} (h : ∀ i ∈ s, (f i).Near (x i) (x' i)) : (∑ i ∈ s, f i).Near (∑ i ∈ s, x i) (∑ i ∈ s, x' i) := by
  constructor <;> simp only [sum_parts, ← sum_sub_distrib] <;> exact norm_sum_le_of_le (E := ℝ) _ fun i m => by cases h i m; assumption

theorem val_lt_one (l : 1 + a * b ≤ b) : a.val < 1 := by nlinarith [show 1 + a.val * b.val ≤ b.val from l.1, b.nonneg.1]
theorem Near.inv (h : a.Near (x - 1) (x' - 1)) (l : 1 + a * b ≤ b) : b.Near x⁻¹ x'⁻¹ := by
  have p := sub_pos.2 (val_lt_one l)
  --> p : 0 < 1 - a.val
  simp [le_iff] at l
  --> l : 1 + a.val * b.val ≤ b.val ∧ a.val * b.der + a.der * b.val ≤ b.der
  have k {x : ℝ} (h : |x - 1| ≤ a.val) : 1 - a.val ≤ |x| := by grind
  have i {x : ℝ} (h : |x - 1| ≤ a.val) : |x⁻¹| ≤ (1 - a.val)⁻¹ := abs_inv x ▸ inv_anti₀ p (k h)
  have j : (1 - a.val)⁻¹ ≤ b.val := (inv_le_iff_one_le_mul₀ p).2 (by linarith)
  refine ⟨(i h.1).trans j, (i h.2).trans j, ?_⟩
  --> ⊢ |x⁻¹ - x'⁻¹| ≤ b.der
  have := a.nonneg.2; have := b.nonneg.1
  --> this✝ : 0 ≤ a.der;  this : 0 ≤ b.val
  rw [inv_sub_inv' (abs_pos.1 (p.trans_le (k h.1))) (abs_pos.1 (p.trans_le (k h.2))), abs_mul, abs_mul, abs_sub_comm, ← sub_sub_sub_cancel_right x x' 1]
  --> ⊢ |x⁻¹| * |x - 1 - (x' - 1)| * |x'⁻¹| ≤ b.der
  grw [i h.1, j, i h.2, h.3, mul_inv_le_iff₀ p]
  --> ⊢ b.val * a.der ≤ b.der * (1 - a.val)
  linarith

-- Left out here: 81 repetitive declarations (Graph, Pat, ed_nb, …, norm_dbl).
end Dual
end
end Kag
namespace Kag
open Finset Matrix Function
open scoped Kronecker Matrix.Norms.Frobenius
noncomputable section
variable {L : ℕ} [Fact (1 < L)] {U : Type} [Fintype U] [DecidableEq U] [Leg U]

theorem sum_mps (N : Gate U) : ∑ s, ∑ p : U × U, mps N s p.1 p.2 ^ 2 = ∑ s, N s ^ 2 := sum_comm.trans (by simp [Fintype.sum_prod_type, sum_fin_cons, mps, Matrix.empty_eq])
theorem norm_mps {N : Gate U} {c : ℝ} (h : nrm N ≤ c) : ‖dbl (mps N)‖ ≤ c ^ 2 := (norm_dbl _).trans ((sum_mps N).trans_le (nrm_le.1 h).2)

theorem sum_fun_prod {I X Y M : Type} [Fintype I] [DecidableEq I] [Fintype X] [Fintype Y] [AddCommMonoid M] (f : (I → X × Y) → M) :
    ∑ σ, f σ = ∑ a : I → X, ∑ b : I → Y, f fun i => (a i, b i) := by
  rw [← (Equiv.arrowProdEquivProdArrow ..).symm.sum_comp, Fintype.sum_prod_type]
  rfl

/-- Changes the order of nested sums. -/
macro "resum" a:term:max b:term:max : tactic => `(tactic| (simp only [← Fintype.sum_prod_type']; refine Fintype.sum_equiv ⟨fun $a => $b, fun $b => $a, fun _ => rfl, fun _ => rfl⟩ _ _ fun $a => ?_; dsimp only [Equiv.coe_fn_mk]))

def BlockLe (N e N' : Gate U) (c : ℝ) : Prop := ‖dbl (mps N) * dbl (mps e) * dbl (mps N')‖ ≤ c ^ 2

/-- The operator norm from a face to the other legs. -/
def FaceLe (N : U × U → Matrix U U ℝ) (c : ℝ) : Prop := OpLe (.of fun a (b : (U × U) × U) => N b.1 a b.2) c

theorem blockLe {N e N' : Gate U} {a b c : ℝ} (ha : FaceLe (fun s => (mps N s)ᵀ) a) (h : nrm e ≤ c) (hb : FaceLe (mps N') b) : BlockLe N e N' (a * c * b) := by
  have n (M : Matrix U U ℝ) : ∑ p : U × U, M p.1 p.2 ^ 2 = ‖M‖ ^ 2 := by rw [frob, nrm_sq]
  have k {N c} (h : FaceLe N c) (M : Matrix U U ℝ) : ∑ s, ‖M * N s‖ ^ 2 ≤ c ^ 2 * ‖M‖ ^ 2 := by
    grw [← n, Fintype.sum_prod_type' (M · · ^ 2), mul_sum, ← sum_le_sum fun i _ => (opLe_iff.1 h).2 (M i)]
    --> ⊢ ∑ s, ‖M * N s‖ ^ 2 ≤ ∑ i, ∑ j, (∑ i_1, M i i_1 * of (fun a b => N b.1 a b.2) i_1 j) ^ 2
    simp only [← n]
    --> ⊢ ∑ x, ∑ p, (M * N x) p.1 p.2 ^ 2 ≤ ∑ i, ∑ j, (∑ i_1, M i i_1 * of (fun a b => N b.1 a b.2) i_1 j) ^ 2
    apply le_of_eq; resum (s, i, j) (i, s, j); /-> x✝ : (U × U) × U × U;  s : U × U;  i j : U  ⊢ (M * N s) i j ^ 2 = (∑ i_1, M i i_1 * of (fun a b => N b.1 a b.2) i_1 (s, j)) ^ 2 -/ rfl
  grw [BlockLe, dbl_mul, dbl_mul, norm_dbl, Fintype.sum_prod_type]
  --> ⊢ ∑ x, ∑ y, ∑ p, (mps N (x, y).1.1 * mps e (x, y).1.2 * mps N' (x, y).2) p.1 p.2 ^ 2 ≤ (a * c * b) ^ 2
  simp only [n]
  --> ⊢ ∑ x, ∑ x_1, ‖mps N x.1 * mps e x.2 * mps N' x_1‖ ^ 2 ≤ (a * c * b) ^ 2
  have l M := k ha Mᵀ
  --> l : ∀ (M : Matrix U U ℝ), ∑ s, ‖Mᵀ * (mps N s)ᵀ‖ ^ 2 ≤ a ^ 2 * ‖Mᵀ‖ ^ 2
  simp only [← transpose_mul, frobenius_norm_transpose] at l
  --> l : ∀ (M : Matrix U U ℝ), ∑ x, ‖mps N x * M‖ ^ 2 ≤ a ^ 2 * ‖M‖ ^ 2
  grw [sum_le_sum fun _ _ => k hb _, ← mul_sum, Fintype.sum_prod_type_right, sum_le_sum fun s _ => l (mps e s), ← mul_sum, mul_pow, mul_pow, ← (nrm_le.1 h).2, ← sum_mps, mul_comm]
  --> ⊢ (a ^ 2 * ∑ i, ‖mps e i‖ ^ 2) * b ^ 2 ≤ (a ^ 2 * ∑ s, ∑ p, mps e s p.1 p.2 ^ 2) * b ^ 2
  simp only [n, le_refl]

-- Left out here: 19 repetitive declarations (cast_inj, ring_block, ring_le, …, spin).
end
end Kag
namespace Kag
open Finset Matrix Problem Real
open scoped Quaternion
noncomputable section
variable {L : ℕ} [Fact (1 < L)] {X Y : Type} [Fintype X] [Fintype Y]

def spinAll (q : Site L → ℍ) : Matrix (Config L) (Config L) ℂ := kron fun s => spin (q s)

theorem spins_mul (p q : Site L → ℍ) : spinAll (fun s => p s * q s) = spinAll p * spinAll q := by
  rw [spinAll, spinAll, spinAll, kron_mul]
  congr 1 with s ⟨⟩ ⟨⟩ <;> simp [spin, Matrix.mul_apply, Complex.ext_iff] <;> constructor <;> ring

theorem spins_sum (c : Site L → X → ℝ) (q : Site L → X → ℍ) : spinAll (fun s => ∑ a, c s a • q s a) = ∑ a : Site L → X, (∏ s, c s (a s)) • spinAll fun s => q s (a s) := by
  ext s t
  simp [spinAll, kron, Matrix.sum_apply, Fintype.prod_sum, prod_mul_distrib]

theorem trace_spins (q : Site L → ℍ) : trace (spinAll q) = (8 ^ L ^ 2 * ∏ s, (q s).re : ℝ) := …  -- left out, as it's much like another proof

def psi (e : Site L ≃ Site L) (V : X → X → X → ℝ) (a : Site L → X) : ℝ := ∏ x, V (a (e (x, 0))) (a (e (x, 1))) (a (e (x, 2)))

theorem sum_psi {R : Type} [CommRing R] [Algebra ℝ R] (e : Site L ≃ Site L) (V : X → X → X → ℝ) (f : Site L → X → R) :
    ∑ a, psi e V a • ∏ s, f s (a s) = ∏ x, ∑ i, ∑ j, ∑ k, V i j k • (f (e (x, 0)) i * f (e (x, 1)) j * f (e (x, 2)) k) := …  -- left out, as it's much like another proof

structure Sheet (X : Type) where
  V : X → X → X → ℝ
  K : X → X → ℍ

def vertex (i j k : Fin 4) : ℝ := if i = 0 ∧ j = k ∨ j = 0 ∧ k = i ∨ k = 0 ∧ i = j then 1 else 0
def unitQ (x : ℝ) (i : Fin 4) : ℍ := (Quaternion.equivTuple ℝ).symm fun j => if j = i then if i = 0 then 1 else x else 0
def amplitude (y : ℝ) : ℝ := √(tanh y / 3)
def halfStep (e : Site L ≃ Site L) (x : ℝ) : Matrix (Config L) (Config L) ℂ := ∑ a, psi e vertex a • spinAll fun s => unitQ x (a s)
def toC : Op L →+* Matrix (Config L) (Config L) ℂ := Complex.ofRealHom.mapMatrix

theorem unitQ_parts (x : ℝ) (i : Fin 4) : (unitQ x i).re = (if i = 0 then 1 else 0) ∧ (unitQ x i).imI = (if i = 1 then x else 0) ∧
    (unitQ x i).imJ = (if i = 2 then x else 0) ∧ (unitQ x i).imK = if i = 3 then x else 0 := by fin_cases i <;> exact ⟨rfl, rfl, rfl, rfl⟩

theorem trio_spin (x : ℝ) (s t : Fin 3 → Bool) : ∑ i, ∑ j, ∑ k, vertex i j k • (spin (unitQ x i) (s 0) (t 0) * spin (unitQ x j) (s 1) (t 1) * spin (unitQ x k) (s 2) (t 2))
    = ((if s = t then 1 else 0) - 4 * x ^ 2 * trio s t : ℝ) := …  -- left out, as it's much like another proof

theorem half_eq (e : Site L ≃ Site L) {x y : ℝ} (y0 : 0 ≤ y) (h : x ^ 2 = amplitude y ^ 2) : toC (heat e y) = cosh y ^ L ^ 2 • halfStep e x := …  -- left out, as it's much like another proof

def brick (V : X → X → X → ℝ) (K : X → X → ℝ) : Gate X := fun s => ∑ a, ∑ b, ∑ l, ∑ r, V a (s 1) r * (V b l (s 0) * (K a b * K (s 2) l * K r (s 3)))

theorem Z_brick [Leg X] (V : X → X → X → ℝ) (K : X → X → ℝ) : Z (fun _ : Brick L => brick V K) = ∑ a : Site L → X, psi 1 V a * ∑ b, psi down V b * ∏ s, K (a s) (b s) := …  -- left out, as it's much like another proof

namespace Sheet
variable (S : Sheet X) (T : Sheet Y)

def op : Matrix (Config L) (Config L) ℂ := ∑ a, psi 1 S.V a • ∑ b, psi down S.V b • spinAll fun s => S.K (a s) (b s)
def conj : Sheet X := ⟨S.V, fun a b => star (S.K a b)⟩
def mul : Sheet (X × Y) := ⟨fun a b c => S.V a.1 b.1 c.1 * T.V a.2 b.2 c.2, fun a b => S.K a.1 b.1 * star (T.K a.2 b.2)⟩
def leaf (x y : ℝ) : Sheet (Fin 4) := ⟨vertex, fun a b => unitQ (amplitude x) a * star (unitQ (amplitude y) b)⟩
def Refines : Prop := ∃ W : X → Y → ℝ, (∀ A B C, T.V A B C = ∑ a, ∑ b, ∑ c, S.V a b c * (W a A * W b B * W c C)) ∧ ∀ a b, S.K a b = ∑ A, W a A • ∑ B, W b B • T.K A B
def Is (c : ℝ) (P Q : Op L) : Prop := toC P = c ^ L ^ 2 • S.op ∧ toC Q = c ^ L ^ 2 • S.conj.op

variable {S T} {c c' x y : ℝ} {P Q P' Q' : Op L}

theorem Refines.op (h : S.Refines T) : T.op (L := L) = S.op := …  -- left out, as it's much like another proof

theorem Is.refines (h : S.Is c P Q) (r : S.Refines T) : T.Is c P Q := …  -- left out, as it's much like another proof

theorem Is.mul (h : S.Is c P Q) (h' : T.Is c' P' Q') : (S.mul T).Is (c * c') (P * Q') (P' * Q) := …  -- left out, as it's much like another proof

theorem leaf_is (x0 : 0 ≤ x) (y0 : 0 ≤ y) : (leaf x y).Is (L := L) (cosh x * cosh y) (heat 1 x * heat down y) (heat down y * heat 1 x) := …  -- left out, as it's proved elsewhere

end Sheet

structure Tower (S : ℕ → Sheet X) (n : ℕ) : Prop where
  deep : 8 ≤ n
  zero : (Sheet.leaf (9 / 16 / 2 ^ n) (63 / 80 / 2 ^ n)).Refines (S 0)
  one : (Sheet.leaf (9 / 16 / 2 ^ n) 0).Refines (S 1)
  two : ((S 0).mul (S 1)).Refines (S 2)
  succ : ∀ i < n, ((S (i + 2)).mul (S (i + 2))).Refines (S (i + 3))

theorem Tower.partition [Leg X] {S : ℕ → Sheet X} {n : ℕ} (t : Tower S n) {z : ℝ} (hz : Z (fun _ : Brick L => brick (S (n + 2)).V fun a b => ((S (n + 2)).K a b).re) = z) (ne : z ≠ 0) :
    |L ^ 2 * (2 ^ n * (2 * log (cosh (9 / 16 / 2 ^ n)) + log (cosh (63 / 80 / 2 ^ n))) + log 8) + log z - log (partition L)| ≤ (L : ℝ) ^ 2 * (4 / 2 ^ n) := …  -- left out, as it's much like another proof

end
end Kag

end

section -- K.Pot

/-! Sums over polymers: potentials bound what lies outside a patch. -/
namespace Kag
open Finset
open scoped Classical
noncomputable section
abbrev Prices := Fin 4 → Fin 3 → Dual
variable {V E : Type} [Graph V E] [Fintype V] [DecidableEq V] [Fintype E] [DecidableEq E]
  {X Y Λ : Finset V} {κ κ₀ : E → Fin 3} {u v : V} {y : V → Prices} {b : V → Pat → Dual} {π : Pat} {r : Pat → Dual}

def keep (q : Fin 4 → Prop) (π : Pat) : Pat := fun p => if q p then π p else 0
/-- `y p c` is the price of a leg of class `c` that leaves by the port `p`. -/
def toll (y : Prices) (π : Pat) : Dual := ∏ p, if π p = 0 then 1 else y p (π p)
def exits (y : V → Prices) (X : Finset V) (u : V) (π : Pat) : Dual := toll (y u) (keep (nb u · ∉ X) π)
def Pot (y : V → Prices) (X Y : Finset V) (κ : E → Fin 3) : Dual := ∏ u ∈ X, exits y Y u (pat κ u)
def nz {M : Type} [One M] (b : Pat → M) (π : Pat) : M := if π = 0 then 1 else b π
def beyond (b : V → Pat → Dual) (X : Finset V) (κ : E → Fin 3) : Dual := ∏ u ∈ Xᶜ, nz (b u) (pat κ u)
def tailSum (b : V → Pat → Dual) (v : V) (X : Finset V) (κ₀ : E → Fin 3) : Dual := ∑ κ ∈ rooted univ v with Agree X κ κ₀, beyond b X κ
def polySum (b : V → Pat → Dual) (v : V) (r : Pat → Dual) : Dual := ∑ κ ∈ rooted univ v, r (pat κ v) * beyond b {v} κ
/-- The table of a cell whose inner ports are `q`, with the price of its exits. -/
def loc (b : Pat → Dual) (y : Prices) (q : Fin 4 → Prop) : Pat → Dual := nz fun π => if keep q π = 0 then 0 else b π * toll y (keep (¬q ·) π)
def patchSum (b : V → Pat → Dual) (y : V → Prices) (Λ : Finset V) (v : V) (r : Pat → Dual) : Dual :=
  ∑ κ ∈ rooted Λ v, r (pat κ v) * ∏ u ∈ Λ.erase v, loc (b u) (y u) (nb u · ∈ Λ) (pat κ u)
def ahead (b : V → Pat → Dual) (y : V → Prices) (Λ : Finset V) (u : V) (π : Pat) : Dual :=
  exits y Λ u π * patchSum b y Λ u fun x => if x = keep (nb u · ∈ Λ) π then 1 else 0
def Step (b out : Pat → Dual) (y : Prices) : Prop := ∀ π₀ ≠ 0, ∑ π with keep (π₀ · ≠ 0) π = π₀, b π * out (keep (π₀ · = 0) π) ≤ toll y π₀
def Explores (b : V → Pat → Dual) (y : V → Prices) : Prop :=
  ∀ S : Finset V, S.Nonempty → ∃ u ∈ S, ∃ out, (Step (b u) out fun p => y (nb u p) p.rev) ∧ ∀ π, ∃ Λ, (∀ w ∈ S, w ∈ Λ ↔ w = u) ∧ ahead b y Λ u π ≤ out π

theorem keep_eq {q} {π' : Pat} : keep q π = π' ↔ ∀ p, (q p → π p = π' p) ∧ (¬q p → π' p = 0) := funext_iff.trans (forall_congr' fun p => by by_cases q p <;> simp [keep, *, eq_comm])
theorem exits_congr (h : ∀ p, π p ≠ 0 → (nb u p ∈ X ↔ nb u p ∈ Y)) : exits y X u π = exits y Y u π := congrArg (toll _) (by unfold keep; /-> ⊢ (fun p => if (fun x => nb u x ∉ X) p then π p else 0) = fun p => if (fun x => nb u x ∉ Y) p then π p else 0 -/ grind)
theorem Agree.pot (h : Agree X κ κ₀) : Pot y X Y κ = Pot y X Y κ₀ := prod_congr rfl fun u m => by rw [h u m]

theorem Pot_insert (hu : u ∉ X) : Pot y X X κ = Pot y X (insert u X) κ * toll (fun p => y (nb u p) p.rev) (keep (nb u · ∈ X) (pat κ u)) := by
  have a w : exits y X w (pat κ w) = exits y (insert u X) w (pat κ w) * ∏ p, if w = nb u p then if pat κ w p.rev = 0 then 1 else y w p.rev (pat κ w p.rev) else 1 := by
    rw [← Fin.rev_bijective.prod_comp, exits, exits, toll, toll, ← prod_mul_distrib]
    --> ⊢ (∏ p, if keep (fun x => nb w x ∉ X) (pat κ w) p = 0 then 1 else y w p (keep (fun x => nb w x ∉ X) (pat κ w) p)) = ∏ x, (if keep (fun x => nb w x ∉ insert u X) (pat κ w) x = 0 then 1 else y w x (keep (fun x => nb w x ∉ insert u X) (pat κ w) x)) * if w = nb u x.rev then if pat κ w x.rev.rev = 0 then 1 else y w x.rev.rev (pat κ w x.rev.rev) else 1
    refine prod_congr rfl fun p _ => ?_
    --> p : Fin 4;  x✝ : p ∈ univ
    --> ⊢ (if … then 1 else …) = (if keep (fun x => nb w x ∉ insert u X) (pat κ w) p = 0 then 1 else y w p (keep (fun x => nb w x ∉ insert u X) (pat κ w) p)) * if w = nb u p.rev then if pat κ w p.rev.rev = 0 then 1 else y w p.rev.rev (pat κ w p.rev.rev) else 1
    by_cases h : nb w p = u <;> by_cases x : nb w p ∈ X <;> simp [← nb_eq, h, hu, x, keep]
  rw [Pot, prod_congr rfl fun w _ => a w, prod_mul_distrib, prod_comm]
  --> ⊢ ((∏ x ∈ X, exits y (insert u X) x (pat κ x)) * ∏ y_1, ∏ x ∈ X, if x = nb u y_1 then if pat κ x y_1.rev = 0 then 1 else y x y_1.rev (pat κ x y_1.rev) else 1) = …
  refine congrArg _ (prod_congr rfl fun p _ => ?_)
  --> p : Fin 4;  x✝ : p ∈ univ
  --> ⊢ (∏ x ∈ X, if x = nb u p then if pat κ x p.rev = 0 then 1 else y x p.rev (pat κ x p.rev) else 1) = if keep (fun x => nb u x ∈ X) (pat κ u) p = 0 then 1 else (fun p => y (nb u p) p.rev) p (keep (fun x => nb u x ∈ X) (pat κ u) p)
  by_cases h : nb u p ∈ X <;> simp [h, keep, pat_nb]

theorem beyond_split (s : X ⊆ Y) (a : Agree Y κ κ₀) : beyond b X κ = (∏ u ∈ Y \ X, nz (b u) (pat κ₀ u)) * beyond b Y κ := by
  rw [beyond, ← prod_sdiff (compl_subset_compl.2 s), compl_sdiff_compl, prod_congr rfl fun u m => by rw [a u (mem_sdiff.1 m).1], beyond]

theorem prod_loc (hv : v ∈ Λ) (h : κ ∈ rooted Λ v) :
    ∏ u ∈ Λ.erase v, loc (b u) (y u) (nb u · ∈ Λ) (pat κ u) = (∏ u ∈ (comp Λ v κ).erase v, nz (b u) (pat κ u)) * Pot y ((comp Λ v κ).erase v) Λ κ := by
  rw [Pot, ← prod_mul_distrib]
  --> ⊢ … = ∏ x ∈ (comp Λ v κ).erase v, nz (b x) (pat κ x) * exits y Λ x (pat κ x)
  refine (prod_subset_one_on_sdiff (erase_subset_erase _ (comp_sub hv)) (fun u hu => if_pos (rooted_pat h (by grind) (by grind))) fun u hu => ?_).symm
  --> u : V;  hu : u ∈ (comp Λ v κ).erase v
  --> ⊢ nz (b u) (pat κ u) * exits y Λ u (pat κ u) = if pat κ u = 0 then 1 else if keep (fun x => nb u x ∈ Λ) (pat κ u) = 0 then 0 else b u (pat κ u) * toll (y u) (keep (fun x => ¬(fun x => nb u x ∈ Λ) x) (pat κ u))
  obtain ⟨n, m⟩ := mem_erase.1 hu
  --> n : u ≠ v;  m : u ∈ comp Λ v κ
  obtain ⟨p, a, c⟩ := comp_link hv m n
  --> p : Fin 4;  a : pat κ u p ≠ 0;  c : nb u p ∈ Λ
  simp only [loc, nz, if_neg (comp_pat m n)]
  --> ⊢ b u (pat κ u) * exits y Λ u (pat κ u) = if … then 0 else b u (pat κ u) * toll (y u) (keep (fun x => nb u x ∉ Λ) (pat κ u))
  exact (if_neg fun e => a ((keep_eq.1 e p).1 c)).symm

/-- Explores the component of `u` in a patch which no other leg of `X` enters. -/
theorem explore (hu : u ∉ X) (hΛ : u ∈ Λ) (ih : ∀ Y ⊇ insert u X, ∀ κ, tailSum b v Y κ ≤ Pot y Y Y κ) (free : ∀ w ∈ Λ, w ∉ insert u X → ∀ p, nb w p ∈ X → pat κ₀ w p = 0) :
    tailSum b v (insert u X) κ₀ ≤ Pot y X (insert u X) κ₀ * ahead b y Λ u (keep (nb u · ∉ X) (pat κ₀ u)) := by
  obtain ⟨cut, e⟩ : ∃ cut : (E → Fin 3) → E → Fin 3, ∀ κ, ∀ w ∈ Λ, ∀ p, pat (cut κ) w p = if w ∈ X ∨ nb w p ∈ X ∨ w = u ∧ nb w p ∉ Λ then 0 else pat κ w p :=
    ⟨fun κ e => if Touch X e ∨ Touch {u} e ∧ Touch Λᶜ e then 0 else κ e, fun κ w m p => if_congr (by simp only [touch_ed, mem_compl]; clear free; grind) rfl rfl⟩
  rw [tailSum, ← sum_congr rfl fun κ _ => sum_rooted Λ u (cut κ) _, sum_comm, ahead, patchSum, mul_sum, mul_sum]
  --> ⊢ (∑ y ∈ rooted Λ u, ∑ x ∈ rooted univ v with Agree (insert u X) x κ₀, if Agree (comp Λ u y) (cut x) y then beyond b (insert u X) x else 0) ≤ ∑ i ∈ rooted Λ u, Pot y X (insert u X) κ₀ * (exits y Λ u … * ((if pat i u = keep (fun x => nb u x ∈ Λ) (keep (fun x => nb u x ∉ X) (pat κ₀ u)) then 1 else 0) * ∏ u ∈ Λ.erase u, loc (b u) (y u) (fun x => nb u x ∈ Λ) (pat i u)))
  refine sum_le_sum fun κ' h => ?_
  --> κ' : E → Fin 3;  h : κ' ∈ rooted Λ u
  --> ⊢ (∑ x ∈ rooted univ v with Agree (insert u X) x κ₀, if Agree (comp Λ u κ') (cut x) κ' then beyond b (insert u X) x else 0) ≤ Pot y X (insert u X) κ₀ * (… * ((if pat κ' u = … then 1 else 0) * ∏ u ∈ Λ.erase u, loc (b u) (y u) (fun x => nb u x ∈ Λ) (pat κ' u)))
  rw [← sum_filter, filter_filter, prod_loc hΛ h]
  --> ⊢ ∑ a ∈ rooted univ v with Agree (insert u X) a κ₀ ∧ Agree (comp Λ u κ') (cut a) κ', beyond b (insert u X) a ≤ Pot y X (insert u X) κ₀ * (… * (… * ((∏ u ∈ (comp Λ u κ').erase u, nz (b u) (pat κ' u)) * Pot y ((comp Λ u κ').erase u) Λ κ')))
  by_cases ex : ∃ κ, Agree (insert u X) κ κ₀ ∧ Agree (comp Λ u κ') (cut κ) κ'
  swap
  --> ex : ¬∃ κ, Agree (insert u X) κ κ₀ ∧ Agree (comp Λ u κ') (cut κ) κ'
  · rw [filter_false_of_mem fun κ _ a => ex ⟨κ, a⟩]; /-> ⊢ ∑ a ∈ ∅, beyond b (insert u X) a ≤ … -/ exact zero_le
  --> ex : ∃ κ, Agree (insert u X) κ κ₀ ∧ Agree (comp Λ u κ') (cut κ) κ'
  obtain ⟨κ₁, a₀, a₁⟩ := ex
  --> κ₁ : E → Fin 3;  a₀ : Agree (insert u X) κ₁ κ₀;  a₁ : Agree (comp Λ u κ') (cut κ₁) κ'
  have sub := comp_sub (κ := κ') hΛ
  --> sub : comp Λ u κ' ⊆ Λ
  have out w (m : w ∈ comp Λ u κ') : w ∉ X := fun x => comp_pat m (fun e => hu (e ▸ x)) (funext fun p => by simp [← a₁ w m, e _ _ (sub m), x])
  have cl : Closed Λ κ' (comp Λ u κ') := comp_closed
  have uC : u ∈ comp Λ u κ' := root_mem
  generalize comp Λ u κ' = C at *
  --> C : Finset V;  a₁ : Agree C (cut κ₁) κ';  sub : C ⊆ Λ;  out : ∀ w ∈ C, w ∉ X;  cl : Closed Λ κ' C
  --> uC : u ∈ C
  --> ⊢ ∑ a ∈ rooted univ v with Agree (insert u X) a κ₀ ∧ Agree C (cut a) κ', beyond b (insert u X) a ≤ Pot y X (insert u X) κ₀ * (… * (… * ((∏ u ∈ C.erase u, nz (b u) (pat κ' u)) * Pot y (C.erase u) Λ κ')))
  have diff : (X ∪ C) \ insert u X = C.erase u := by clear * - out; grind
  have big : insert u X ⊆ X ∪ C := by clear * - uC; grind
  have same {κ} (a : Agree (insert u X) κ κ₀) (c : Agree C (cut κ) κ') {w} (m : w ∈ C.erase u) p : pat κ w p = pat κ' w p ∧ (nb w p ∈ X → pat κ w p = 0) := by
    obtain ⟨n, m⟩ := mem_erase.1 m
    --> n : w ≠ u;  m : w ∈ C
    have z x := (a.port (mem_insert_of_mem x)).trans (free w (sub m) (by simp [n, out w m]) p x)
    --> z : nb w p ∈ X → pat κ w p = 0
    exact ⟨by simpa [← c w m, e _ _ (sub m), n, out w m] using z, z⟩
  rw [if_pos (by rw [← a₁ u uC, ← a₀ u (mem_insert_self ..)]; funext p; simp only [e _ _ hΛ, keep]; clear * - hu; grind), one_mul, ← mul_assoc, mul_left_comm]
  --> ⊢ … ≤ … * (Pot y X (insert u X) κ₀ * exits y Λ u (keep (fun x => nb u x ∉ X) (pat κ₀ u)) * Pot y (C.erase u) Λ κ')
  trans (∏ w ∈ C.erase u, nz (b w) (pat κ' w)) * tailSum b v (X ∪ C) κ₁
  --> ⊢ … ≤ (∏ w ∈ C.erase u, nz (b w) (pat κ' w)) * tailSum b v (X ∪ C) κ₁
  · rw [tailSum, mul_sum]
    --> ⊢ … ≤ ∑ i ∈ rooted univ v with Agree (X ∪ C) i κ₁, … * beyond b (X ∪ C) i
    refine (sum_le_sum_of_subset (monotone_filter_right _ fun κ _ a w m => ?_)).trans (sum_congr rfl fun κ m => ?_).le
    --> κ : E → Fin 3;  x✝ : κ ∈ rooted univ v;  a : Agree (insert u X) κ κ₀ ∧ Agree C (cut κ) κ';  w : V
    --> m : w ∈ X ∪ C  ⊢ pat κ w = pat κ₁ w
    · by_cases x : w ∈ insert u X
      --> x : w ∈ insert u X
      · rw [a.1 w x, a₀ w x]
      --> x : w ∉ insert u X
      have m := diff ▸ mem_sdiff.2 ⟨m, x⟩
      --> m : w ∈ C.erase u
      exact funext fun p => (same a.1 a.2 m p).1.trans (same a₀ a₁ m p).1.symm
    --> κ : E → Fin 3;  m : κ ∈ {κ ∈ rooted univ v | Agree (X ∪ C) κ κ₁}
    --> ⊢ beyond b (insert u X) κ = (∏ w ∈ C.erase u, nz (b w) (pat κ' w)) * beyond b (X ∪ C) κ
    · rw [beyond_split big (mem_filter.1 m).2, diff, prod_congr rfl fun w m => congrArg _ (funext (same a₀ a₁ m · |>.1))]
  --> ⊢ (∏ w ∈ C.erase u, nz (b w) (pat κ' w)) * tailSum b v (X ∪ C) κ₁ ≤ …
  refine mul_le_mul_right ((ih _ big _).trans_eq ?_) _
  --> ⊢ Pot y (X ∪ C) (X ∪ C) κ₁ = … * Pot y (C.erase u) Λ κ'
  rw [← Agree.pot fun w m => a₀ w (mem_insert_of_mem m), ← a₀ u (mem_insert_self ..), Pot, prod_union (disjoint_right.2 out), ← mul_prod_erase C _ uC, mul_assoc]
  --> ⊢ (∏ x ∈ X, exits y (X ∪ C) x (pat κ₁ x)) * (exits y (X ∪ C) u (pat κ₁ u) * ∏ x ∈ C.erase u, exits y (X ∪ C) x (pat κ₁ x)) = Pot y X (insert u X) κ₁ * (exits y Λ u (keep (fun x => nb u x ∉ X) (pat κ₁ u)) * Pot y (C.erase u) Λ κ')
  refine congrArg₂ _ (prod_congr rfl fun w m => exits_congr fun p n => ?_) (congrArg₂ _ (congrArg (toll _) (funext fun p => ?_)) (prod_congr rfl fun w m => ?_))
  --> w : V;  m : w ∈ X;  p : Fin 4;  n : pat κ₁ w p ≠ 0  ⊢ nb w p ∈ X ∪ C ↔ nb w p ∈ insert u X
  · have := (same a₀ a₁ (w := nb w p) · p.rev |>.2)
    --> this : nb w p ∈ C.erase u → nb (nb w p) p.rev ∈ X → pat κ₁ (nb w p) p.rev = 0
    rw [nb_nb, pat_nb] at this
    --> this : nb w p ∈ C.erase u → w ∈ X → pat κ₁ w p = 0
    clear * - this m n uC; grind
  --> p : Fin 4  ⊢ keep (fun x => nb u x ∉ X ∪ C) (pat κ₁ u) p = keep (fun x => nb u x ∉ Λ) … p
  · have := cl u uC p
    --> this : pat κ' u p ≠ 0 → nb u p ∈ Λ → nb u p ∈ C
    simp only [← a₁ u uC, e _ _ hΛ, keep] at this ⊢
    --> this : (if u ∈ X ∨ nb u p ∈ X ∨ True ∧ nb u p ∉ Λ then 0 else pat κ₁ u p) ≠ 0 → nb u p ∈ Λ → nb u p ∈ C
    --> ⊢ (if nb u p ∉ X ∪ C then pat κ₁ u p else 0) = if nb u p ∉ Λ then if nb u p ∉ X then pat κ₁ u p else 0 else 0
    clear * - this hu sub; grind
  --> w : V;  m : w ∈ C.erase u  ⊢ exits y (X ∪ C) w (pat κ₁ w) = exits y Λ w (pat κ' w)
  · refine (exits_congr fun p n => ?_).trans (congrArg _ (funext (same a₀ a₁ m · |>.1)))
    --> p : Fin 4;  n : pat κ₁ w p ≠ 0  ⊢ nb w p ∈ X ∪ C ↔ nb w p ∈ Λ
    have a := cl w (mem_of_mem_erase m) p
    --> a : pat κ' w p ≠ 0 → nb w p ∈ Λ → nb w p ∈ C
    have := same a₀ a₁ m p
    --> this : pat κ₁ w p = pat κ' w p ∧ (nb w p ∈ X → pat κ₁ w p = 0)
    clear * - this a n sub; grind

theorem Explores.potential (hs : Explores b y) (hv : v ∈ X) (κ₀ : E → Fin 3) : tailSum b v X κ₀ ≤ Pot y X X κ₀ := by
  induction X using WellFoundedGT.induction generalizing κ₀ with | _ X ih
  --> ih : ∀ (y_1 : Finset V), X ⊂ y_1 → v ∈ y_1 → ∀ (κ₀ : E → Fin 3), tailSum b v y_1 κ₀ ≤ Pot y y_1 y_1 κ₀
  by_cases c : Closed univ κ₀ X
  --> c : Closed univ κ₀ X
  · rw [show Pot y X X κ₀ = 1 from prod_eq_one fun u m => (exits_congr (Y := univ) (by simpa using c u m)).trans (by simp [exits, toll, keep]), tailSum]
    --> ⊢ ∑ κ ∈ rooted univ v with Agree X κ κ₀, beyond b X κ ≤ 1
    obtain e | ⟨κ, m⟩ := eq_empty_or_nonempty {κ ∈ rooted univ v | Agree X κ κ₀}
    --> e : {κ ∈ rooted univ v | Agree X κ κ₀} = ∅
    · simp [e]
    --> κ : E → Fin 3;  m : κ ∈ {κ ∈ rooted univ v | Agree X κ κ₀}
    obtain ⟨h, a⟩ := mem_filter.1 m
    --> h : κ ∈ rooted univ v;  a : Agree X κ κ₀
    rw [sum_eq_single_of_mem κ m fun κ' m n => (n (rooted_unique (mem_filter.1 m).1 h hv (a.closed c) fun u x => ((mem_filter.1 m).2 u x).trans (a u x).symm)).elim]
    --> ⊢ beyond b X κ ≤ 1
    exact (prod_eq_one fun u hu => if_pos (rooted_pat h (mem_univ _) fun m => mem_compl.1 hu (comp_min hv (a.closed c) m))).le
  --> c : ¬Closed univ κ₀ X
  simp only [Closed, not_forall] at c
  --> c : ∃ x, ∃ (_ : x ∈ X), ∃ x_1, ∃ (_ : pat κ₀ x x_1 ≠ 0) (_ : nb x x_1 ∈ univ), nb x x_1 ∉ X
  obtain ⟨w, hw, p, hp, -, hn⟩ := c
  --> w : V;  hw : w ∈ X;  p : Fin 4;  hp : pat κ₀ w p ≠ 0;  hn : nb w p ∉ X
  obtain ⟨u, m, out, s, f⟩ := hs {u | u ∉ X ∧ ∃ p, nb u p ∈ X ∧ pat κ₀ u p ≠ 0} ⟨_, mem_filter.2 ⟨mem_univ _, hn, p.rev, by rwa [nb_nb], by rwa [pat_nb]⟩⟩
  --> u : V;  m : u ∈ {u | u ∉ X ∧ ∃ p, nb u p ∈ X ∧ pat κ₀ u p ≠ 0};  out : Pat → Dual
  --> s : Step (b u) out fun p => y (nb u p) p.rev
  --> f : ∀ (π : Pat), ∃ Λ, (∀ w ∈ {u | u ∉ X ∧ ∃ p, nb u p ∈ X ∧ pat κ₀ u p ≠ 0}, w ∈ Λ ↔ w = u) ∧ ahead b y Λ u π ≤ out π
  simp only [mem_filter_univ] at m f
  --> m : u ∉ X ∧ ∃ p, nb u p ∈ X ∧ pat κ₀ u p ≠ 0
  --> f : ∀ (π : Pat), ∃ Λ, (∀ (w : V), (w ∉ X ∧ ∃ p, nb w p ∈ X ∧ pat κ₀ w p ≠ 0) → (w ∈ Λ ↔ w = u)) ∧ ahead b y Λ u π ≤ out π
  have ⟨hu, p, a, n⟩ := m
  --> hp : pat κ₀ w p✝ ≠ 0;  hn : nb w p✝ ∉ X;  hu : u ∉ X;  a : nb u p ∈ X;  n : pat κ₀ u p ≠ 0
  grw [Pot_insert hu, ← s _ fun e => n ((keep_eq.1 e p).1 a), mul_sum]
  --> ⊢ tailSum b v X κ₀ ≤ ∑ i with keep (fun x => keep (fun x => nb u x ∈ X) (pat κ₀ u) x ≠ 0) i = keep (fun x => nb u x ∈ X) (pat κ₀ u), Pot y X (insert u X) κ₀ * (b u i * out (keep (fun x => keep (fun x => nb u x ∈ X) (pat κ₀ u) x = 0) i))
  refine (sum_explore _ _ _ u fun κ _ c => ?_).trans (sum_le_sum_of_subset (monotone_filter_right _ fun π _ h => ?_))
  swap
  --> π : Pat;  x✝ : π ∈ univ;  h : ∀ (p : Fin 4), nb u p ∈ X → π p = pat κ₀ u p
  --> ⊢ keep (fun x => keep (fun x => nb u x ∈ X) (pat κ₀ u) x ≠ 0) π = keep (fun x => nb u x ∈ X) (pat κ₀ u)
  · clear * - h; unfold keep; /-> ⊢ (fun p => if (fun x => (if (fun x => nb u x ∈ X) x then pat κ₀ u x else 0) ≠ 0) p then π p else 0) = fun p => if (fun x => nb u x ∈ X) p then pat κ₀ u p else 0 -/ grind
  --> κ : E → Fin 3;  x✝ : κ ∈ rooted univ v;  c : Agree X κ κ₀
  --> ⊢ ∑ κ ∈ rooted univ v with Agree (insert u X) κ κ, beyond b X κ ≤ Pot y X (insert u X) κ₀ * (b u (pat κ u) * out (keep … (pat κ u)))
  obtain ⟨Λ, f, o⟩ := f (keep (nb u · ∉ X) (pat κ u))
  --> Λ : Finset V;  f : ∀ (w : V), (w ∉ X ∧ ∃ p, nb w p ∈ X ∧ pat κ₀ w p ≠ 0) → (w ∈ Λ ↔ w = u)
  --> o : ahead b y Λ u (keep (fun x => nb u x ∉ X) (pat κ u)) ≤ out (keep (fun x => nb u x ∉ X) (pat κ u))
  have e := explore (κ₀ := κ) hu ((f u m).2 rfl) (fun Y l => ih Y ((ssubset_insert hu).trans_subset l) (l (mem_insert_of_mem hv))) fun w l o p x => by
    --> hw : w✝ ∈ X;  hp : pat κ₀ w✝ p✝¹ ≠ 0;  hn : nb w✝ p✝¹ ∉ X;  a : nb u p✝ ∈ X;  n : pat κ₀ u p✝ ≠ 0
    --> l : w ∈ Λ;  o : w ∉ insert u X;  x : nb w p ∈ X  ⊢ pat κ w p = 0
    have := f w; have := c.port x; /-> this✝ : (w ∉ X ∧ ∃ p, nb w p ∈ X ∧ pat κ₀ w p ≠ 0) → (w ∈ Λ ↔ w = u);  this : pat κ w p = pat κ₀ w p -/ grind
  --> e : tailSum b v (insert u X) κ ≤ Pot y X (insert u X) κ * ahead b y Λ u (keep (fun x => nb u x ∉ X) (pat κ u))
  rw [show keep _ (pat κ u) = keep (nb u · ∉ X) (pat κ u) from funext fun p => by have := c.port (u := u) (p := p); clear * - this; unfold keep; /-> this : nb u p ∈ X → pat κ u p = pat κ₀ u p  ⊢ (if (fun x => (if (fun x => nb u x ∈ X) x then pat κ₀ u x else 0) = 0) p then pat κ u p else 0) = if (fun x => nb u x ∉ X) p then pat κ u p else 0 -/ grind]
  --> ⊢ … ≤ Pot y X (insert u X) κ₀ * (b u (pat κ u) * out (keep (fun x => nb u x ∉ X) (pat κ u)))
  grw [mul_left_comm, ← c.pot, ← o, ← e, tailSum, mul_sum]
  --> ⊢ … ≤ ∑ i ∈ rooted univ v with Agree (insert u X) i κ, b u (pat κ u) * beyond b (insert u X) i
  refine sum_le_sum fun κ' m => ?_
  --> κ' : E → Fin 3;  m : κ' ∈ {κ_1 ∈ rooted univ v | Agree (insert u X) κ_1 κ}
  --> ⊢ beyond b X κ' ≤ b u (pat κ u) * beyond b (insert u X) κ'
  rw [beyond_split (subset_insert ..) (mem_filter.1 m).2, insert_sdiff_cancel hu, prod_singleton, nz, if_neg fun e => n ((c.port a).symm.trans (congrFun e p))]

theorem Explores.patch (hs : Explores b y) (hv : v ∈ Λ) (h : ∀ p, nb v p ∈ Λ) : polySum b v r ≤ patchSum b y Λ v r := by
  have := sum_explore (X := ∅) (κ₀ := 0) (rooted univ v) (fun κ => r (pat κ v) * beyond b {v} κ) (fun π => r π * ahead b y Λ v π) v fun κ _ _ => ?_
  --> this : ∑ κ ∈ rooted univ v with Agree ∅ κ 0, r (pat κ v) * beyond b {v} κ ≤ ∑ π with ∀ (p : Fin 4), nb v p ∈ ∅ → π p = pat 0 v p, r π * ahead b y Λ v π
  · simp [Agree, ahead, exits, toll, keep, h, patchSum, mul_sum, show ∀ π, keep (fun _ => True) π = π by simp [keep_eq]] at this
    --> this : ∑ x ∈ rooted univ v, r (pat x v) * beyond b {v} x ≤ ∑ x, ∑ x_1 ∈ rooted Λ v, if pat x_1 v = x then r x * ∏ u ∈ Λ.erase v, loc (b u) (y u) (fun x => nb u x ∈ Λ) (pat x_1 u) else 0
    rw [sum_comm] at this
    --> this : … ≤ ∑ y_1 ∈ rooted Λ v, ∑ x, if pat y_1 v = x then r x * ∏ u ∈ Λ.erase v, loc (b u) (y u) (fun x => nb u x ∈ Λ) (pat y_1 u) else 0
    simpa [polySum, patchSum] using this
  --> κ : E → Fin 3;  x✝¹ : κ ∈ rooted univ v;  x✝ : Agree ∅ κ 0
  --> ⊢ ∑ κ ∈ rooted univ v with Agree (insert v ∅) κ κ, r (pat κ v) * beyond b {v} κ ≤ r (pat κ v) * ahead b y Λ v (pat κ v)
  rw [sum_congr rfl fun κ m => by rw [(mem_filter.1 m).2 v (mem_insert_self ..)], ← mul_sum]
  --> ⊢ r (pat κ v) * ∑ i ∈ rooted univ v with Agree (insert v ∅) i κ, beyond b {v} i ≤ …
  refine mul_le_mul_right ((explore (notMem_empty v) hv (fun Y l => hs.potential (l (by simp))) (by simp)).trans_eq ?_) _
  --> ⊢ Pot y ∅ (insert v ∅) κ * ahead b y Λ v (keep (fun x => nb v x ∉ ∅) (pat κ v)) = ahead b y Λ v (pat κ v)
  exact (one_mul _).trans (congrArg _ (by simp [keep_eq]))

theorem ahead_single : ahead b y {u} u π = toll (y u) π := by
  rw [ahead, exits, show keep _ π = π by simp [keep_eq, nb_ne], show keep _ π = 0 by simp [keep_eq, nb_ne], patchSum, sum_eq_single_of_mem 0 (by simp [rooted])]
  --> ⊢ toll (y u) π * ((if pat 0 u = 0 then 1 else 0) * ∏ u_1 ∈ {u}.erase u, loc (b u_1) (y u_1) (fun x => nb u_1 x ∈ {u}) (pat 0 u_1)) = toll (y u) π
  exacts [by simp [show pat 0 u = (0 : Pat) from rfl], fun κ m n => by simp [mt (rooted_zero m) n]]

theorem patchSum_mono {b' : V → Pat → Dual} (h : ∀ u π, b u π ≤ b' u π) : patchSum b y Λ u r ≤ patchSum b' y Λ u r := by
  refine sum_le_sum fun _ _ => mul_le_mul_right (prod_le_prod' fun _ _ => ?_) _
  --> x✝³ : E → Fin 3;  x✝² : x✝³ ∈ rooted Λ u;  x✝ : x✝¹ ∈ Λ.erase u
  --> ⊢ loc (b x✝¹) (y x✝¹) (fun x => nb x✝¹ x ∈ Λ) (pat x✝³ x✝¹) ≤ loc (b' x✝¹) (y x✝¹) (fun x => nb x✝¹ x ∈ Λ) (pat x✝³ x✝¹)
  simp only [loc, nz]
  --> ⊢ (if pat x✝³ x✝¹ = 0 then 1 else if keep (fun x => nb x✝¹ x ∈ Λ) (pat x✝³ x✝¹) = 0 then 0 else b x✝¹ (pat x✝³ x✝¹) * toll (y x✝¹) (keep (fun x => nb x✝¹ x ∉ Λ) (pat x✝³ x✝¹))) ≤ if pat x✝³ x✝¹ = 0 then 1 else if keep (fun x => nb x✝¹ x ∈ Λ) (pat x✝³ x✝¹) = 0 then 0 else b' x✝¹ (pat x✝³ x✝¹) * toll (y x✝¹) (keep (fun x => nb x✝¹ x ∉ Λ) (pat x✝³ x✝¹))
  split_ifs <;> first | rfl | grw [h]

variable {U : Type} [Fintype U] [Leg U] {F F' : V → Gate U} {α a : V → Dual} {c : ℝ}

def Stable (α : V → Dual) (F F' : V → Gate U) : Prop := Z F ≠ 0 ∧ Z F' ≠ 0 ∧ ∀ v, (α v).Near (Z F / Z (kill {v} F) - 1) (Z F' / Z (kill {v} F') - 1)

/-- The tables bound the weights of the polymers, less `c` for the empty one. -/
def Tabled (b : V → Pat → Dual) (v : V) (r : Pat → Dual) (c : ℝ) (F F' : V → Gate U) : Prop := ∀ κ ∈ rooted univ v,
  (r (pat κ v) * beyond b {v} κ).Near (weight (comp univ v κ) κ F - if κ = 0 then c else 0) (weight (comp univ v κ) κ F' - if κ = 0 then c else 0)

theorem kill_kill : kill X (kill Y F) = kill (X ∪ Y) F := by unfold kill; /-> ⊢ (fun u => if u ∈ X then Vac else if u ∈ Y then Vac else F u) = fun u => if u ∈ X ∪ Y then Vac else F u -/ grind
theorem kill_empty : kill ∅ F = F := by unfold kill; simp

theorem stable_ratio (l : ∀ v, 1 + α v * a v ≤ a v) (h : ∀ X, Stable α (kill X F) (kill X F')) (X : Finset V) : (∏ u ∈ X, a u).Near (Z (kill X F) / Z F) (Z (kill X F') / Z F') := by
  induction X using Finset.induction with
  | empty =>
    --> ⊢ (∏ u ∈ ∅, a u).Near (Z (kill ∅ F) / Z F) (Z (kill ∅ F') / Z F')
    obtain ⟨a, b, -⟩ := h ∅
    --> l : ∀ (v : V), 1 + α v * a✝ v ≤ a✝ v;  a : Z (kill ∅ F) ≠ 0;  b : Z (kill ∅ F') ≠ 0
    --> ⊢ (∏ u ∈ ∅, a✝ u).Near (Z (kill ∅ F) / Z F) (Z (kill ∅ F') / Z F')
    rw [kill_empty] at a b
    --> a : Z F ≠ 0;  b : Z F' ≠ 0
    constructor <;> simp [kill_empty, a, b]
  | insert u X hu ih =>
    --> u : V;  hu : u ∉ X;  ih : (∏ u ∈ X, a u).Near (Z (kill X F) / Z F) (Z (kill X F') / Z F')
    --> ⊢ (∏ u ∈ insert u X, a u).Near (Z (kill (insert u X) F) / Z F) (Z (kill (insert u X) F') / Z F')
    have := (((h X).2.2 u).inv (l u)).mul ih
    --> this : (a u * ∏ u ∈ X, a u).Near ((Z (kill X F) / Z (kill {u} (kill X F)))⁻¹ * (Z (kill X F) / Z F)) ((Z (kill X F') / Z (kill {u} (kill X F')))⁻¹ * (Z (kill X F') / Z F'))
    rwa [inv_div, inv_div, div_mul_div_cancel₀ (h X).1, div_mul_div_cancel₀ (h X).2.1, kill_kill, kill_kill, ← insert_eq, ← prod_insert hu] at this

theorem beyond_mul (h : κ ∈ rooted univ v) : beyond (fun u π => b u π * a u) {v} κ = beyond b {v} κ * ∏ u ∈ (comp univ v κ).erase v, a u := by
  rw [← inter_eq_right.2 (by simp : (comp univ v κ).erase v ⊆ {v}ᶜ), ← prod_ite_mem, beyond, beyond, ← prod_mul_distrib]
  --> ⊢ ∏ u ∈ {v}ᶜ, nz (fun π => b u π * a u) (pat κ u) = ∏ x ∈ {v}ᶜ, nz (b x) (pat κ x) * if x ∈ (comp univ v κ).erase v then a x else 1
  refine prod_congr rfl fun u n => ?_
  --> u : V;  n : u ∈ {v}ᶜ
  --> ⊢ nz (fun π => b u π * a u) (pat κ u) = nz (b u) (pat κ u) * if u ∈ (comp univ v κ).erase v then a u else 1
  simp at n
  --> n : ¬u = v
  by_cases m : u ∈ comp univ v κ
  --> m : u ∈ comp univ v κ
  exacts [by simp [nz, n, m, comp_pat m n], by simp [nz, m, rooted_pat h (mem_univ _) m]]

theorem root_bound (l : ∀ v, 1 + α v * a v ≤ a v) (h : ∀ X, Stable α (kill X (kill {v} F)) (kill X (kill {v} F'))) (t : Tabled b v r c F F') :
    (polySum (fun u π => b u π * a u) v r).Near (Z F / Z (kill {v} F) - c) (Z F' / Z (kill {v} F') - c) := by
  have sum {F : V → Gate U} (n : Z (kill ∅ (kill {v} F)) ≠ 0) : Z F / Z (kill {v} F) - c =
      ∑ κ ∈ rooted univ v, (weight (comp univ v κ) κ F - if κ = 0 then c else 0) * (Z (kill ((comp univ v κ).erase v) (kill {v} F)) / Z (kill {v} F)) := by
    rw [kill_empty] at n
    --> n : Z (kill {v} F) ≠ 0
    simp [Z_polymers F v, kill_kill, root_mem, sub_mul, sum_div, mul_div_assoc, show 0 ∈ rooted univ v by simp [rooted], comp_zero, n]
  rw [sum (h ∅).1, sum (h ∅).2.1]
  --> ⊢ … (∑ κ ∈ rooted univ v, (weight (comp univ v κ) κ F - if κ = 0 then c else 0) * (Z (kill ((comp univ v κ).erase v) (kill {v} F)) / Z (kill {v} F))) (∑ κ ∈ rooted univ v, (weight (comp univ v κ) κ F' - if κ = 0 then c else 0) * (Z (kill ((comp univ v κ).erase v) (kill {v} F')) / Z (kill {v} F')))
  refine .sum fun κ m => ?_
  --> κ : E → Fin 3;  m : κ ∈ rooted univ v
  --> ⊢ (r (pat κ v) * beyond (fun u π => b u π * a u) {v} κ).Near (… * …) (… * …)
  rw [beyond_mul m, ← mul_assoc]
  --> ⊢ (r (pat κ v) * beyond b {v} κ * ∏ u ∈ (comp univ v κ).erase v, a u).Near … …
  exact (t κ m).mul (stable_ratio l h _)

theorem stable (l : ∀ v, 1 + α v * a v ≤ a v) (t : ∀ X v, Tabled b v (b v) 1 (kill X F) (kill X F')) (j : ∀ v, polySum (fun u π => b u π * a u) v (b v) ≤ α v) (X : Finset V) :
    Stable α (kill X F) (kill X F') := by
  induction X using WellFoundedGT.induction with | _ X ih
  --> ih : ∀ (y : Finset V), X ⊂ y → Stable α (kill y F) (kill y F')
  have new v (hv : v ∉ X) := (root_bound l (fun Y => by simp only [kill_kill]; exact ih _ (by grind)) (t X v)).mono (j v)
  --> new : ∀ v ∉ X, (α v).Near (Z (kill X F) / Z (kill {v} (kill X F)) - 1) (Z (kill X F') / Z (kill {v} (kill X F')) - 1)
  have ne : Z (kill X F) ≠ 0 ∧ Z (kill X F') ≠ 0 := by
    by_cases! e : ∀ v, v ∈ X
    --> e : ∀ (v : V), v ∈ X
    · unfold kill
      --> ⊢ (Z fun u => if u ∈ X then Vac else F u) ≠ 0 ∧ (Z fun u => if u ∈ X then Vac else F' u) ≠ 0
      simp [e, Z_vac]
    --> e : ∃ v, v ∉ X
    obtain ⟨v, hv⟩ := e
    --> v : V;  hv : v ∉ X
    obtain ⟨a, b, -⟩ := new v hv
    --> l : ∀ (v : V), 1 + α v * a✝ v ≤ a✝ v
    --> t : ∀ (X : Finset V) (v : V), Tabled b✝ v (b✝ v) 1 (kill X F) (kill X F')
    --> j : ∀ (v : V), polySum (fun u π => b✝ u π * a✝ u) v (b✝ v) ≤ α v
    --> a : |Z (kill X F) / Z (kill {v} (kill X F)) - 1| ≤ (α v).val
    --> b : |Z (kill X F') / Z (kill {v} (kill X F')) - 1| ≤ (α v).val
    constructor <;> intro e <;> simp [e, (Dual.val_lt_one (l v)).not_ge] at a b
  exact ⟨ne.1, ne.2, fun v => (em (v ∈ X)).elim (fun hv => by simp [kill_kill, hv, ne, Dual.Near.zero]) (new v)⟩

end
end Kag

end

section -- K.Sweep

/-! A transfer matrix bounds the sum over the polymers of a patch. -/
namespace Kag
open Finset
open scoped Classical
noncomputable section

theorem digits_lt {q : ℕ} {f : ℕ → ℕ} (h : ∀ i, f i < q) (n : ℕ) : ∑ i ∈ range n, f i * q ^ i < q ^ n := …  -- left out, as it's much like another proof

theorem digits_get {q : ℕ} {f : ℕ → ℕ} (h : ∀ i, f i < q) {j n : ℕ} (l : j < n) : (∑ i ∈ range n, f i * q ^ i) / q ^ j % q = f j := …  -- left out, as it's much like another proof

/-- Before the cell `k`, digit `i` of the state is the class at port `fr k i % 4` of cell `fr k i / 4`. -/
structure Plan where
  (N root : ℕ)
  (link pos fr src : ℕ → ℕ → ℕ)
  width : ℕ → ℕ

namespace Plan
variable (P : Plan)

structure OK : Prop where
  root : P.root < P.N
  last : P.width P.N = 0
  pos : ∀ k < P.N, ∀ p < 4, P.link k p < k → P.pos k p < P.width k ∧ P.fr k (P.pos k p) = 4 * P.link k p + (3 - p)
  src : ∀ k < P.N, ∀ i < P.width (k + 1), P.src k i < P.width k + 4 ∧ P.fr (k + 1) i = if P.src k i < 4 then 4 * k + P.src k i else P.fr k (P.src k i - 4)
  old : ∀ k < P.N, ∀ i < P.width k, P.fr k i / 4 < k
  all : ∀ k < P.N, ∀ j < k, ∀ p < 4, k ≤ P.link j p → P.link j p < P.N → ∃ i < P.width k, P.fr k i = 4 * j + p

def next (k s : ℕ) (π : Pat) : ℕ :=
  ∑ i ∈ range (P.width (k + 1)), (if P.src k i < 4 then (π (Fin.ofNat 4 (P.src k i))).val else s / 3 ^ (P.src k i - 4) % 3) * 3 ^ i
def term (γ : ℕ → Pat → Dual) (W : ℕ → ℕ → Dual) (k s : ℕ) (π : Pat) : Dual :=
  if k < P.root ∧ π ≠ 0 ∧ P.next k s π = 0 then 0 else γ k π * W (k + 1) (P.next k s π)
def Solves (γ : ℕ → Pat → Dual) (W : ℕ → ℕ → Dual) : Prop := ∀ k ≤ P.N, ∀ s < 3 ^ P.width k,
  W k s = if s = 0 ∧ P.root < k then 1 else ∑ π : Pat with ∀ p : Fin 4, P.link k p < k → π p = s / 3 ^ P.pos k p % 3, P.term γ W k s π

variable {V E : Type} [Graph V E] [Fintype V] [DecidableEq V] [Fintype E] [DecidableEq E]

structure Embeds (φ : ℕ → V) : Prop where
  inj : ∀ k < P.N, ∀ j < P.N, φ k = φ j → k = j
  link : ∀ k < P.N, ∀ p : Fin 4, ∀ j < P.N, φ j = nb (φ k) p ↔ j = P.link k p

def state (φ : ℕ → V) (k : ℕ) (κ : E → Fin 3) : ℕ := ∑ i ∈ range (P.width k), (pat κ (φ (P.fr k i / 4)) (Fin.ofNat 4 (P.fr k i))).val * 3 ^ i

variable {P} {φ : ℕ → V} {γ γ' : ℕ → Pat → Dual} {W : ℕ → ℕ → Dual} {κ : E → Fin 3} {k s : ℕ}

theorem next_lt {π : Pat} : P.next k s π < 3 ^ P.width (k + 1) := digits_lt (fun i => by split_ifs <;> omega) _
theorem state_lt : P.state φ k κ < 3 ^ P.width k := digits_lt (by omega) _
theorem port_id (j : ℕ) (p : Fin 4) : (4 * j + p) / 4 = j ∧ Fin.ofNat 4 (4 * j + p) = p := ⟨by omega, Fin.ext (by simp)⟩

theorem OK.lt (ok : P.OK) (hk : k ≤ P.N) (hs : s < 3 ^ P.width k) (h : ¬(s = 0 ∧ P.root < k)) : k < P.N :=
  hk.lt_of_ne fun e => h ⟨by simpa [e, ok.last] using hs, e ▸ ok.root⟩

theorem Solves.map (h : P.Solves γ W) (ok : P.OK) (f : Dual →+* Dual) (e : ∀ k < P.N, ∀ π, γ' k π = f (γ k π)) : P.Solves γ' (f <| W · ·) := fun k hk s hs => by
  --> ⊢ (fun x1 x2 => f (W x1 x2)) k s = if s = 0 ∧ P.root < k then 1 else ∑ π with ∀ (p : Fin 4), P.link k ↑p < k → ↑(π p) = s / 3 ^ P.pos k ↑p % 3, P.term γ' (fun x1 x2 => f (W x1 x2)) k s π
  simp only [h k hk s hs, apply_ite f]
  --> ⊢ (if s = 0 ∧ P.root < k then f 1 else f (∑ π with …, P.term γ W k s π)) = if s = 0 ∧ P.root < k then 1 else ∑ π with ∀ (p : Fin 4), P.link k ↑p < k → ↑(π p) = s / 3 ^ P.pos k ↑p % 3, …
  exact ite_congr rfl (fun _ => f.map_one) fun n => by simp [term, e k (ok.lt hk hs n), apply_ite f]

theorem Embeds.mem (em : P.Embeds φ) {j : ℕ} (hj : j < P.N) (hk : k ≤ P.N) : φ j ∈ (range k).image φ ↔ j < k := by
  have := em.inj j hj
  simp only [mem_image, mem_range]
  grind
theorem Embeds.nb_mem (em : P.Embeds φ) {j : ℕ} {p : Fin 4} (hj : j < P.N) (hk : k ≤ P.N) : nb (φ j) p ∈ (range k).image φ ↔ P.link j p < k := …  -- left out, as it's much like another proof

theorem state_next (ok : P.OK) (hk : k < P.N) : P.next k (P.state φ k κ) (pat κ (φ k)) = P.state φ (k + 1) κ := …  -- left out, as it's much like another proof

theorem state_closed (ok : P.OK) (em : P.Embeds φ) (hk : k ≤ P.N) (z : P.state φ k κ = 0) : Closed ((range P.N).image φ) κ ((range k).image φ) := …  -- left out, as it's much like another proof

theorem sweep (ok : P.OK) (em : P.Embeds φ) (h : P.Solves γ W) (one : ∀ k ≠ P.root, γ k 0 = 1) (k : ℕ) (hk : k ≤ P.N) (κ₀) (m₀ : κ₀ ∈ rooted ((range P.N).image φ) (φ P.root)) :
    ∑ κ ∈ rooted ((range P.N).image φ) (φ P.root) with Agree ((range k).image φ) κ κ₀, ∏ j ∈ Ico k P.N, γ j (pat κ (φ j)) ≤ W k (P.state φ k κ₀) := by
  rw [h k hk _ state_lt]
  --> ⊢ … ≤ if P.state φ k κ₀ = 0 ∧ P.root < k then 1 else ∑ π with ∀ (p : Fin 4), P.link k ↑p < k → ↑(π p) = P.state φ k κ₀ / 3 ^ P.pos k ↑p % 3, P.term γ W k (P.state φ k κ₀) π
  split_ifs with z
  --> z : P.state φ k κ₀ = 0 ∧ P.root < k
  --> ⊢ ∑ κ ∈ rooted (image φ (range P.N)) (φ P.root) with Agree (image φ (range k)) κ κ₀, ∏ j ∈ Ico k P.N, γ j (pat κ (φ j)) ≤ 1
  · have cl := state_closed ok em hk z.1
    --> cl : Closed (image φ (range P.N)) κ₀ (image φ (range k))
    have r := (em.mem ok.root hk).2 z.2
    --> r : φ P.root ∈ image φ (range k)
    refine (sum_finished _ m₀ r cl).trans_le (prod_eq_one fun j hj => ?_).le
    --> j : ℕ;  hj : j ∈ Ico k P.N  ⊢ γ j (pat κ₀ (φ j)) = 1
    rw [mem_Ico] at hj
    --> hj : k ≤ j ∧ j < P.N
    rw [rooted_pat m₀ ((em.mem hj.2 le_rfl).2 hj.2) fun m => hj.1.not_gt ((em.mem hj.2 hk).1 (comp_min r cl m))]
    --> ⊢ γ j 0 = 1
    exact one j (by omega)
  --> z : ¬(P.state φ k κ₀ = 0 ∧ P.root < k)
  --> ⊢ ∑ κ ∈ rooted (image φ (range P.N)) (φ P.root) with Agree (image φ (range k)) κ κ₀, ∏ j ∈ Ico k P.N, γ j (pat κ (φ j)) ≤ ∑ π with ∀ (p : Fin 4), P.link k ↑p < k → ↑(π p) = P.state φ k κ₀ / 3 ^ P.pos k ↑p % 3, P.term γ W k (P.state φ k κ₀) π
  have l := ok.lt hk state_lt z
  --> l : k < P.N
  refine (sum_explore _ _ (P.term γ W k (P.state φ k κ₀)) (φ k) fun κ' m a => ?_).trans_eq ?_
  --> κ' : E → Fin 3;  m : κ' ∈ rooted (image φ (range P.N)) (φ P.root)
  --> a : Agree (image φ (range k)) κ' κ₀
  --> ⊢ ∑ κ ∈ … with Agree (insert (φ k) (image φ (range k))) κ κ', ∏ j ∈ Ico k P.N, γ j (pat κ (φ j)) ≤ P.term γ W k (P.state φ k κ₀) (pat κ' (φ k))
  · have e : P.state φ k κ₀ = P.state φ k κ' := sum_congr rfl fun i hi => by rw [a _ (mem_image_of_mem _ (mem_range.2 (ok.old k l i (mem_range.1 hi))))]
    have no : ¬(k < P.root ∧ pat κ' (φ k) ≠ 0 ∧ P.state φ (k + 1) κ' = 0) := fun ⟨r, ne, z⟩ => ne <| rooted_pat m ((em.mem l le_rfl).2 l) fun mk => by
      --> x✝ : k < P.root ∧ pat κ' (φ k) ≠ 0 ∧ P.state φ (k + 1) κ' = 0;  r : k < P.root;  ne : pat κ' (φ k) ≠ 0
      --> z : P.state φ (k + 1) κ' = 0;  mk : φ k ∈ comp (image φ (range P.N)) (φ P.root) κ'  ⊢ False
      refine (mem_sdiff.1 (comp_min (X := (range P.N).image φ \ (range (k + 1)).image φ) ?_ (fun u hu p hp hn => ?_) mk)).2 ((em.mem l l).2 k.lt_succ_self)
      --> ⊢ φ P.root ∈ image φ (range P.N) \ image φ (range (k + 1))
      · rw [mem_sdiff, em.mem ok.root le_rfl, em.mem ok.root l]
        --> ⊢ P.root < P.N ∧ ¬P.root < k.succ
        exact ⟨ok.root, by omega⟩
      --> u : V;  hu : u ∈ image φ (range P.N) \ image φ (range (k + 1));  p : Fin 4;  hp : pat κ' u p ≠ 0
      --> hn : nb u p ∈ image φ (range P.N)  ⊢ nb u p ∈ image φ (range P.N) \ image φ (range (k + 1))
      · rw [mem_sdiff] at hu ⊢
        --> hu : u ∈ image φ (range P.N) ∧ u ∉ image φ (range (k + 1))
        --> ⊢ nb u p ∈ image φ (range P.N) ∧ nb u p ∉ image φ (range (k + 1))
        exact ⟨hn, fun x => hu.2 ((state_closed ok em l z).back hu.1 hp x)⟩
    simp only [term, e, state_next ok l, if_neg no]
    --> ⊢ … ≤ γ k (pat κ' (φ k)) * W (k + 1) (P.state φ (k + 1) κ')
    grw [← sweep ok em h one (k + 1) l κ' m, range_add_one, image_insert, mul_sum]
    --> ⊢ … ≤ ∑ i ∈ rooted (image φ (range P.N)) (φ P.root) with Agree (insert (φ k) (image φ (range k))) i κ', γ k (pat κ' (φ k)) * ∏ j ∈ Ico (k + 1) P.N, γ j (pat i (φ j))
    refine (sum_congr rfl fun κ m => ?_).le
    --> κ : E → Fin 3
    --> m : κ ∈ {κ ∈ rooted (image φ (range P.N)) (φ P.root) | Agree (insert (φ k) (image φ (range k))) κ κ'}
    --> ⊢ ∏ j ∈ Ico k P.N, γ j (pat κ (φ j)) = γ k (pat κ' (φ k)) * ∏ j ∈ Ico (k + 1) P.N, γ j (pat κ (φ j))
    simp only [prod_eq_prod_Ico_succ_bot l, (mem_filter.1 m).2 _ (mem_insert_self ..)]
  --> ⊢ ∑ π with ∀ (p : Fin 4), nb (φ k) p ∈ image φ (range k) → π p = pat κ₀ (φ k) p, P.term γ W k (P.state φ k κ₀) π = …
  · refine sum_congr (filter_congr fun π _ => forall_congr' fun p => ?_) fun _ _ => rfl
    --> π : Pat;  x✝ : π ∈ univ;  p : Fin 4
    --> ⊢ nb (φ k) p ∈ image φ (range k) → π p = pat κ₀ (φ k) p ↔ P.link k ↑p < k → ↑(π p) = P.state φ k κ₀ / 3 ^ P.pos k ↑p % 3
    rw [em.nb_mem l hk]
    --> ⊢ P.link k ↑p < k → π p = pat κ₀ (φ k) p ↔ P.link k ↑p < k → ↑(π p) = P.state φ k κ₀ / 3 ^ P.pos k ↑p % 3
    refine imp_congr_right fun f => ?_
    --> f : P.link k ↑p < k  ⊢ π p = pat κ₀ (φ k) p ↔ ↑(π p) = P.state φ k κ₀ / 3 ^ P.pos k ↑p % 3
    obtain ⟨w, e⟩ := ok.pos k l p p.2 f
    --> w : P.pos k ↑p < P.width k;  e : P.fr k (P.pos k ↑p) = 4 * P.link k ↑p + (3 - ↑p)
    rw [state, digits_get (by omega) w, e, show 3 - p.val = p.rev by simp]
    --> ⊢ π p = pat κ₀ (φ k) p ↔ ↑(π p) = ↑(pat κ₀ (φ ((4 * P.link k ↑p + ↑p.rev) / 4)) (Fin.ofNat 4 (4 * P.link k ↑p + ↑p.rev)))
    simp only [port_id, (em.link k l p _ (f.trans l)).2 rfl, pat_nb, Fin.ext_iff]
termination_by P.N - k

theorem patchSum_le {y : V → Prices} {b : V → Pat → Dual} {r : Pat → Dual} (ok : P.OK) (em : P.Embeds φ)
    (h : P.Solves (fun k π => if k = P.root then r π else loc (b (φ k)) (y (φ k)) (P.link k · < P.N) π) W) : patchSum b y ((range P.N).image φ) (φ P.root) r ≤ W 0 0 := by
  have := sweep ok em h (by simp +contextual [loc, nz]) 0 (by omega) 0 (by simp [rooted])
  --> this : (∑ κ ∈ rooted (image φ (range P.N)) (φ P.root) with Agree (image φ (range 0)) κ 0, ∏ j ∈ Ico 0 P.N, if j = P.root then r (pat κ (φ j)) else loc (b (φ j)) (y (φ j)) (fun x => P.link j ↑x < P.N) (pat κ (φ j))) ≤ W 0 (P.state φ 0 0)
  simp [Agree, show P.state φ 0 0 = 0 by simp [state, pat]] at this
  --> this : (∑ x ∈ …, ∏ x_1 ∈ range P.N, if x_1 = P.root then r (pat x (φ x_1)) else loc (b (φ x_1)) (y (φ x_1)) (fun x => P.link x_1 ↑x < P.N) (pat x (φ x_1))) ≤ W 0 0
  refine this.trans_eq' (sum_congr rfl fun κ _ => .symm ?_)
  --> κ : E → Fin 3;  x✝ : κ ∈ rooted (image φ (range P.N)) (φ P.root)
  --> ⊢ r (pat κ (φ P.root)) * ∏ u ∈ (image φ (range P.N)).erase (φ P.root), loc (b u) (y u) (fun x => nb u x ∈ image φ (range P.N)) (pat κ u) = ∏ x ∈ range P.N, if x = P.root then r (pat κ (φ x)) else loc (b (φ x)) (y (φ x)) (fun x_1 => P.link x ↑x_1 < P.N) (pat κ (φ x))
  rw [erase_eq, ← prod_update_of_mem ((em.mem ok.root le_rfl).2 ok.root), prod_image fun k hk j hj => em.inj k (mem_range.1 hk) j (mem_range.1 hj)]
  --> ⊢ ∏ x ∈ range P.N, Function.update (fun u => …) (φ P.root) (r (pat κ (φ P.root))) (φ x) = …
  refine prod_congr rfl fun k hk => ?_
  --> k : ℕ;  hk : k ∈ range P.N
  --> ⊢ Function.update … (φ P.root) (r (pat κ (φ P.root))) (φ k) = if k = P.root then r (pat κ (φ k)) else loc (b (φ k)) (y (φ k)) (fun x => P.link k ↑x < P.N) (pat κ (φ k))
  rw [mem_range] at hk
  --> hk : k < P.N
  simp only [Function.update_apply, em.nb_mem hk le_rfl, show φ k = φ P.root ↔ k = P.root from ⟨em.inj _ hk _ ok.root, congrArg φ⟩]
  --> ⊢ (if k = P.root then r (pat κ (φ P.root)) else …) = if k = P.root then r (pat κ (φ k)) else loc (b (φ k)) (y (φ k)) (fun x => P.link k ↑x < P.N) (pat κ (φ k))
  exact ite_congr rfl (· ▸ rfl) fun _ => rfl

end Plan
end
end Kag

end

section -- K.Patch


/-! Patches of the brick wall, whose tables depend on the distances `d` and `m` of a row from the two sides of a strip. -/
namespace Kag
open Finset Dual
open scoped NNReal
noncomputable section

/-- Outside, cup, bottom, cap, top, D, G. The defect has kind 7. -/
def kind (d m : ℕ) : ℕ := if d = 0 ∨ m = 0 then 0 else if d < 3 then d else min m 4 + 2
def enc (π : Pat) : ℕ := finFunctionFinEquiv π
theorem enc_sum (π : Pat) : enc π = ∑ p, (π p).val * 3 ^ p.val := finFunctionFinEquiv_apply π
theorem enc_eq (π : Pat) : enc π = π 0 + π 1 * 3 + π 2 * 9 + π 3 * 27 := by simp [enc_sum, Fin.sum_univ_four]
theorem enc_inj {π π' : Pat} : enc π = enc π' ↔ π = π' := Fin.val_inj.trans finFunctionFinEquiv.apply_eq_iff_eq

/-- A row has a table, the cost of removing a cell (0), prices (1-4), and bounds on the sweeps above a cell (5-13) and around it (14). -/
structure Line where (b : Pat → Dual) (par : ℕ → Dual)
namespace Line
variable (l : Line) (c : ℝ≥0) (π : Pat)
@[simps] def map : Line := ⟨(scale c <| l.b ·), (scale c <| l.par ·)⟩
def cell : Dual := of 1.001 0 * (l.b π * l.par 0)
def price : Prices := fun p c => l.par (2 * (p / 2) + c)
def out : Dual := toll l.price (keep (·.val < 2) π) * l.par (5 + enc π / 9)
theorem scale_of {x : ℝ} : scale c (of x 0) = of x 0 := by ext <;> simp
theorem toll_scale (y : Prices) : toll (scale c <| y · ·) π = scale c (toll y π) := by simp [toll, apply_ite (scale c)]
theorem map_price : (l.map c).price = (scale c <| l.price · ·) := rfl
theorem map_parts : (l.map c).cell π = scale c (l.cell π) ∧ (l.map c).out π = scale c (l.out π) := by simp [cell, out, map_price, toll_scale, scale_of]

def Steps (n : Fin 4 → Line) : Prop := (Step l.cell l.out fun p => (n p).price p.rev) ∧ ∀ π, of (Real.exp (-999)) 0 * toll l.price π ≤ l.out π
theorem Steps.map {l : Line} {n} (h : l.Steps n) : (l.map c).Steps (n · |>.map c) :=
  ⟨fun π z => by simpa [map_parts, map_price, toll_scale] using scale_le c (h.1 π z), fun π => by simpa [map_parts, map_price, toll_scale, scale_of] using scale_le c (h.2 π)⟩
end Line

structure Tables where (D M : ℕ) (z : ℝ≥0) (tab : ℕ → Pat → Dual) (par : ℕ → ℕ → ℕ → Dual)
def Tables.line (T : Tables) (c : ℝ≥0) (d m : ℕ) : Line := .map ⟨T.tab (kind d m), T.par (min d T.D) (min m T.M)⟩ (c * T.z ^ (m - T.M))

structure Patch extends Plan where (pt px : ℕ → ℕ)
structure Patch.OK (P : Patch) : Prop where
  plan : P.toPlan.OK
  mid : P.pt P.root = 20
  box : ∀ k < P.N, 0 < P.pt k ∧ P.pt k < 40 ∧ P.px k < 40
  inj : ∀ k < P.N, ∀ j < P.N, P.pt k = P.pt j ∧ P.px k = P.px j → k = j
  link : ∀ k < P.N, ∀ j < P.N, ∀ p < 4, P.pt j + 1 = P.pt k + p / 2 * 2 ∧ P.px j + 1 = P.px k + (p + 1) / 2 ↔ j = P.link k p

namespace Tables
variable (T : Tables)
def root (r : ℕ) (l : Line) (π : Pat) : Dual := if r < 9 then if enc π = 9 * r then 1 else 0 else if r = 9 then l.b π else T.tab 7 π * l.par 0
/-- The distances `D` and `M` stand for all larger ones. -/
def Swept (r D M d m : ℕ) (S : Dual) : Prop := ∃ (P : Patch) (W : _), P.OK ∧ (∀ p < 4, P.link P.root p < P.N ↔ 9 ≤ r ∨ 2 ≤ p) ∧
  (∀ k < P.N, (d < D ∨ T.D + 20 ≤ d + P.pt k) ∧ (m < M ∨ T.M + P.pt k ≤ m + 20) ∧ (9 ≤ r ∨ k = P.root ∨ 20 < P.pt k)) ∧ W 0 0 ≤ S ∧
  P.Solves (fun k π => if k = P.root then T.root r (T.line 1 d m) π else let l := T.line 1 (d + P.pt k - 20) (m + 20 - P.pt k); loc l.cell l.price (P.link k · < P.N) π) W
def All (D M : ℕ) (Q : ℕ → ℕ → Prop) : Prop := (5 ≤ D ∧ 5 ≤ M) ∧ ∀ d < D + 1, ∀ m < M + 1, 0 < d ∧ 0 < m ∧ 5 < d + m → Q d m

structure OK : Prop where
  big : 5 ≤ T.D ∧ 5 ≤ T.M
  z1 : T.z < 1
  dead : ∀ π, T.tab 0 π = 0
  real : ∀ k ≠ 4, ∀ π, (T.tab k π).der = 0
  cost : ∀ d ≤ T.D, ∀ m ≤ T.M, (T.par d m 14).val ≤ 1 / 2 ∧ 1 + T.par d m 14 * T.par d m 0 ≤ T.par d m 0
  step : All (T.D + 1) (T.M + 1) fun d m => (T.line 1 d m).Steps fun p => T.line 1 (d + p / 2 * 2 - 1) (m + 1 - p / 2 * 2)
  swept : ∀ r < 10, ∃ D M, (T.D ≤ D ∧ T.M ≤ M) ∧ All D M fun d m => T.Swept r D M d m ((T.line 1 d m).par (5 + r))

variable {L : ℕ} [Fact (1 < L)]
def At (ρ : ZMod L → Line) (t : ZMod L) (c : ℝ≥0) (d m : ℕ) : Prop := (0 < d ∧ 0 < m ∧ 5 < d + m) ∧ ∀ j : ℕ, 0 < j → j < 40 → ρ (t + j - 20) = T.line c (d + j - 20) (m + 20 - j)
def Levels (ρ : ZMod L → Line) : Prop := ∀ t, (∀ π, (ρ t).b π = 0) ∨ ∃ c d m, T.At ρ t c d m
end Tables

variable {L : ℕ} [Fact (1 < L)] {T : Tables} {P : Patch} {S : Dual} {c : ℝ≥0} {d m r D M : ℕ} {ρ : ZMod L → Line} {v : Brick L} {t : ZMod L}

def Patch.place (P : Patch) (v : Brick L) (k : ℕ) : Brick L := (v.1 + P.pt k - 20, v.2 + P.px k - P.px P.root)

theorem nb_brick (u : Brick L) (p : Fin 4) : nb u p = (u.1 + (19 + p / 2 * 2 : ℕ) - 20, u.2 + ((p + 1) / 2 : ℕ) - 1) := by
  fin_cases p <;> simp [nb] <;> grind

theorem Patch.embeds (ok : P.OK) (l : 50 ≤ L) (v : Brick L) : P.Embeds (P.place v) := by
  refine ⟨fun k hk j hj e => ok.inj k hk j hj ?_, fun k hk p j hj => Iff.trans ?_ (ok.link k hk j hj p p.2)⟩
  --> k : ℕ;  hk : k < P.N;  j : ℕ;  hj : j < P.N;  e : P.place v k = P.place v j
  --> ⊢ P.pt k = P.pt j ∧ P.px k = P.px j
  all_goals
    have := ok.box k hk
    have := ok.box j hj
  --> this✝ : 0 < P.pt k ∧ P.pt k < 40 ∧ P.px k < 40;  this : 0 < P.pt j ∧ P.pt j < 40 ∧ P.px j < 40
  · simpa (disch := omega) [place, cast_inj] using e
  --> p : Fin 4;  this✝ : 0 < P.pt k ∧ P.pt k < 40 ∧ P.px k < 40
  --> this : 0 < P.pt j ∧ P.pt j < 40 ∧ P.px j < 40
  --> ⊢ P.place v j = nb (P.place v k) p ↔ P.pt j + 1 = P.pt k + ↑p / 2 * 2 ∧ P.px j + 1 = P.px k + (↑p + 1) / 2
  · rw [nb_brick, Prod.ext_iff]
    --> ⊢ (P.place v j).1 = ((P.place v k).1 + ↑(19 + ↑p / 2 * 2) - 20, (P.place v k).2 + ↑((↑p + 1) / 2) - 1).1 ∧ (P.place v j).2 = ((P.place v k).1 + ↑(19 + ↑p / 2 * 2) - 20, (P.place v k).2 + ↑((↑p + 1) / 2) - 1).2 ↔ …
    refine and_congr ?_ ?_ <;> rw [← cast_inj (L := L) (by omega) (by omega)] <;> simp only [place, Nat.cast_one, Nat.cast_add] <;>
      constructor <;> intro e <;> linear_combination e

namespace Tables
theorem All.get {Q} (h : All D M Q) (a : T.At ρ t c d m) : Q (min d D) (min m M) := by have := h.1; have := a.1; /-> this✝ : 5 ≤ D ∧ 5 ≤ M;  this : 0 < d ∧ 0 < m ∧ 5 < d + m -/ apply h.2 <;> omega
theorem At.mid (h : T.At ρ t c d m) : ρ t = T.line c d m := by simpa using h.2 20

namespace OK
variable (tk : T.OK)
include tk

theorem line_congr {d' m' : ℕ} (k) (a : min d T.D = min d' T.D) (b : m = k + m' ∧ (k = 0 ∨ T.M ≤ m')) : T.line c d m = (T.line 1 d' m').map (c * T.z ^ k) := by
  have := tk.big
  --> this : 5 ≤ T.D ∧ 5 ≤ T.M
  simp [line, Line.map, scale_scale, a, show kind d m = kind d' m' by unfold kind; split_ifs <;> omega, show min m T.M = min m' T.M ∧ m - T.M = k + (m' - T.M) by omega, pow_add, mul_assoc]
theorem line_b : (T.line 1 d m).b = T.tab (kind d m) := by
  ext π <;> simp [line]
  --> π : Pat  ⊢ ↑T.z ^ (m - T.M) * (T.tab (kind d m) π).der = (T.tab (kind d m) π).der
  by_cases k : kind d m = 4
  --> k : kind d m = 4
  exacts [by simp [show m - T.M = 0 by have := tk.big; unfold kind at k; grind], by simp [tk.real _ k]]
theorem line_cost (c d m) : let l := T.line c d m; (l.par 14).val ≤ 1 / 2 ∧ 1 + l.par 14 * l.par 0 ≤ l.par 0 := by
  simpa [line] using (tk.cost _ (min_le_right d _) _ (min_le_right m _)).imp_right (scale_le _)

theorem steps (h : T.At ρ v.1 c d m) : (ρ v.1).Steps fun p => ρ (nb v p).1 := by
  have := tk.big
  --> this : 5 ≤ T.D ∧ 5 ≤ T.M
  convert (tk.step.get h).map (c * T.z ^ (m - (T.M + 1))) using 2 with p
  --> ⊢ ρ v.1 = (T.line 1 (min d (T.D + 1)) (min m (T.M + 1))).map (c * T.z ^ (m - (T.M + 1)))
  on_goal 1 => rw [h.mid]
  on_goal 2 => rw [nb_brick, h.2 _ (by omega) (by omega)]
  --> ⊢ T.line c d m = (T.line 1 (min d (T.D + 1)) (min m (T.M + 1))).map (c * T.z ^ (m - (T.M + 1)))
  all_goals apply tk.line_congr <;> omega

theorem patch (l : 50 ≤ L) (h : T.At ρ v.1 c d m) (j : T.Swept r D M (min d D) (min m M) S) : ∃ Λ, v ∈ Λ ∧ (∀ p, nb v p ∈ Λ ↔ 9 ≤ r ∨ 2 ≤ p.val) ∧
    (∀ u ∈ Λ, 9 ≤ r ∨ u = v ∨ ∃ j < 19, u.1 = v.1 + (j + 1 : ℕ)) ∧ patchSum (fun u : Brick L => (ρ u.1).cell) (ρ ·.1 |>.price) Λ v (T.root r (ρ v.1)) ≤ scale (c * T.z ^ (m - M)) S := by
  obtain ⟨P, W, ok, a, f, s, e⟩ := j
  --> P : Patch;  W : ℕ → ℕ → Dual;  ok : P.OK;  a : ∀ p < 4, P.link P.root p < P.N ↔ 9 ≤ r ∨ 2 ≤ p
  --> f : ∀ k < P.N, (min d D < D ∨ T.D + 20 ≤ min d D + P.pt k) ∧ (min m M < M ∨ T.M + P.pt k ≤ min m M + 20) ∧ (9 ≤ r ∨ k = P.root ∨ 20 < P.pt k)
  --> s : W 0 0 ≤ S
  --> e : P.Solves (fun k π => if k = P.root then T.root r (T.line 1 (min d D) (min m M)) π else have l := T.line 1 (min d D + P.pt k - 20) (min m M + 20 - P.pt k); loc l.cell l.price (fun x => P.link k ↑x < P.N) π) W
  have em := P.embeds ok l v
  --> em : P.Embeds (P.place v)
  have root : P.place v P.root = v := by simp [Patch.place, ok.mid]
  have q k (hk : k < P.N) : ρ (P.place v k).1 = (T.line 1 (min d D + P.pt k - 20) (min m M + 20 - P.pt k)).map (c * T.z ^ (m - M)) := by
    have ⟨a, b, _⟩ := ok.box k hk; have := f k hk; have := tk.big
    --> a : 0 < P.pt k;  b : P.pt k < 40;  right✝ : P.px k < 40
    --> this✝ : (min d D < D ∨ T.D + 20 ≤ min d D + P.pt k) ∧ (min m M < M ∨ T.M + P.pt k ≤ min m M + 20) ∧ (9 ≤ r ∨ k = P.root ∨ 20 < P.pt k)
    --> this : 5 ≤ T.D ∧ 5 ≤ T.M
    refine (h.2 _ a b).trans (tk.line_congr _ ?_ ?_) <;> omega
  refine ⟨(range P.N).image (P.place v), ?_, fun p => ?_, forall_mem_image.2 fun k hk => ?_, le_trans ?_ (scale_le _ s)⟩
  --> ⊢ v ∈ image (P.place v) (range P.N)
  · simpa only [root] using (em.mem ok.plan.root le_rfl).2 ok.plan.root
  --> p : Fin 4  ⊢ nb v p ∈ image (P.place v) (range P.N) ↔ 9 ≤ r ∨ 2 ≤ ↑p
  · rw [← a p p.2, ← em.nb_mem ok.plan.root le_rfl, root]
  --> k : ℕ;  hk : k ∈ range P.N  ⊢ 9 ≤ r ∨ P.place v k = v ∨ ∃ j < 19, (P.place v k).1 = v.1 + ↑(j + 1)
  · rw [mem_range] at hk
    --> hk : k < P.N
    refine (f k hk).2.2.imp_right (.imp (by rintro rfl; exact root) fun l => ⟨P.pt k - 21, by have := ok.box k hk; omega, ?_⟩)
    --> l : 20 < P.pt k  ⊢ (P.place v k).1 = v.1 + ↑(P.pt k - 21 + 1)
    simp only [Patch.place, Nat.cast_succ (_ - _), Nat.cast_sub l]; /-> ⊢ v.1 + ↑(P.pt k) - 20 = v.1 + (↑(P.pt k) - ↑(Nat.succ 20) + 1) -/ ring
  --> ⊢ patchSum (fun u => (ρ u.1).cell) (fun x => (ρ x.1).price) (image (P.place v) (range P.N)) v (T.root r (ρ v.1)) ≤ (scale (c * T.z ^ (m - M))) (W 0 0)
  refine (Plan.patchSum_le ok.plan em (e.map ok.plan _ fun k hk π => ?_)).trans_eq' (by rw [root])
  --> k : ℕ;  hk : k < P.N;  π : Pat
  --> ⊢ (if k = P.root then T.root r (ρ v.1) π else loc (ρ (P.place v k).1).cell (ρ (P.place v k).1).price (fun x => P.link k ↑x < P.N) π) = (scale (c * T.z ^ (m - M))) (if k = P.root then T.root r (T.line 1 (min d D) (min m M)) π else have l := T.line 1 (min d D + P.pt k - 20) (min m M + 20 - P.pt k); loc l.cell l.price (fun x => P.link k ↑x < P.N) π)
  split_ifs with e
  --> e : k = P.root
  --> ⊢ T.root r (ρ v.1) π = (scale (c * T.z ^ (m - M))) (T.root r (T.line 1 (min d D) (min m M)) π)
  · have := q k hk
    --> this : ρ (P.place v k).1 = (T.line 1 (min d D + P.pt k - 20) (min m M + 20 - P.pt k)).map (c * T.z ^ (m - M))
    simp only [e, root, ok.mid, Nat.add_sub_cancel] at this
    --> this : ρ v.1 = (T.line 1 (min d D) (min m M)).map (c * T.z ^ (m - M))
    simp [this, Tables.root, apply_ite (scale _), show ∀ c, scale c (T.tab 7 π) = T.tab 7 π by simp [Dual.ext_iff, tk.real]]
  --> e : ¬k = P.root  ⊢ … = (scale (c * T.z ^ (m - M))) (have l := …; …)
  · simp [q k hk, loc, nz, apply_ite (scale _), Line.map_parts, Line.map_price, Line.toll_scale]

/-- Cells in a band below the row `t` are explored first, and then the highest cell. -/
theorem explores (l : 50 ≤ L) (lv : T.Levels ρ) {b : Brick L → Pat → Dual} (h : ∀ u π, b u π ≤ (ρ u.1).cell π)
    (band : ∀ u π, (t - u.1).val < 20 → b u π ≤ (ρ u.1).cell π * of (Real.exp (-999)) 0) : Explores b (ρ ·.1 |>.price) := fun S n => by
  --> ⊢ ∃ u ∈ S, ∃ out, (Step (b u) out fun p => (fun x => (ρ x.1).price) (nb u p) p.rev) ∧ ∀ (π : Pat), ∃ Λ, (∀ w ∈ S, w ∈ Λ ↔ w = u) ∧ ahead b (fun x => (ρ x.1).price) Λ u π ≤ out π
  obtain ⟨u, mem, top⟩ := S.exists_min_image (t - ·.1 |>.val) n
  --> u : Brick L;  mem : u ∈ S;  top : ∀ x' ∈ S, (t - u.1).val ≤ (t - x'.1).val
  have one π : ∃ Λ, (∀ w ∈ S, w ∈ Λ ↔ w = u) ∧ ahead b (ρ ·.1 |>.price) Λ u π ≤ _ := ⟨{u}, by simp, ahead_single.le⟩
  --> one : ∀ (π : Pat), ∃ Λ, (∀ w ∈ S, w ∈ Λ ↔ w = u) ∧ ahead b (fun x => (ρ x.1).price) Λ u π ≤ toll (ρ u.1).price π
  obtain z | ⟨c, d, m, a⟩ := lv u.1
  --> z : ∀ (π : Pat), (ρ u.1).b π = 0
  · exact ⟨u, mem, _, fun _ _ => (sum_nonpos fun _ _ => by grw [h]; simp [Line.cell, z]).trans zero_le, one⟩
  --> c : ℝ≥0;  d m : ℕ;  a : T.At ρ u.1 c d m
  have ⟨s, e⟩ := tk.steps a
  --> s : Step (ρ u.1).cell (ρ u.1).out fun p => ((fun p => ρ (nb u p).1) p).price p.rev
  --> e : ∀ (π : Pat), of (Real.exp (-999)) 0 * toll (ρ u.1).price π ≤ (ρ u.1).out π
  by_cases x : (t - u.1).val < 20
  --> x : (t - u.1).val < 20
  · exact ⟨u, mem, _, fun π n => (s π n).trans' (sum_le_sum fun _ _ => by grw [band _ _ x, ← e, mul_assoc]), one⟩
  --> x : ¬(t - u.1).val < 20
  refine ⟨u, mem, (ρ u.1).out, fun π n => (s π n).trans' (sum_le_sum fun _ _ => by grw [h]), fun π => ?_⟩
  --> π : Pat  ⊢ ∃ Λ, (∀ w ∈ S, w ∈ Λ ↔ w = u) ∧ ahead b (fun x => (ρ x.1).price) Λ u π ≤ (ρ u.1).out π
  have r : enc π / 9 < 9 := by rw [enc_eq]; /-> ⊢ (↑(π 0) + ↑(π 1) * 3 + ↑(π 2) * 9 + ↑(π 3) * 27) / 9 < 9 -/ omega
  obtain ⟨D, M, big, j⟩ := tk.swept (enc π / 9) (by omega)
  --> D M : ℕ;  big : T.D ≤ D ∧ T.M ≤ M
  --> j : All D M fun d m => T.Swept (enc π / 9) D M d m ((T.line 1 d m).par (5 + enc π / 9))
  obtain ⟨Λ, i, ports, up, le⟩ := tk.patch l a (j.get a)
  --> Λ : Finset (Brick L);  i : u ∈ Λ;  ports : ∀ (p : Fin 4), nb u p ∈ Λ ↔ 9 ≤ enc π / 9 ∨ 2 ≤ ↑p
  --> up : ∀ u_1 ∈ Λ, 9 ≤ enc π / 9 ∨ u_1 = u ∨ ∃ j < 19, u_1.1 = u.1 + ↑(j + 1)
  --> le : patchSum (fun u => (ρ u.1).cell) (fun x => (ρ x.1).price) Λ u (T.root (enc π / 9) (ρ u.1)) ≤ (scale (c * T.z ^ (m - M))) ((T.line 1 (min d D) (min m M)).par (5 + enc π / 9))
  refine ⟨Λ, fun w m => ⟨fun k => ?_, (· ▸ i)⟩, mul_le_mul' (by simp [exits, ports, r.not_ge]) ((patchSum_mono h).trans ?_)⟩
  --> a : T.At ρ u.1 c d m✝
  --> le : … ≤ (scale (c * T.z ^ (m✝ - M))) ((T.line 1 (min d D) (min m✝ M)).par (5 + enc π / 9))
  --> w : Brick L;  m : w ∈ S;  k : w ∈ Λ  ⊢ w = u
  · refine ((up w k).resolve_left r.not_ge).resolve_right fun ⟨j, k, e⟩ => (top w m).not_gt ?_
    --> x✝ : ∃ j < 19, w.1 = u.1 + ↑(j + 1);  j : ℕ;  k : j < 19;  e : w.1 = u.1 + ↑(j + 1)
    --> ⊢ (t - w.1).val < (t - u.1).val
    rw [e, ← sub_sub, ZMod.val_sub] <;> rw [ZMod.val_cast_of_lt (by omega)] <;> omega
  --> ⊢ (patchSum (fun u => (ρ u.1).cell) (fun x => (ρ x.1).price) Λ u fun x => if x = keep (fun x => nb u x ∈ Λ) π then 1 else 0) ≤ (ρ u.1).par (5 + enc π / 9)
  convert le using 2
  --> ⊢ (fun x => if x = keep (fun x => nb u x ∈ Λ) π then 1 else 0) = T.root (enc π / 9) (ρ u.1)
  · funext x; /-> x : Pat  ⊢ (if x = keep (fun x => nb u x ∈ Λ) π then 1 else 0) = T.root (enc π / 9) (ρ u.1) x -/ simp [root, r, ← enc_inj, show enc (keep (nb u · ∈ Λ) π) = 9 * (enc π / 9) by simp only [ports, r.not_ge]; simp [enc_eq, keep]; /-> ⊢ ↑(π 2) * 9 + ↑(π 3) * 27 = 9 * ((↑(π 0) + ↑(π 1) * 3 + ↑(π 2) * 9 + ↑(π 3) * 27) / 9) -/ omega]
  --> ⊢ (ρ u.1).par (5 + enc π / 9) = (scale (c * T.z ^ (m - M))) ((T.line 1 (min d D) (min m M)).par (5 + enc π / 9))
  · rw [a.mid, tk.line_congr (d' := min d D) (m' := min m M) (m - M) (by omega) (by omega)]; /-> ⊢ ((T.line 1 (min d D) (min m M)).map (c * T.z ^ (m - M))).par (5 + enc π / 9) = … -/ rfl

/-- The factor 1.001 pays for the band, on average. -/
theorem sum_le (l : 10 ^ 8 ≤ L) (lv : T.Levels ρ) (a : T.At ρ v.1 c d m) (j : T.Swept r D M (min d D) (min m M) S) (hr : 9 ≤ r) :
    polySum (fun (u : Brick L) π => (ρ u.1).b π * (ρ u.1).par 0) v (T.root r (ρ v.1)) ≤ scale (c * T.z ^ (m - M)) S := by
  obtain ⟨Λ, i, ports, -, le⟩ := tk.patch (by omega) a j
  --> Λ : Finset (Brick L);  i : v ∈ Λ;  ports : ∀ (p : Fin 4), nb v p ∈ Λ ↔ 9 ≤ r ∨ 2 ≤ ↑p
  --> le : patchSum (fun u => (ρ u.1).cell) (fun x => (ρ x.1).price) Λ v (T.root r (ρ v.1)) ≤ (scale (c * T.z ^ (m - M))) S
  let f (t : ZMod L) : ℝ := 1 / 2000 + if t.val < 20 then -999 else 0
  have f0 : 0 ≤ ∑ t, f t := by
    have : (#{t : ZMod L | t.val < 20} : ℝ) ≤ #(range 20) := mod_cast card_le_card_of_injOn ZMod.val (t := range 20) (fun _ => by simp) (ZMod.val_injective L).injOn
    simp [f, sum_add_distrib, ← sum_filter]
    --> ⊢ ↑(#{a | a.val < 20}) * 999 ≤ ↑L * 2000⁻¹
    rw [card_range, Nat.cast_ofNat] at this
    --> this : ↑(#{t | t.val < 20}) ≤ 20
    rify at l; /-> l : 10 ^ 8 ≤ ↑L -/ linarith
  have q : Real.exp (1 / 2000) ≤ 1.001 := (Real.exp_bound_div_one_sub_of_interval (by norm_num) (by norm_num)).trans (by norm_num)
  let b t (u : Brick L) π := of (Real.exp (f (t - u.1))) 0 * ((ρ u.1).b π * (ρ u.1).par 0)
  have h t u π : b t u π ≤ (ρ u.1).cell π * of (Real.exp (if (t - u.1).val < 20 then -999 else 0)) 0 := by
    rw [Line.cell, mul_right_comm]
    --> ⊢ b t u π ≤ of 1.001 0 * … * ((ρ u.1).b π * (ρ u.1).par 0)
    exact mul_le_mul_left (by simp [le_iff, f, Real.exp_add, -one_div]; grw [q, ← le_abs_self]) _
  have g t u π := (h t u π).trans (mul_le_of_le_one_right' (by split_ifs <;> simp [le_iff]))
  --> g : ∀ (t : ZMod L) (u : Brick L) (π : Pat), b t u π ≤ (ρ u.1).cell π
  have cancel {x y : Dual} (h : ∑ _ : ZMod L, x ≤ ∑ _ : ZMod L, y) : x ≤ y := by simp only [le_iff, sum_parts] at h; /-> h : ∑ i, x.val ≤ ∑ i, y.val ∧ ∑ i, x.der ≤ ∑ i, y.der -/ simpa [le_iff, NeZero.pos] using h
  refine cancel (le_trans ?_ (sum_le_sum fun t _ => ((tk.explores (t := t) (by omega) lv (g t) fun u π x => by grw [h, if_pos x]).patch i (by simp [ports, hr])).trans ((patchSum_mono (g t)).trans le)))
  --> ⊢ ∑ x, … ≤ ∑ i, polySum (b i) v (T.root r (ρ v.1))
  simp only [polySum, sum_comm (s := univ), ← mul_sum]
  --> ⊢ ∑ x ∈ rooted univ v, T.root r (ρ v.1) (pat x v) * ∑ i, beyond … {v} x ≤ ∑ x ∈ rooted univ v, T.root r (ρ v.1) (pat x v) * ∑ i, beyond (b i) {v} x
  refine sum_le_sum fun κ _ => mul_le_mul_right ?_ _
  --> κ : Brick L × Bool → Fin 3;  x✝ : κ ∈ rooted univ v
  --> ⊢ ∑ i, beyond (fun u π => (ρ u.1).b π * (ρ u.1).par 0) {v} κ ≤ ∑ i, beyond (b i) {v} κ
  have e t : beyond (b t) {v} κ = of (Real.exp (∑ u ∈ {v}ᶜ, if pat κ u = 0 then 0 else f (t - u.1))) 0 * beyond (fun (u : Brick L) π => (ρ u.1).b π * (ρ u.1).par 0) {v} κ := by
    rw [Real.exp_sum, of_prod, beyond, beyond, ← prod_mul_distrib]
    --> ⊢ ∏ u ∈ {v}ᶜ, nz (b t u) (pat κ u) = ∏ x ∈ {v}ᶜ, of (Real.exp (if pat κ x = 0 then 0 else f (t - x.1))) 0 * nz (fun π => (ρ x.1).b π * (ρ x.1).par 0) (pat κ x)
    exact prod_congr rfl fun u _ => by unfold nz; split_ifs; /-> u : Brick L;  x✝ : u ∈ {v}ᶜ;  h✝ : pat κ u = 0  ⊢ 1 = of (Real.exp 0) 0 * 1 -/ exacts [by ext <;> simp, rfl]
  simp only [e, ← sum_mul]
  --> ⊢ … ≤ (∑ i, of (Real.exp (∑ u ∈ {v}ᶜ, if pat κ u = 0 then 0 else f (i - u.1))) 0) * beyond (fun u π => (ρ u.1).b π * (ρ u.1).par 0) {v} κ
  refine le_trans (by simp) (mul_le_mul_left (b := ∑ _ : ZMod L, 1) ?_ _)
  --> ⊢ ∑ x, 1 ≤ ∑ i, of (Real.exp (∑ u ∈ {v}ᶜ, if pat κ u = 0 then 0 else f (i - u.1))) 0
  simp only [le_iff, sum_parts, const_parts, of_parts, Real.abs_exp, abs_zero, le_refl, and_true]
  --> ⊢ ∑ x, 1 ≤ ∑ x, Real.exp (∑ u ∈ {v}ᶜ, if pat κ u = 0 then 0 else f (x - u.1))
  grw [← sum_le_sum fun _ _ => Real.add_one_le_exp _, sum_add_distrib, sum_comm, le_add_iff_nonneg_left]
  --> ⊢ 0 ≤ ∑ y ∈ {v}ᶜ, ∑ x, if pat κ y = 0 then 0 else f (x - y.1)
  exact sum_nonneg fun u _ => by split_ifs; /-> u : Brick L;  x✝ : u ∈ {v}ᶜ;  h✝ : pat κ u = 0  ⊢ 0 ≤ ∑ x, 0 -/ exacts [by simp, f0.trans ((Equiv.subRight u.1).sum_comp f).ge]

theorem stable {U : Type} [Fintype U] [Leg U] {F F' : Brick L → Gate U} (l : 10 ^ 8 ≤ L) (lv : T.Levels ρ) (h : ∀ t, ∃ c d m, ρ t = T.line c d m)
    (t : ∀ X v, Tabled (ρ ·.1 |>.b) v (ρ v.1).b 1 (kill X F) (kill X F')) (X) : Stable (ρ ·.1 |>.par 14) (kill X F) (kill X F') := by
  refine Kag.stable (a := (ρ ·.1 |>.par 0)) (fun v => have ⟨_, _, _, e⟩ := h v.1; e ▸ (tk.line_cost ..).2) t (fun v => ?_) X
  --> v : Brick L  ⊢ polySum (fun u π => (ρ u.1).b π * (ρ u.1).par 0) v (ρ v.1).b ≤ (ρ v.1).par 14
  obtain z | ⟨c, d, m, a⟩ := lv v.1
  --> z : ∀ (π : Pat), (ρ v.1).b π = 0
  · simp [polySum, z]
  --> c : ℝ≥0;  d m : ℕ;  a : T.At ρ v.1 c d m
  obtain ⟨D, M, big, j⟩ := tk.swept 9 (by omega)
  --> D M : ℕ;  big : T.D ≤ D ∧ T.M ≤ M
  --> j : All D M fun d m => T.Swept 9 D M d m ((T.line 1 d m).par (5 + 9))
  refine (tk.sum_le l lv a (j.get a) le_rfl).trans_eq ?_
  --> ⊢ (scale (c * T.z ^ (m - M))) ((T.line 1 (min d D) (min m M)).par (5 + 9)) = (ρ v.1).par 14
  rw [a.mid, tk.line_congr (c := c) (d' := min d D) (m' := min m M) (m - M) (by omega) (by omega)]; /-> ⊢ … = ((T.line 1 (min d D) (min m M)).map (c * T.z ^ (m - M))).par 14 -/ rfl

end OK
end Tables
end
end Kag

end

section -- K.Weight

/-! The weight of a polymer is at most the product of the tables. -/
namespace Kag
open Finset Matrix Function
noncomputable section
variable {L : ℕ} [Fact (1 < L)] {U : Type} [Fintype U] [DecidableEq U] [Leg U] {κ : Brick L × Bool → Fin 3} {π : Pat}

def piece (π : Pat) (N : Gate U) : Gate U := if π = 0 then Vac else only π N
def wt (κ : Brick L × Bool → Fin 3) (F : Brick L → Gate U) : ℝ := Z fun u => piece (pat κ u) (F u)
def Weighed (b : Brick L → Pat → Dual) (κ : Brick L × Bool → Fin 3) (F F' : Brick L → Gate U) : Prop := (∏ u, nz (b u) (pat κ u)).Near (wt κ F) (wt κ F')

theorem only_vac (h : π ≠ 0) : only π (Vac : Gate U) = 0 := by
  funext s
  simp +contextual [only, Vac, ← cls_comp_zero, h]
theorem only_sub (N N' : Gate U) : only π (N - N') = only π N - only π N' := by
  funext s
  by_cases cls ∘ s = π <;> simp [only, *]
theorem only_dev (h : π ≠ 0) (N : Gate U) : only π (N - Vac) = only π N := by simp [only_sub, only_vac h]
theorem only_dev_vac (N : Gate U) : only 0 (N - Vac) (fun _ => vac) = N (fun _ => vac) - 1 := by simp [only_zero, Vac]
theorem piece_ne {N : Gate U} {s : Fin 4 → U} (h : piece π N s ≠ 0) : cls ∘ s = π := by
  by_cases π = 0 <;> simp_all [piece, only, Vac, cls_vac, funext_iff]
def Tables.b (T : Tables) (k : ℕ) (π : Pat) : ℝ := (T.tab k π).val
theorem nz_val {T : Tables} {k} : (nz (T.tab k) π).val = nz (T.b k) π := apply_ite ..
theorem nz_nonneg {T : Tables} {k} : 0 ≤ nz (T.b k) π := by simp [← nz_val]

section
variable {b b' : Brick L → Pat → Dual} {F F' : Brick L → Gate U} {v : Brick L} {c : ℝ}

theorem weighed_zero (u : Brick L) (h : piece (pat κ u) (F u) = 0) (e : F' u = F u) : Weighed b κ F F' := …  -- left out, as it's much like another proof

theorem tabled (h : ∀ κ, pat κ v ≠ 0 → Weighed b κ F F') (h0 : (b v 0).Near (F v (fun _ => vac) - c) (F' v (fun _ => vac) - c)) (Y : Finset (Brick L)) (hc : v ∈ Y → c = 1)
    (hb : ∀ u ≠ v, b' u = b u) : Tabled b' v (b v) c (kill Y F) (kill Y F') := by
  intro κ m
  --> κ : Brick L × Bool → Fin 3;  m : κ ∈ rooted univ v
  --> ⊢ (b v (pat κ v) * beyond b' {v} κ).Near (weight (comp univ v κ) κ (kill Y F) - if κ = 0 then c else 0) (weight (comp univ v κ) κ (kill Y F') - if κ = 0 then c else 0)
  by_cases z : κ = 0
  --> z : κ = 0
  · simp only [z, show beyond b' {v} 0 = 1 from prod_eq_one fun _ _ => if_pos rfl, comp_zero, weight_zero, mul_one, if_true, kill]
    --> ⊢ (b v (pat 0 v)).Near (((if v ∈ Y then Vac else F v) fun x => vac) - c) (((if v ∈ Y then Vac else F' v) fun x => vac) - c)
    split_ifs with y
    --> y : v ∈ Y  ⊢ (b v (pat 0 v)).Near ((Vac fun x => vac) - c) ((Vac fun x => vac) - c)
    exacts [by simp [Vac, hc y, Dual.Near.zero], h0]
  --> z : ¬κ = 0
  have nv := mt (rooted_zero m) z
  --> nv : ¬pat κ v = 0
  have e : comp univ v κ = univ.filter fun u => pat κ u ≠ 0 := by
    ext u
    --> u : Brick L  ⊢ u ∈ comp univ v κ ↔ u ∈ {u | pat κ u ≠ 0}
    have := rooted_pat m (mem_univ u)
    --> this : u ∉ comp univ v κ → pat κ u = 0
    have := @comp_pat _ _ _ univ κ u v
    --> this : ∀ [inst : Fintype (Brick L)] [inst_1 : DecidableEq (Brick L)] [Fintype (Brick L × Bool)] [DecidableEq (Brick L × Bool)], u ∈ comp univ v κ → u ≠ v → pat κ u ≠ 0
    grind
  have w : Weighed b κ (kill Y F) (kill Y F') := by
    by_cases! y : ∃ u ∈ Y, pat κ u ≠ 0
    --> y : ∃ u ∈ Y, pat κ u ≠ 0
    · obtain ⟨u, hu, ne⟩ := y
      --> u : Brick L;  hu : u ∈ Y;  ne : pat κ u ≠ 0
      exact weighed_zero u (by simp [kill, piece, hu, ne, only_vac]) (by simp [kill, hu])
    --> y : ∀ u ∈ Y, pat κ u = 0
    have e (F : Brick L → Gate U) : wt κ (kill Y F) = wt κ F := congrArg Z (by unfold piece kill; /-> h : ∀ (κ : Brick L × Bool → Fin 3), pat κ v ≠ 0 → Weighed b κ F✝ F';  h0 : (b v 0).Near ((F✝ v fun x => vac) - c) ((F' v fun x => vac) - c)  ⊢ (fun u => if pat κ u = 0 then Vac else only (pat κ u) (if u ∈ Y then Vac else F u)) = fun u => if pat κ u = 0 then Vac else only (pat κ u) (F u) -/ grind)
    simpa only [Weighed, e] using h κ nv
  rw [Weighed, Fintype.prod_eq_mul_prod_compl v, prod_congr rfl fun u m => by rw [← hb u (by simpa using m)]] at w
  --> w : (nz (b v) (pat κ v) * ∏ u ∈ {v}ᶜ, nz (b' u) (pat κ u)).Near (wt κ (kill Y F)) (wt κ (kill Y F'))
  simpa [z, weight, beyond, e, nv, wt, piece, nz] using w

-- Left out here: 12 repetitive declarations (wt_free, Gates, Side, …, rowKind_one).
end
variable (g : Gates U) (T : Tables)
variable {g T} {n : ℕ} {N : ZMod L → Gate U} {N' : Gate U}

theorem strip_near (l : n + 50 ≤ L) {t : ZMod L} (h : 0 < below t ∧ 0 < above n t) {j : ℕ} (hj : j < 40) :
    below (t + j - 20 : ZMod L) = below t + j - 20 ∧ above n (t + j - 20 : ZMod L) = above n t + 20 - j := by
  unfold below above at *
  --> h : 0 < (t + 20).val - 19 ∧ 0 < n + 25 - (t + 20).val
  --> ⊢ (t + ↑j - 20 + 20).val - 19 = (t + 20).val - 19 + j - 20 ∧ n + 25 - (t + ↑j - 20 + 20).val = n + 25 - (t + 20).val + 20 - j
  have : (t + j - 20 + 20).val = (t + 20).val + j - 20 := by
    rw [← ZMod.val_cast_of_lt (by omega : (t + 20).val + j - 20 < L), Nat.cast_sub (by omega), Nat.cast_add, ZMod.natCast_zmod_val]
    --> ⊢ (t + ↑j - 20 + 20).val = (t + 20 + ↑j - ↑20).val
    congr 1
    --> ⊢ t + ↑j - 20 + 20 = t + 20 + ↑j - ↑20
    ring
  omega
abbrev Tables.strip (T : Tables) (n : ℕ) (t : ZMod L) : Line := T.line 1 (below t) (above n t)
theorem strip_at (l : n + 50 ≤ L) {t : ZMod L} (h : 0 < below t ∧ 0 < above n t) : T.At (T.strip n) t 1 (below t) (above n t) :=
  ⟨by unfold below above at *; omega, fun j _ hj => by simp only [Tables.strip, strip_near l h hj]⟩
theorem strip_levels (l : n + 50 ≤ L) (tk : T.OK) : T.Levels (L := L) (T.strip n) := fun t =>
  (em' _).imp (fun h π => by rw [tk.line_b, kind, if_pos (by omega), tk.dead]) fun h => ⟨_, _, _, strip_at l h⟩

-- Left out here: 12 repetitive declarations (Z_rows, nrm_upend, Vac_vec, …, vac_entry).
namespace Gates.OK
variable (ok : g.OK T)
include ok

theorem hG' (π : Pat) : OpLe (gm (only π (g.G - Vac))) (T.b 6 π) := (ok.hG π).mono (div_le_self (Dual.nonneg _).1 (by norm_num))
theorem side_vac (h : g.Side N') : |N' (fun _ => vac) - 1| ≤ T.b 2 0 := only_dev_vac N' ▸ (abs_le_nrm ..).trans (ok.side _ h 0)
theorem nrm_piece (h : g.Side N') : nrm (piece π N') ≤ nz (T.b 2) π := …  -- left out, as it's much like another proof

theorem ring_defect (l : 4 ≤ L) (π : ZMod L → Pat) (j : ZMod L) (h : ∀ i ≠ j, ∃ M, g.Side M ∧ N i = piece (π i) M) (e : N j = only (π j) (g.Θ - g.A)) :
    nrm (ring N) ≤ T.b 7 (π j) * ∏ i ∈ univ.erase j, nz (T.b 2) (π i) := …  -- left out, as it's much like another proof

theorem top_diff (l : 4 ≤ L) (π : ZMod L → Pat) : nrm (ring (fun i => piece (flipPat (π i)) g.Θ) - ring fun i => piece (flipPat (π i)) g.A)
    ≤ (∏ i, nz (T.tab 4) (π i)).der := by
  rw [Dual.der_prod]
  --> ⊢ … ≤ ∑ j, (nz (T.tab 4) (π j)).der * ∏ i ∈ univ.erase j, (nz (T.tab 4) (π i)).val
  refine ring_diff fun j M h e => ?_
  --> j : ZMod L;  M : ZMod L → Gate U
  --> h : ∀ (i : ZMod L), i ≠ j → M i = piece (flipPat (π i)) g.A ∨ M i = piece (flipPat (π i)) g.Θ
  --> e : M j = piece (flipPat (π j)) g.Θ - piece (flipPat (π j)) g.A
  --> ⊢ nrm (ring M) ≤ (nz (T.tab 4) (π j)).der * ∏ i ∈ univ.erase j, (nz (T.tab 4) (π i)).val
  rw [nz]
  --> ⊢ nrm (ring M) ≤ (if π j = 0 then 1 else T.tab 4 (π j)).der * ∏ i ∈ univ.erase j, (nz (T.tab 4) (π i)).val
  split_ifs with z
  --> z : π j = 0  ⊢ nrm (ring M) ≤ Dual.der 1 * ∏ i ∈ univ.erase j, (nz (T.tab 4) (π i)).val
  · have : ring M = 0 := funext fun τ => sum_eq_zero fun a _ => prod_eq_zero (mem_univ j) (by simp [e, piece, flipPat_zero, z])
    simp [this]
  --> z : ¬π j = 0  ⊢ nrm (ring M) ≤ (T.tab 4 (π j)).der * ∏ i ∈ univ.erase j, (nz (T.tab 4) (π i)).val
  refine (ok.ring_defect l (flipPat ∘ π) j (fun i hi => (h i hi).elim (⟨_, .inl rfl, ·⟩) (⟨_, .inr rfl, ·⟩)) (by simp [e, piece, flipPat_zero, z, only_sub])).trans ?_
  --> ⊢ T.b 7 ((flipPat ∘ π) j) * ∏ i ∈ univ.erase j, nz (T.b 2) ((flipPat ∘ π) i) ≤ …
  simp only [Function.comp_apply, ← nz_upend, ← ok.top, nz_val]
  --> ⊢ T.b 7 (flipPat (π j)) * ∏ x ∈ univ.erase j, nz (T.b 4) (π x) ≤ (T.tab 4 (π j)).der * ∏ x ∈ univ.erase j, nz (T.b 4) (π x)
  exact mul_le_mul_of_nonneg_right (ok.dual _) (prod_nonneg fun _ _ => nz_nonneg)

theorem weighed (l : n + 50 ≤ L) {K : Brick L → ℕ} (hK : ∀ u, u.1 ≠ 1 → K u = rowKind n u.1)
    (bot : nrm (ring fun i => piece (pat κ ((1, i) : Brick L)) (N i)) ≤ ∏ i, nz (T.b (K (1, i))) (pat κ ((1, i) : Brick L))) :
    Weighed (fun u => T.tab (K u)) κ (g.field n N g.A) (g.field n N g.Θ) := by
  by_cases! z : ∃ u : Brick L, (rowKind n u.1 = 0 ∨ rowKind n u.1 = 1 ∨ rowKind n u.1 = 3) ∧ piece (pat κ u) (g.field n N g.A u) = 0
  --> z : ∃ u, (rowKind n u.1 = 0 ∨ rowKind n u.1 = 1 ∨ rowKind n u.1 = 3) ∧ piece (pat κ u) (g.field n N g.A u) = 0
  · obtain ⟨u, k, z⟩ := z
    --> u : Brick L;  k : rowKind n u.1 = 0 ∨ rowKind n u.1 = 1 ∨ rowKind n u.1 = 3
    --> z : piece (pat κ u) (g.field n N g.A u) = 0
    exact weighed_zero u z (by rcases k with k | k | k <;> simp [field, k, cell])
  --> z : ∀ (u : Brick L), rowKind n u.1 = 0 ∨ rowKind n u.1 = 1 ∨ rowKind n u.1 = 3 → piece (pat κ u) (g.field n N g.A u) ≠ 0
  have out (u : Brick L) (k : rowKind n u.1 = 0) : pat κ u = 0 := by
    by_contra ne
    --> ne : ¬pat κ u = 0  ⊢ False
    exact z u (.inl k) (by simp [field, k, cell, piece, ne, only_vac])
  have one (u : Brick L) (k : rowKind n u.1 = 0 ∨ rowKind n u.1 = 1 ∨ rowKind n u.1 = 3) : nz (T.tab (rowKind n u.1)) (pat κ u) = 1 := by
    refine ite_eq_left_iff.2 fun ne => Dual.ext ?_ (ok.tk.real _ (by omega) _)
    --> ne : ¬pat κ u = 0  ⊢ (T.tab (rowKind n u.1) (pat κ u)).val = Dual.val 1
    obtain ⟨s, hs⟩ := Function.ne_iff.1 (z u k)
    --> s : Fin 4 → U;  hs : piece (pat κ u) (g.field n N g.A u) s ≠ 0 s
    have e := piece_ne hs
    --> e : cls ∘ s = pat κ u
    simp only [piece, ne, if_false, only, e, if_true] at hs
    --> hs : g.field n N g.A u s ≠ 0 s
    rcases k with k | k | k
    --> k : rowKind n u.1 = 0
    · exact (ne (out u k)).elim
    --> k : rowKind n u.1 = 1
    all_goals
      simp [field, k, cell, Cup, upend_cup] at hs
      rw [k]
      (first | apply ok.cup _ ne | apply ok.cap _ ne) <;> simp [← e, hs, cls_vac]
  have form (M : Gate U) : wt κ (g.field n N M) = sandwich (fun i => piece (pat κ ((1, i) : Brick L)) (N i))
      (mprod (fun k => rowM fun i => piece (pat κ (((k + 2 : ℕ), i) : Brick L)) (if k < n then g.G else g.D)) (n + 1)) fun i => piece (flipPat (pat κ (((n + 3 : ℕ), i) : Brick L))) M := by
    rw [wt_free fun u => rowKind n u.1 = 1 ∨ rowKind n u.1 = 3]
    --> ⊢ (Z fun u => if rowKind n u.1 = 1 ∨ rowKind n u.1 = 3 then g.field n N M u else piece (pat κ u) (g.field n N M u)) = …
    · refine (Z_rows l (fun k u => if k = 1 ∨ k = 3 then g.cell (N u.2) M k else piece (pat κ u) (g.cell (N u.2) M k)) _
        (fun u => ⟨fun k => by simp [piece, out u k], rfl, rfl⟩) fun i => piece_upend M).trans ?_
      congr 2 with k : 1
      --> k : ℕ
      --> ⊢ (rowM fun i => if (if k < n then 6 else 5) = 1 ∨ (if k < n then 6 else 5) = 3 then g.cell (N (↑(k + 2), i).2) M (if k < n then 6 else 5) else piece (pat κ (↑(k + 2), i)) (g.cell (N (↑(k + 2), i).2) M (if k < n then 6 else 5))) = …
      by_cases k < n <;> simp [*, cell]
    --> ⊢ ∀ (u : Brick L), rowKind n u.1 = 1 ∨ rowKind n u.1 = 3 → (g.field n N M u fun x => vac) = 1 ∧ ∀ (p : Fin 4), ¬(rowKind n (nb u p).1 = 1 ∨ rowKind n (nb u p).1 = 3)
    · refine fun u k => ⟨by rcases k with k | k <;> simp [field, k, cell, Cup, upend], fun p => ?_⟩
      --> u : Brick L;  k : rowKind n u.1 = 1 ∨ rowKind n u.1 = 3;  p : Fin 4
      have live : 0 < below u.1 ∧ 0 < above n u.1 := by unfold rowKind kind at k; /-> k : (if below u.1 = 0 ∨ above n u.1 = 0 then 0 else if below u.1 < 3 then below u.1 else min (above n u.1) 4 + 2) = 1 ∨ (if below u.1 = 0 ∨ above n u.1 = 0 then 0 else if below u.1 < 3 then below u.1 else min (above n u.1) 4 + 2) = 3 -/ grind
      have a := (strip_at (T := T) l live).1
      --> a : 0 < below u.1 ∧ 0 < above n u.1 ∧ 5 < below u.1 + above n u.1
      obtain ⟨b, c⟩ := strip_near l live (j := 19 + p / 2 * 2) (by omega)
      --> b : below (u.1 + ↑(19 + ↑p / 2 * 2) - 20) = below u.1 + (19 + ↑p / 2 * 2) - 20
      --> c : above n (u.1 + ↑(19 + ↑p / 2 * 2) - 20) = above n u.1 + 20 - (19 + ↑p / 2 * 2)
      rw [nb_brick, rowKind, b, c]
      --> ⊢ ¬(kind (below u.1 + (19 + ↑p / 2 * 2) - 20) (above n u.1 + 20 - (19 + ↑p / 2 * 2)) = 1 ∨ kind (below u.1 + (19 + ↑p / 2 * 2) - 20) (above n u.1 + 20 - (19 + ↑p / 2 * 2)) = 3)
      unfold rowKind at k
      --> k : kind (below u.1) (above n u.1) = 1 ∨ kind (below u.1) (above n u.1) = 3
      unfold kind at k ⊢
      --> k : (if below u.1 = 0 ∨ above n u.1 = 0 then 0 else if below u.1 < 3 then below u.1 else min (above n u.1) 4 + 2) = 1 ∨ (if below u.1 = 0 ∨ above n u.1 = 0 then 0 else if below u.1 < 3 then below u.1 else min (above n u.1) 4 + 2) = 3
      --> ⊢ ¬((if below u.1 + (19 + ↑p / 2 * 2) - 20 = 0 ∨ above n u.1 + 20 - (19 + ↑p / 2 * 2) = 0 then 0 else if below u.1 + (19 + ↑p / 2 * 2) - 20 < 3 then below u.1 + (19 + ↑p / 2 * 2) - 20 else min … 4 + 2) = 1 ∨ (if below u.1 + (19 + ↑p / 2 * 2) - 20 = 0 ∨ above n u.1 + 20 - (19 + ↑p / 2 * 2) = 0 then 0 else if below u.1 + (19 + ↑p / 2 * 2) - 20 < 3 then below u.1 + (19 + ↑p / 2 * 2) - 20 else min … 4 + 2) = 3)
      clear * - k a
      grind (splits := 40)
  let p (k : ℕ) := ∏ i, nz (T.b (K (k, i))) (pat κ ((k, i) : Brick L))
  have kk k (hk : k < L) (ne : k ≠ 1) i : K (k, i) = rowKind n (k : ZMod L) := hK _ fun e => ne ((cast_inj hk (by omega)).1 (by simpa using e))
  have k4 i : K ((n + 3 : ℕ), i) = 4 := by rw [kk _ (by omega) (by omega), rowKind_eq l (by omega)]; /-> ⊢ (if n + 3 = 0 then 1 else if n + 3 = 1 then 2 else if n + 3 < n + 2 then 6 else if n + 3 = n + 2 then 5 else if n + 3 = n + 3 then 4 else if n + 3 = n + 4 then 3 else 0) = 4 -/ simp
  let q (k : ℕ) := ∏ i, nz (T.tab (K (k, i))) (pat κ ((k, i) : Brick L))
  have total : ∏ u, nz (T.tab (K u)) (pat κ u) = q 1 * (∏ k ∈ range (n + 1), q (k + 2)) * q (n + 3) := by
    have o k (hk : k < L) (h : k = 0 ∨ n + 4 ≤ k) : q k = 1 := prod_eq_one fun i _ => by
      --> k : ℕ;  hk : k < L;  h : k = 0 ∨ n + 4 ≤ k;  i : ZMod L;  x✝ : i ∈ univ
      --> ⊢ nz (T.tab (K (↑k, i))) (pat κ (↑k, i)) = 1
      rw [kk k hk (by omega)]
      --> ⊢ nz (T.tab (rowKind n ↑k)) (pat κ (↑k, i)) = 1
      exact one (k, i) (by rw [rowKind_eq l hk]; split_ifs <;> omega)
    rw [Fintype.prod_prod_type, prod_around 0]
    --> ⊢ ∏ k ∈ range L, ∏ y, nz (T.tab (K (0 + ↑k, y))) (pat κ (0 + ↑k, y)) = …
    simp only [zero_add]
    --> ⊢ ∏ x ∈ range L, ∏ x_1, nz (T.tab (K (↑x, x_1))) (pat κ (↑x, x_1)) = …
    rw [← prod_subset (range_mono (by omega : n + 4 ≤ L)) fun k a b => o k (mem_range.1 a) (.inr (by simpa using b)), prod_range_succ, prod_range_succ', prod_range_succ', o 0 (by omega) (.inl rfl)]
    --> ⊢ (∏ k ∈ range (n + 1), q (k + 1 + 1)) * q (0 + 1) * 1 * q (n + 3) = …
    ring
  have mid := (OpLe.mprod (n := n + 1) (c := fun k => p (k + 2)) fun k hk => OpLe.row (F := fun i => piece (pat κ (((k + 2 : ℕ), i) : Brick L)) (if k < n then g.G else g.D)) fun i => by
    --> k : ℕ;  hk : k < n + 1;  i : ZMod L
    --> ⊢ OpLe (gm (piece (pat κ (↑(k + 2), i)) (if k < n then g.G else g.D))) (nz (T.b (K (↑(k + 2), i))) (pat κ (↑(k + 2), i)))
    rw [kk _ (by omega) (by omega), rowKind_eq l (by omega)]
    --> ⊢ OpLe … (nz (T.b (if k + 2 = 0 then 1 else if k + 2 = 1 then 2 else if k + 2 < n + 2 then 6 else if k + 2 = n + 2 then 5 else if k + 2 = n + 3 then 4 else if k + 2 = n + 4 then 3 else 0)) (pat κ (↑(k + 2), i)))
    rcases Nat.lt_succ_iff_lt_or_eq.1 hk with h | rfl
    --> h : k < n
    exacts [by simpa [h] using opLe_piece ok.hG', by simpa using opLe_piece ok.hD]).apply (d := p 1) (bot.trans (by simp [p]))
  --> mid : nrm ((ring fun i => piece (pat κ (1, i)) (N i)) ᵥ* mprod (fun k => rowM fun i => piece (pat κ (↑(k + 2), i)) (if k < n then g.G else g.D)) (n + 1)) ≤ p 1 * ∏ k ∈ range (n + 1), p (k + 2)
  have top M (s : g.Side M) : nrm (ring (fun i => piece (flipPat (pat κ (((n + 3 : ℕ), i) : Brick L))) M) ∘ sh) ≤ p (n + 3) := by
    rw [nrm_comp]
    --> ⊢ nrm (ring fun i => piece (flipPat (pat κ (↑(n + 3), i))) M) ≤ p (n + 3)
    exact ring_le (by omega) fun i => by rw [k4, ok.top, nz_upend]; /-> i : ZMod L  ⊢ nrm (piece (flipPat (pat κ (↑(n + 3), i))) M) ≤ nz (T.b 2) (flipPat (pat κ (↑(n + 3), i))) -/ exact ok.nrm_piece s
  have d := dot_le_of_le mid ((nrm_comp _ sh).trans_le (ok.top_diff (by omega) fun i => pat κ (((n + 3 : ℕ), i) : Brick L)))
  --> d : |(ring fun i => piece (pat κ (1, i)) (N i)) ᵥ* mprod (fun k => rowM fun i => piece (pat κ (↑(k + 2), i)) (if k < n then g.G else g.D)) (n + 1) ⬝ᵥ ((ring fun i => piece (flipPat (pat κ (↑(n + 3), i))) g.Θ) - ring fun i => piece (flipPat (pat κ (↑(n + 3), i))) g.A) ∘ ⇑sh| ≤ (p 1 * ∏ k ∈ range (n + 1), p (k + 2)) * (∏ i, nz (T.tab 4) (pat κ (↑(n + 3), i))).der
  rw [Weighed, form, form]
  refine ⟨(dot_le_of_le mid (top _ (.inl rfl))).trans_eq ?a, (dot_le_of_le mid (top _ (.inr rfl))).trans_eq ?a, ?_⟩
  --> ⊢ (p 1 * ∏ k ∈ range (n + 1), p (k + 2)) * p (n + 3) = (∏ u, nz (T.tab (K u)) (pat κ u)).val
  · simp only [total, Dual.mul_parts, Dual.val_prod, nz_val, p, q]
  rw [abs_sub_comm, sandwich, sandwich, ← dotProduct_sub, total, Dual.mul_parts.2]
  --> ⊢ |(ring fun i => piece (pat κ (1, i)) (N i)) ᵥ* mprod (fun k => rowM fun i => piece (pat κ (↑(k + 2), i)) (if k < n then g.G else g.D)) (n + 1) ⬝ᵥ ((ring fun i => piece (flipPat (pat κ (↑(n + 3), i))) g.Θ) ∘ ⇑sh - (ring fun i => piece (flipPat (pat κ (↑(n + 3), i))) g.A) ∘ ⇑sh)| ≤ (q 1 * ∏ k ∈ range (n + 1), q (k + 2)).val * (q (n + 3)).der + (q 1 * ∏ k ∈ range (n + 1), q (k + 2)).der * (q (n + 3)).val
  refine le_add_of_le_of_nonneg (d.trans_eq ?_) (by simp [mul_nonneg, -Dual.mul_parts])
  --> ⊢ (p 1 * ∏ k ∈ range (n + 1), p (k + 2)) * (∏ i, nz (T.tab 4) (pat κ (↑(n + 3), i))).der = …
  simp only [Dual.mul_parts, Dual.val_prod, nz_val, p, q, k4]

theorem strip_tabled (l : n + 50 ≤ L) (h : ∀ i, g.Side (N i)) (Y : Finset (Brick L)) (v : Brick L) :
    Tabled (fun u => T.tab (rowKind n u.1)) v (T.tab (rowKind n v.1)) 1 (kill Y (g.field n N g.A)) (kill Y (g.field n N g.Θ)) := by
  refine tabled (fun κ _ => ok.weighed l (fun _ _ => rfl) (ring_le (by omega) fun i => by rw [rowKind_one l]; exact ok.nrm_piece (h i))) ?_ Y (fun _ => rfl) fun _ _ => rfl
  --> ⊢ (T.tab (rowKind n v.1) 0).Near ((g.field n N g.A v fun x => vac) - 1) ((g.field n N g.Θ v fun x => vac) - 1)
  unfold field
  --> ⊢ (T.tab (rowKind n v.1) 0).Near ((g.cell (N v.2) g.A (rowKind n v.1) fun x => vac) - 1) ((g.cell (N v.2) g.Θ (rowKind n v.1) fun x => vac) - 1)
  by_cases k : rowKind n v.1 = 4
  --> k : rowKind n v.1 = 4
  · have e : T.b 4 0 = T.b 2 0 := ok.top ▸ upend_vac ..
    simp only [k, cell, upend_vac]
    --> ⊢ (T.tab 4 0).Near ((g.A fun x => vac) - 1) ((g.Θ fun x => vac) - 1)
    refine ⟨e.ge.trans' (ok.side_vac (.inl rfl)), e.ge.trans' (ok.side_vac (.inr rfl)), ?_⟩
    --> ⊢ |(g.A fun x => vac) - 1 - ((g.Θ fun x => vac) - 1)| ≤ (T.tab 4 0).der
    simpa [abs_sub_comm] using ok.defect.trans ((upend_vac _ 0).ge.trans (ok.dual 0))
  --> k : ¬rowKind n v.1 = 4
  have : rowKind n v.1 ≤ 6 := by unfold rowKind kind; /-> ⊢ (if below v.1 = 0 ∨ above n v.1 = 0 then 0 else if below v.1 < 3 then below v.1 else min (above n v.1) 4 + 2) ≤ 6 -/ grind
  generalize rowKind n v.1 = j at *
  --> j : ℕ;  k : ¬j = 4;  this : j ≤ 6
  --> ⊢ (T.tab j 0).Near ((g.cell (N v.2) g.A j fun x => vac) - 1) ((g.cell (N v.2) g.Θ j fun x => vac) - 1)
  interval_cases j <;> first | omega | refine .same ?_
  --> k : ¬0 = 4;  this : 0 ≤ 6  ⊢ |(g.cell (N v.2) g.A 0 fun x => vac) - 1| ≤ (T.tab 0 0).val
  exacts [by simp [cell, Vac], by simp [cell, Cup], ok.side_vac (h _), by simp [cell, Cup, upend], vac_entry (ok.hD 0), vac_entry (ok.hG' 0)]

theorem root_tabled (l : n + 50 ≤ L) (h : ∀ i, g.Side (N i)) (j : ZMod L) :
    Tabled (fun u : Brick L => T.tab (rowKind n u.1)) (1, j) (T.tab 7) 0 (g.field n (update N j (g.Θ - g.A)) g.A) (g.field n (update N j (g.Θ - g.A)) g.Θ) := by
  let K (u : Brick L) := if u = (1, j) then 7 else rowKind n u.1
  have k := rowKind_one l
  --> k : rowKind n 1 = 2
  rw [← kill_empty (F := g.field n _ g.A), ← kill_empty (F := g.field n _ g.Θ), ← show K (1, j) = 7 from if_pos rfl]
  --> ⊢ Tabled (fun u => T.tab (rowKind n u.1)) (1, j) (T.tab (K (1, j))) 0 (kill ∅ …) (kill ∅ …)
  refine tabled (fun κ ne => ok.weighed (K := K) l (by grind) ?_) ?_ ∅ (by simp) (by grind)
  --> κ : Brick L × Bool → Fin 3;  ne : pat κ (1, j) ≠ 0
  --> ⊢ nrm (ring fun i => piece (pat κ (1, i)) (update N j (g.Θ - g.A) i)) ≤ ∏ i, nz (T.b (K (1, i))) (pat κ (1, i))
  · refine le_of_le_of_eq (ok.ring_defect (by omega) (fun i => pat κ ((1, i) : Brick L)) j (fun i hi => ⟨_, h i, by simp [hi]⟩) (by simp [piece, ne])) ?_
    --> ⊢ T.b 7 (pat κ (1, j)) * ∏ i ∈ univ.erase j, nz (T.b 2) (pat κ (1, i)) = ∏ i, nz (T.b (K (1, i))) (pat κ (1, i))
    rw [← mul_prod_erase _ _ (mem_univ j)]
    --> ⊢ … = nz (T.b (K (1, j))) (pat κ (1, j)) * ∏ x ∈ univ.erase j, nz (T.b (K (1, x))) (pat κ (1, x))
    exact congrArg₂ _ (by simp [K, nz, ne]) (prod_congr rfl (by simp +contextual [K, k]))
  --> ⊢ (T.tab (K (1, j)) 0).Near ((g.field n (update N j (g.Θ - g.A)) g.A (1, j) fun x => vac) - 0) ((g.field n (update N j (g.Θ - g.A)) g.Θ (1, j) fun x => vac) - 0)
  · simpa only [field, k, cell, update_self, sub_zero, K, if_true] using Dual.Near.same ok.defect

theorem torus_tabled (l : Fintype.card (U × U) ≤ (1.001 : ℝ) ^ L) (Y : Finset (Brick L)) (v : Brick L) : Tabled (fun _ => T.tab 6) v (T.tab 6) 1 (kill Y fun _ => g.G) (kill Y fun _ => g.G) := by
  refine tabled (F := fun _ => g.G) (F' := fun _ => g.G) (b := fun _ => T.tab 6) (fun κ _ => .same ?_) (.same (vac_entry (ok.hG' 0))) Y (fun _ => rfl) fun _ _ => rfl
  --> κ : Brick L × Bool → Fin 3;  x✝ : pat κ v ≠ 0
  --> ⊢ |wt κ fun x => g.G| ≤ (∏ u, nz ((fun x => T.tab 6) u) (pat κ u)).val
  have z := Z_torus_le (q := fun u => if pat κ u = 0 then 1 else 1.001) (fun u : Brick L => opLe_piece (π := pat κ u) ok.hG)
    (fun u => by split_ifs <;> norm_num) fun u => by by_cases h : pat κ u = 0; /-> u : Brick L;  h : pat κ u = 0  ⊢ piece (pat κ u) g.G = Vac ∨ ↑(Fintype.card (U × U)) ≤ (if pat κ u = 0 then 1 else 1.001) ^ L -/ exacts [.inl (if_pos h), .inr (by rwa [if_neg h])]
  --> z : |Z fun u => piece (pat κ u) g.G| ≤ ∏ u, (if pat κ u = 0 then 1 else 1.001) * nz (fun π => T.b 6 π / 1.001) (pat κ u)
  simp only [Dual.val_prod, nz_val]
  --> ⊢ |wt κ fun x => g.G| ≤ ∏ x, nz (T.b 6) (pat κ x)
  refine le_of_le_of_eq z (prod_congr rfl fun u _ => ?_)
  --> u : Brick L;  x✝ : u ∈ univ
  --> ⊢ (if pat κ u = 0 then 1 else 1.001) * nz (fun π => T.b 6 π / 1.001) (pat κ u) = nz (T.b 6) (pat κ u)
  unfold nz
  --> ⊢ ((if pat κ u = 0 then 1 else 1.001) * if pat κ u = 0 then 1 else (fun π => T.b 6 π / 1.001) (pat κ u)) = if pat κ u = 0 then 1 else T.b 6 (pat κ u)
  split_ifs <;> field_simp

end Gates.OK
end
end Kag

end

section -- K.Strip

/-! The free energy of a strip is almost affine in its height, and a high strip is almost a torus. -/
namespace Kag
open Finset Matrix Function Real
noncomputable section

theorem log_near {x x' S D : ℝ} (a : |x - 1| ≤ S) (b : |x' - 1| ≤ S) (c : |x - 1 - (x' - 1)| ≤ D) (S1 : S < 1) : |log x - log x'| ≤ D / (1 - S) := …  -- left out, as it's much like another proof

theorem almost_affine {a D : ℕ → ℝ} {B : ℝ} (hD : ∀ n, ∑ k ∈ range n, D k ≤ B) (n : ℕ) (h : ∀ k < n, |a (k + 1) - a k - (a (k + 2) - a (k + 1))| ≤ D k) :
    |a (n + 1) - a n - (a 1 - a 0)| ≤ ∑ k ∈ range n, D k ∧ |a n - a 0 - n * (a 1 - a 0)| ≤ n * B := …  -- left out, as it's much like another proof

variable {L : ℕ} [Fact (1 < L)] {U : Type} [Fintype U] [DecidableEq U] [Leg U] {g : Gates U} {T : Tables} {D B : ℝ} {n M : ℕ} {N : ZMod L → Gate U}

theorem log_kill {α : Brick L → Dual} {F F' : Brick L → Gate U} (l : ∀ u, (α u).val ≤ 1 / 2) (h : ∀ X, Stable α (kill X F) (kill X F')) (X : Finset (Brick L)) :
    |log (Z F) - log (Z (kill X F))| ≤ X.card := by
  induction X using Finset.induction with
  --> ⊢ |log (Z F) - log (Z (kill ∅ F))| ≤ ↑(#∅)
  | empty => simp [kill_empty]
  | insert u X hu ih =>
    --> u : Brick L;  hu : u ∉ X;  ih : |log (Z F) - log (Z (kill X F))| ≤ ↑(#X)
    --> ⊢ |log (Z F) - log (Z (kill (insert u X) F))| ≤ ↑(#(insert u X))
    have a := ((h X).2.2 u).1.trans (l u)
    --> a : |Z (kill X F) / Z (kill {u} (kill X F)) - 1| ≤ 1 / 2
    have := log_near (x' := 1) (D := 1 / 2) a (by simp) (by simpa using a) (by norm_num)
    --> this : |log (Z (kill X F) / Z (kill {u} (kill X F))) - log 1| ≤ 1 / 2 / (1 - 1 / 2)
    rw [kill_kill, ← insert_eq, log_div (h _).1 (h _).1] at this
    --> this : |log (Z (kill X F)) - log (Z (kill (insert u X) F)) - log 1| ≤ 1 / 2 / (1 - 1 / 2)
    norm_num at this
    --> this : |log (Z (kill X F)) - log (Z (kill (insert u X) F))| ≤ 1
    grw [abs_sub_le _ (log (Z (kill X F))), ih, this, card_insert_of_notMem hu, Nat.cast_succ]

def Tables.Defect (T : Tables) (h : ℕ) (D : ℕ → ℝ) : Prop := ∀ n < h + 1, T.Swept 10 3 (h + 5) 2 (n + 5) (.of 0.001 (D n))
def Tables.total (T : Tables) (h : ℕ) (D : ℕ → ℝ) : ℝ := (∑ n ∈ range h, |D n| + |D h| / (1 - T.z)) / 0.999

theorem Tables.OK.le_total (tk : T.OK) (h : ℕ) (D : ℕ → ℝ) (n : ℕ) : ∑ k ∈ range n, T.z ^ (k - h) * |D (min k h)| / 0.999 ≤ T.total h D := by
  rw [← sum_div]
  --> ⊢ (∑ i ∈ range n, ↑T.z ^ (i - h) * |D (min i h)|) / 0.999 ≤ T.total h D
  refine div_le_div_of_nonneg_right ((sum_le_sum_of_subset_of_nonneg (range_mono (n.le_add_left h)) fun k _ _ => by positivity).trans ?_) (by norm_num)
  --> ⊢ ∑ i ∈ range (h + n), ↑T.z ^ (i - h) * |D (min i h)| ≤ ∑ n ∈ range h, |D n| + |D h| / (1 - ↑T.z)
  rw [sum_range_add]
  --> ⊢ ∑ x ∈ range h, ↑T.z ^ (x - h) * |D (min x h)| + ∑ x ∈ range n, ↑T.z ^ (h + x - h) * |D (min (h + x) h)| ≤ …
  exact add_le_add (sum_le_sum (by simp +contextual [le_of_lt])) (le_trans (by simp [mul_comm])
    (sum_le_hasSum (range n) (fun k _ => by positivity) ((hasSum_geometric_of_lt_one T.z.coe_nonneg tk.z1).mul_left _)))

def Gates.strip (g : Gates U) (L : ℕ) [Fact (1 < L)] (n : ℕ) (N N' : Gate U) : ℝ := sandwich (fun _ : ZMod L => N) ((rowM fun _ => g.G) ^ n * rowM fun _ => g.D) fun _ => N'
def Gates.Grows (g : Gates U) (L : ℕ) [Fact (1 < L)] : Prop := ∀ n N, g.strip L n g.Θ N = g.strip L (n + 1) g.A N ∧ g.strip L n N g.Θ = g.strip L (n + 1) N g.A

theorem Gates.grows {X Y : U → U → U → ℝ} {K : Matrix U U ℝ} (hA : g.A = join X Y) (h : gm g.Θ = gm (join Y X) * gm g.G) (hG : gm g.G = gm g.D * kronecker K Kᵀ)
    (hD : (gm g.D)ᵀ = gm g.D) : g.Grows L := …  -- left out, as it's much like another proof

theorem Z_field (l : n + 50 ≤ L) (N N' : Gate U) : Z (g.field n (fun _ : ZMod L => N) N') = g.strip L n N N' := …  -- left out, as it's much like another proof

namespace Gates.OK
variable (ok : g.OK T) (big : 10 ^ 8 ≤ L)
include ok big

theorem strip_stable (l : n + 50 ≤ L) (h : ∀ i, g.Side (N i)) : ∀ X, Stable (fun u : Brick L => (T.strip n u.1).par 14) (kill X (g.field n N g.A)) (kill X (g.field n N g.Θ)) :=
  ok.tk.stable big (strip_levels l ok.tk) (fun _ => ⟨_, _, _, rfl⟩) (by simp only [ok.tk.line_b]; /-> ⊢ ∀ (X : Finset (Brick L)) (v : Brick L), Tabled (fun x => T.tab (kind (below x.1) (above n x.1))) v (T.tab (kind (below v.1) (above n v.1))) 1 (kill X (g.field n N g.A)) (kill X (g.field n N g.Θ)) -/ exact ok.strip_tabled l h)

theorem mixed (l : n + 50 ≤ L) (sw : T.Swept 10 3 M 2 (min (n + 4) M) (.of 0.001 D)) (s : Finset (ZMod L)) :
    let f N' := log (Z (g.field n (s.piecewise (fun _ => g.Θ) fun _ => g.A) N')) - log (g.strip L n g.A N')
    |f g.A - f g.Θ| ≤ s.card * (T.z ^ (n + 4 - M) * |D| / 0.999) := by
  induction s using Finset.induction with
  --> ⊢ let f := fun N' => log (Z (g.field n (∅.piecewise (fun x => g.Θ) fun x => g.A) N')) - log (g.strip L n g.A N'); |f g.A - f g.Θ| ≤ ↑(#∅) * (↑T.z ^ (n + 4 - M) * |D| / 0.999)
  | empty => simp [Z_field l]
  | insert j s hj ih =>
    --> j : ZMod L;  hj : j ∉ s
    --> ih : let f := fun N' => log (Z (g.field n (s.piecewise (fun x => g.Θ) fun x => g.A) N')) - log (g.strip L n g.A N'); |f g.A - f g.Θ| ≤ ↑(#s) * (↑T.z ^ (n + 4 - M) * |D| / 0.999)
    --> ⊢ let f := fun N' => log (Z (g.field n ((insert j s).piecewise (fun x => g.Θ) fun x => g.A) N')) - log (g.strip L n g.A N'); |f g.A - f g.Θ| ≤ ↑(#(insert j s)) * (↑T.z ^ (n + 4 - M) * |D| / 0.999)
    have side i : g.Side (s.piecewise (fun _ => g.Θ) (fun _ => g.A) i) := (ite_eq_or_eq ..).symm
    --> side : ∀ (i : ZMod L), g.Side (s.piecewise (fun x => g.Θ) (fun x => g.A) i)
    have old : s.piecewise (fun _ => g.Θ) (fun _ => g.A) j = g.A := if_neg hj
    --> old : s.piecewise (fun x => g.Θ) (fun x => g.A) j = g.A
    rw [piecewise_insert, card_insert_of_notMem hj, Nat.cast_succ]
    --> ⊢ let f := fun N' => log (Z (g.field n (update (s.piecewise (fun x => g.Θ) fun x => g.A) j g.Θ) N')) - log (g.strip L n g.A N'); |f g.A - f g.Θ| ≤ (↑(#s) + 1) * (↑T.z ^ (n + 4 - M) * |D| / 0.999)
    generalize s.piecewise (fun _ => g.Θ) (fun _ => g.A) = N at *
    --> N : ZMod L → Gate U;  ih : let f := fun N' => log (Z (g.field n N N')) - log (g.strip L n g.A N'); …
    --> side : ∀ (i : ZMod L), g.Side (N i);  old : N j = g.A
    --> ⊢ let f := fun N' => log (Z (g.field n (update N j g.Θ) N')) - log (g.strip L n g.A N'); …
    have st := ok.strip_stable big l side
    --> st : ∀ (X : Finset (Brick L)), Stable (fun u => (T.strip n u.1).par 14) (kill X (g.field n N g.A)) (kill X (g.field n N g.Θ))
    obtain ⟨a, b, -⟩ := st ∅
    --> a : Z (kill ∅ (g.field n N g.A)) ≠ 0;  b : Z (kill ∅ (g.field n N g.Θ)) ≠ 0
    obtain ⟨a', b', -⟩ := ok.strip_stable (N := update N j g.Θ) big l ((forall_update_iff N fun _ => g.Side).2 ⟨.inr rfl, fun i _ => side i⟩) ∅
    --> a' : Z (kill ∅ (g.field n (update N j g.Θ) g.A)) ≠ 0
    --> b' : Z (kill ∅ (g.field n (update N j g.Θ) g.Θ)) ≠ 0
    rw [kill_empty] at a b a' b'
    --> a : Z (g.field n N g.A) ≠ 0;  b : Z (g.field n N g.Θ) ≠ 0
    --> a' : Z (g.field n (update N j g.Θ) g.A) ≠ 0;  b' : Z (g.field n (update N j g.Θ) g.Θ) ≠ 0
    have v : ((1 : ZMod L) + 20).val = 21 := by simpa [show 21 < L by omega] using row_val (k := 1) l (by omega)
    have dm : below (1 : ZMod L) = 2 ∧ above n (1 : ZMod L) = n + 4 := by simp [below, above, v]
    have up M N' : g.field n (update N j M) N' = update (g.field n N N') (1, j) M := by
      refine eq_update_iff.2 ⟨by simp [field, rowKind_one l, cell], fun u ne => ?_⟩
      --> u : Brick L;  ne : u ≠ (1, j)  ⊢ g.field n (update N j M) N' u = g.field n N N' u
      unfold field cell
      --> ⊢ (match rowKind n u.1 with | 0 => Vac | 1 => Cup | 2 => update N j M u.2 | 3 => upend Cup | 4 => upend N' | 5 => g.D | x => g.G) = match rowKind n u.1 with | 0 => Vac | 1 => Cup | 2 => N u.2 | 3 => upend Cup | 4 => upend N' | 5 => g.D | x => g.G
      split <;> try rfl
      --> heq✝ : rowKind n u.1 = 2  ⊢ update N j M u.2 = N u.2
      next k => exact update_of_ne (fun e => ne (Prod.ext (add_right_cancel (ZMod.val_injective L (Eq.trans (by clear * - k; unfold rowKind kind below at k; grind) v.symm))) e)) ..
    have diff N' : Z (g.field n (update N j (g.Θ - g.A)) N') = Z (g.field n (update N j g.Θ) N') - Z (g.field n N N') := by
      rw [up, Z_sub, ← up, ← up, ← old, update_eq_self]
    have k M N' : kill {(1, j)} (g.field n (update N j M) N') = kill {(1, j)} (g.field n N N') := funext fun u => by by_cases h : u = (1, j) <;> simp [up, kill, h]
    have cost (v : Brick L) := (ok.tk.line_cost 1 (below v.1) (above n v.1)).2
    --> cost : ∀ (v : Brick L), 1 + (T.line 1 (below v.1) (above n v.1)).par 14 * (T.line 1 (below v.1) (above n v.1)).par 0 ≤ (T.line 1 (below v.1) (above n v.1)).par 0
    have s := ok.tk.sum_le (v := (1, j)) (D := 3) big (strip_levels l ok.tk) (strip_at l (by simp [dm])) (by simp only [dm]; exact sw) (by omega : 9 ≤ 10)
    --> hj : j ∉ s✝;  ih : let f := …; |f g.A - f g.Θ| ≤ ↑(#s✝) * (↑T.z ^ (n + 4 - M) * |D| / 0.999)
    --> s : polySum (fun u «π» => (T.strip n u.1).b «π» * (T.strip n u.1).par 0) (1, j) (T.root 10 (T.strip n (1, j).1)) ≤ (Dual.scale (1 * T.z ^ (above n (1, j).1 - M))) (Dual.of 1e-3 D)
    --> ⊢ let f := …; |f g.A - f g.Θ| ≤ (↑(#s✝) + 1) * (↑T.z ^ (n + 4 - M) * |D| / 0.999)
    have r := ((root_bound cost (by simp only [k, kill_kill, st, implies_true]) (ok.root_tabled l side j)).mul (((st ∅).2.2 (1, j)).inv (cost _))).mono
      (s.trans_eq' (by simp [polySum, sum_mul, Tables.root, ok.tk.line_b, mul_right_comm, rowKind]))
    have z := st {(1, j)}
    --> z : Stable (fun u => (T.strip n u.1).par 14) (kill {(1, j)} (g.field n N g.A)) (kill {(1, j)} (g.field n N g.Θ))
    simp only [k, kill_empty, sub_zero, inv_div, div_mul_div_cancel₀ z.1, div_mul_div_cancel₀ z.2.1] at r
    --> r : ((Dual.scale (1 * T.z ^ (above n 1 - M))) (Dual.of 1e-3 D)).Near (Z (g.field n (update N j (g.Θ - g.A)) g.A) / Z (g.field n N g.A)) (Z (g.field n (update N j (g.Θ - g.A)) g.Θ) / Z (g.field n N g.Θ))
    simp only [diff, sub_div, div_self a, div_self b] at r
    --> r : … (Z (g.field n (update N j g.Θ) g.A) / Z (g.field n N g.A) - 1) (Z (g.field n (update N j g.Θ) g.Θ) / Z (g.field n N g.Θ) - 1)
    have := (log_near r.1 r.2 r.3 (by norm_num)).trans_eq (c := T.z ^ (n + 4 - M) * |D| / 0.999) (by norm_num [dm])
    --> this : |log (Z (g.field n (update N j g.Θ) g.A) / Z (g.field n N g.A)) - log (Z (g.field n (update N j g.Θ) g.Θ) / Z (g.field n N g.Θ))| ≤ ↑T.z ^ (n + 4 - M) * |D| / 0.999
    rw [log_div a' a, log_div b' b] at this
    --> this : |log (Z (g.field n (update N j g.Θ) g.A)) - log (Z (g.field n N g.A)) - (log (Z (g.field n (update N j g.Θ) g.Θ)) - log (Z (g.field n N g.Θ)))| ≤ ↑T.z ^ (n + 4 - M) * |D| / 0.999
    simp only [abs_le] at ih this ⊢
    --> ih : -(↑(#s✝) * (↑T.z ^ (n + 4 - M) * |D| / 0.999)) ≤ log (Z (g.field n N g.A)) - log (g.strip L n g.A g.A) - (log (Z (g.field n N g.Θ)) - log (g.strip L n g.A g.Θ)) ∧ log (Z (g.field n N g.A)) - log (g.strip L n g.A g.A) - (log (Z (g.field n N g.Θ)) - log (g.strip L n g.A g.Θ)) ≤ …
    --> this : -(↑T.z ^ (n + 4 - M) * |D| / 0.999) ≤ … ∧ log (Z (g.field n (update N j g.Θ) g.A)) - log (Z (g.field n N g.A)) - (log (Z (g.field n (update N j g.Θ) g.Θ)) - log (Z (g.field n N g.Θ))) ≤ ↑T.z ^ (n + 4 - M) * |D| / 0.999
    --> ⊢ -((↑(#s✝) + 1) * (↑T.z ^ (n + 4 - M) * |D| / 0.999)) ≤ log (Z (g.field n (update N j g.Θ) g.A)) - log (g.strip L n g.A g.A) - (log (Z (g.field n (update N j g.Θ) g.Θ)) - log (g.strip L n g.A g.Θ)) ∧ log (Z (g.field n (update N j g.Θ) g.A)) - log (g.strip L n g.A g.A) - (log (Z (g.field n (update N j g.Θ) g.Θ)) - log (g.strip L n g.A g.Θ)) ≤ …
    constructor <;> linarith

theorem torus {D} (d : T.Defect M D) (gr : g.Grows L) (hq : Fintype.card (U × U) ≤ (1.001 : ℝ) ^ L) : Z (fun _ : Brick L => g.G) ≠ 0 ∧
    |log (Z fun _ : Brick L => g.G) - log (g.strip L 0 g.Θ g.A) - (L - 51) * (log (g.strip L 0 g.Θ g.Θ) - log (g.strip L 0 g.Θ g.A))| ≤ (L - 51) * (L * T.total M D) + 100 * L := by
  obtain ⟨m, n, hm, hn⟩ : ∃ m n, m + 1 = n ∧ L = n + 50 := ⟨L - 51, _, rfl, by omega⟩
  have a := (almost_affine (a := fun k => log (g.strip L (k + 1) g.A g.A)) (B := L * T.total M D)
    (fun k => (mul_sum ..).ge.trans (mul_le_mul_of_nonneg_left (ok.tk.le_total M D k) L.cast_nonneg)) m fun k hk => by
      --> k : ℕ;  hk : k < m
      --> ⊢ |log (g.strip L (k + 1 + 1) g.A g.A) - log (g.strip L (k + 1) g.A g.A) - (log (g.strip L (k + 2 + 1) g.A g.A) - log (g.strip L (k + 1 + 1) g.A g.A))| ≤ ↑L * (↑T.z ^ (k - M) * |D (min k M)| / 0.999)
      have l : k + 1 + 50 ≤ L := by omega
      simpa [Z_field l, gr _ _] using ok.mixed (M := M + 5) big l (Nat.add_min_add_right k M 5 ▸ d (min k M) (by omega)) univ).2
  --> a : |log (g.strip L (m + 1) g.A g.A) - log (g.strip L (0 + 1) g.A g.A) - ↑m * (log (g.strip L (1 + 1) g.A g.A) - log (g.strip L (0 + 1) g.A g.A))| ≤ ↑m * (↑L * T.total M D)
  have b : (T.line 0 T.D T.M).b = T.tab 6 := by ext <;> simp [Tables.line, show kind T.D T.M = 6 by have := ok.tk.big; unfold kind; split_ifs <;> omega, ok.tk.real]
  have st := ok.tk.stable (ρ := fun _ => T.line 0 T.D T.M) big (fun _ => .inr ⟨0, T.D + 20, T.M + 20, by omega, fun j _ _ => by
    --> x✝² : ZMod L;  j : ℕ;  x✝¹ : 0 < j;  x✝ : j < 40
    --> ⊢ (fun x => T.line 0 T.D T.M) (x✝² + ↑j - 20) = T.line 0 (T.D + 20 + j - 20) (T.M + 20 + 20 - j)
    rw [ok.tk.line_congr (c := 0) 0 rfl (m' := T.M), ok.tk.line_congr (c := 0) (40 - j) (d' := T.D) (m' := T.M), zero_mul, zero_mul] <;> omega⟩) (fun _ => ⟨_, _, _, rfl⟩) (b ▸ ok.torus_tabled hq)
  --> st : ∀ (X : Finset (Brick L)), Stable (fun x => (T.line 0 T.D T.M).par 14) (kill X fun x => g.G) (kill X fun x => g.G)
  let X : Finset (Brick L) := ((range 50).image fun k : ℕ => (n + 2 + k : ZMod L)) ×ˢ univ
  have card : (X.card : ℝ) ≤ 50 * L := (Nat.cast_le.2 (by grw [card_product, card_image_le, card_range, card_univ, ZMod.card])).trans_eq (Nat.cast_mul 50 L)
  have mem (u : Brick L) : u ∈ X ↔ ∃ k < 50, n + 2 + (k : ℕ) = u.1 := by simp only [X, mem_product, mem_image, mem_range, mem_univ, and_true]
  clear_value X
  have e : kill X (g.field n (fun _ => g.A) g.A) = kill X fun _ => g.G := funext fun u => ite_congr rfl (fun _ => rfl) fun hu => by
    --> u : Brick L;  hu : u ∉ X  ⊢ g.field n (fun x => g.A) g.A u = (fun x => g.G) u
    obtain ⟨⟨k, hk⟩, e : 2 + k = u.1⟩ := (around 2).2 u.1
    --> k : ℕ;  hk : k < L;  e : 2 + ↑k = u.1
    by_cases h : k < n
    --> h : k < n
    · rw [field, ← e, show 2 + (k : ZMod L) = (k + 2 : ℕ) by simp [add_comm], rowKind_eq hn.ge (by omega)]
      --> ⊢ g.cell g.A g.A (if k + 2 = 0 then 1 else if k + 2 = 1 then 2 else if k + 2 < n + 2 then 6 else if k + 2 = n + 2 then 5 else if k + 2 = n + 3 then 4 else if k + 2 = n + 4 then 3 else 0) = (fun x => g.G) u
      simp [h, cell]
    --> h : ¬k < n
    · exact (hu ((mem u).2 ⟨k - n, by omega, by rw [← e, Nat.cast_sub (by omega)]; ring⟩)).elim
  --> e : kill X (g.field n (fun x => g.A) g.A) = kill X fun x => g.G
  have b := log_kill (fun _ => (ok.tk.line_cost ..).1) st X
  --> b : |log (Z fun x => g.G) - log (Z (kill X fun x => g.G))| ≤ ↑(#X)
  have b' := log_kill (fun _ => (ok.tk.line_cost ..).1) (ok.strip_stable big hn.ge fun _ => .inl rfl) X
  --> b' : |log (Z (g.field n (fun x => g.A) g.A)) - log (Z (kill X (g.field n (fun x => g.A) g.A)))| ≤ ↑(#X)
  refine ⟨by simpa [kill_empty] using (st ∅).1, ?_⟩
  --> ⊢ |log (Z fun x => g.G) - log (g.strip L 0 g.Θ g.A) - (↑L - 51) * (log (g.strip L 0 g.Θ g.Θ) - log (g.strip L 0 g.Θ g.A))| ≤ (↑L - 51) * (↑L * T.total M D) + 100 * ↑L
  rw [e, Z_field hn.ge] at b'
  --> b' : |log (g.strip L n g.A g.A) - log (Z (kill X fun x => g.G))| ≤ ↑(#X)
  simp only [abs_le, show (L : ℝ) - 51 = m by simp [show L = m + 51 by omega], gr _ _, zero_add, hm] at a b b' ⊢
  --> a : -(↑m * (↑L * T.total M D)) ≤ log (g.strip L n g.A g.A) - log (g.strip L 1 g.A g.A) - ↑m * (log (g.strip L (1 + 1) g.A g.A) - log (g.strip L 1 g.A g.A)) ∧ log (g.strip L n g.A g.A) - log (g.strip L 1 g.A g.A) - ↑m * (log (g.strip L (1 + 1) g.A g.A) - log (g.strip L 1 g.A g.A)) ≤ ↑m * (↑L * T.total M D)
  --> b : -↑(#X) ≤ … ∧ log (Z fun x => g.G) - log (Z (kill X fun x => g.G)) ≤ ↑(#X)
  --> b' : -↑(#X) ≤ … ∧ log (g.strip L n g.A g.A) - log (Z (kill X fun x => g.G)) ≤ ↑(#X)
  --> ⊢ -(↑m * (↑L * T.total M D) + 100 * ↑L) ≤ log (Z fun x => g.G) - log (g.strip L 1 g.A g.A) - ↑m * (log (g.strip L (1 + 1) g.A g.A) - log (g.strip L 1 g.A g.A)) ∧ log (Z fun x => g.G) - log (g.strip L 1 g.A g.A) - ↑m * (log (g.strip L (1 + 1) g.A g.A) - log (g.strip L 1 g.A g.A)) ≤ ↑m * (↑L * T.total M D) + 100 * ↑L
  constructor <;> linarith

end Gates.OK
end
end Kag

end

section -- K.Eigen


/-! If a matrix is close to a projection of rank one, the traces of all its powers are known. -/
namespace Kag
open Matrix Filter Real Topology
open scoped Matrix.Norms.Frobenius

def Rate (f : ℕ → ℝ) (c ε : ℝ) : Prop := ∀ δ > 0, ∀ᶠ L in atTop, f L ≠ 0 ∧ |log (f L) - L * c| ≤ L * (ε + δ)

theorem large_mul (C : ℝ) {δ : ℝ} (d : 0 < δ) : ∀ᶠ L : ℕ in atTop, C ≤ L * δ := (tendsto_natCast_atTop_atTop.atTop_mul_const d).eventually_ge_atTop C

theorem rate_of_steps {f a : ℕ → ℝ} {s σ e : ℝ} (hs : |s| ≤ σ) (σ1 : σ ≤ 1e-4) (e0 : 0 ≤ e) (e1 : e ≤ 1e-6) (p : ∀ L, 0 < a L)
    (h : ∀ L, |a (L + 1) - a L - a L * s| ≤ (0.998 * e + 2.5 * σ ^ 2) * a L) (g : ∀ L, |f (L + 3) - a L| ≤ 0.6 * a L) : Rate f s (e + 4 * σ ^ 2) := fun ε ε0 => by
  --> ⊢ ∀ᶠ (L : ℕ) in atTop, f L ≠ 0 ∧ |log (f L) - ↑L * s| ≤ ↑L * (e + 4 * σ ^ 2 + ε)
  have σ0 := (abs_nonneg _).trans hs
  --> σ0 : 0 ≤ σ
  have step L : |log (a (L + 1)) - log (a L) - s| ≤ e + 4 * σ ^ 2 := by
    have q := div_pos (p (L + 1)) (p L)
    --> q : 0 < a (L + 1) / a L
    have k : |a (L + 1) / a L - 1 - s| ≤ 0.998 * e + 2.5 * σ ^ 2 := by grw [div_sub_one (p L).ne', div_sub' (p L).ne', abs_div, h, abs_of_pos (p L), mul_div_cancel_right₀ _ (p L).ne']
    rw [← log_div (p _).ne' (p _).ne']
    --> ⊢ |log (a (L + 1) / a L) - s| ≤ e + 4 * σ ^ 2
    generalize a (L + 1) / a L = x at *
    --> x : ℝ;  q : 0 < x;  k : |x - 1 - s| ≤ 0.998 * e + 2.5 * σ ^ 2  ⊢ |log x - s| ≤ e + 4 * σ ^ 2
    rw [abs_le] at k hs ⊢
    --> hs : -σ ≤ s ∧ s ≤ σ;  k : -(0.998 * e + 2.5 * σ ^ 2) ≤ x - 1 - s ∧ x - 1 - s ≤ 0.998 * e + 2.5 * σ ^ 2
    --> ⊢ -(e + 4 * σ ^ 2) ≤ log x - s ∧ log x - s ≤ e + 4 * σ ^ 2
    have := mul_le_mul_of_nonneg_left σ1 σ0
    --> this : σ * σ ≤ σ * 1e-4
    have u : (x - 1) ^ 2 / x ≤ (11 / 10 * σ + e) ^ 2 / (9 / 10) := div_le_div₀ (sq_nonneg _) (sq_le_sq' (by linarith) (by linarith)) (by norm_num) (by linarith)
    rw [show (x - 1) ^ 2 / x = x - 2 + x⁻¹ by field] at u
    --> u : x - 2 + x⁻¹ ≤ (11 / 10 * σ + e) ^ 2 / (9 / 10)
    constructor <;> linarith [log_le_sub_one_of_pos q, one_sub_inv_le_log_of_pos q, sq_nonneg σ, mul_le_mul_of_nonneg_left σ1 e0, mul_le_mul_of_nonneg_left e1 e0]
  filter_upwards [eventually_ge_atTop 3, large_mul (2 + |log (a 0)|) ε0] with L l b
  --> L : ℕ;  l : 3 ≤ L;  b : 2 + |log (a 0)| ≤ ↑L * ε
  obtain ⟨L, rfl⟩ := Nat.exists_eq_add_of_le' l
  --> l : 3 ≤ L + 3;  b : 2 + |log (a 0)| ≤ ↑(L + 3) * ε
  --> ⊢ f (L + 3) ≠ 0 ∧ |log (f (L + 3)) - ↑(L + 3) * s| ≤ ↑(L + 3) * (e + 4 * σ ^ 2 + ε)
  have x := norm_sum_le_of_le (E := ℝ) (.range L) fun L _ => step L
  --> x : ‖∑ b ∈ Finset.range L, (log (a (b + 1)) - log (a b) - s)‖ ≤ ∑ b ∈ Finset.range L, (e + 4 * σ ^ 2)
  rw [Finset.sum_sub_distrib, Finset.sum_range_sub fun L => log (a L)] at x
  --> x : ‖log (a L) - log (a 0) - ∑ x ∈ Finset.range L, s‖ ≤ ∑ b ∈ Finset.range L, (e + 4 * σ ^ 2)
  have y : |f (L + 3) / a L - 1| ≤ 0.6 := by rw [div_sub_one (p L).ne', abs_div, abs_of_pos (p L), div_le_iff₀ (p L)]; /-> ⊢ |f (L + 3) - a L| ≤ 0.6 * a L -/ exact g L
  have z : f (L + 3) ≠ 0 := fun z => by norm_num [z] at y
  have := log_near (x' := 1) (D := 0.6) y (by norm_num) (by simpa using y) (by norm_num)
  --> this : |log (f (L + 3) / a L) - log 1| ≤ 0.6 / (1 - 0.6)
  norm_num [abs_le, log_div z (p L).ne'] at this x b hs ⊢
  --> this : log (a L) ≤ log (f (L + 3)) + 3 / 2 ∧ log (f (L + 3)) ≤ 3 / 2 + log (a L)
  --> x : -(↑L * (4 * σ ^ 2)) ≤ log (a L) - log (a 0) - ↑L * s + ↑L * e ∧ log (a L) ≤ ↑L * e + ↑L * (4 * σ ^ 2) + ↑L * s + log (a 0)
  --> b : 2 + |log (a 0)| ≤ (↑L + 3) * ε;  hs : -σ ≤ s ∧ s ≤ σ
  --> ⊢ ¬f (L + 3) = 0 ∧ (↑L + 3) * s ≤ log (f (L + 3)) + (↑L + 3) * (e + 4 * σ ^ 2 + ε) ∧ log (f (L + 3)) ≤ (↑L + 3) * (e + 4 * σ ^ 2 + ε) + (↑L + 3) * s
  refine ⟨z, ?_, ?_⟩ <;> linarith [abs_le.1 (le_refl |log (a 0)|), sq_nonneg σ]

variable {X : Type} [Fintype X] [DecidableEq X]

theorem eigen {T B : Matrix X X ℝ} {v w r l : X → ℝ} {η ρ μ σ : ℝ} (eB : B = T - vecMulVec v w) (er : r = T *ᵥ v - v) (el : l = w ᵥ* T - w)
    (hB : ‖B‖ ≤ η) (hv : nrm v ≤ 5 / 4) (hw : nrm w ≤ 1) (hn : |w ⬝ᵥ v - 1| ≤ σ) (hs : |w ⬝ᵥ r| ≤ σ) (hr : nrm r ≤ ρ) (hl : nrm l ≤ μ) (η1 : η ≤ 1 / 2) (small : ρ + μ + σ ≤ 1e-4) :
    Rate (fun L => trace (T ^ L)) (w ⬝ᵥ r) (μ * (ρ / (0.99 - η)) + 4 * σ ^ 2) := by
  have σ0 := (abs_nonneg _).trans hn; have ρ0 := (nrm_nonneg _).trans hr; have μ0 := (nrm_nonneg _).trans hl; have η0 := (norm_nonneg _).trans hB
  --> σ0 : 0 ≤ σ;  ρ0 : 0 ≤ ρ;  μ0 : 0 ≤ μ;  η0 : 0 ≤ η
  have k0 : 0 ≤ ρ / (0.99 - η) := div_nonneg ρ0 (by linarith)
  have ek := div_mul_cancel₀ ρ (by linarith : 0.99 - η ≠ 0)
  --> ek : ρ / (0.99 - η) * (0.99 - η) = ρ
  generalize ρ / (0.99 - η) = k at *
  --> k : ℝ;  k0 : 0 ≤ k;  ek : k * (0.99 - η) = ρ
  --> ⊢ Rate (fun L => (T ^ L).trace) (w ⬝ᵥ r) (μ * k + 4 * σ ^ 2)
  have σ1 : σ ≤ 1e-4 := by linarith
  have k1 : k ≤ 1e-3 := by nlinarith
  have e1 : μ * k ≤ 1e-6 := by nlinarith
  rw [abs_sub_comm] at hn
  --> hn : |1 - w ⬝ᵥ v| ≤ σ
  have sm {a c d : ℝ} {x : X → ℝ} (h : |a| ≤ c) (g : nrm x ≤ d) : nrm (a • x) ≤ c * d := (nrm_smul x).trans_le (mul_le_mul h g (nrm_nonneg _) ((abs_nonneg _).trans h))
  have wB : nrm (w ᵥ* B) ≤ 1 / 100 := by
    grw [show w ᵥ* B = l + (1 - w ⬝ᵥ v) • w by rw [eB, el, vecMul_sub, vecMul_vecMulVec]; module, nrm_add, sm hn hw]
    --> ⊢ nrm l + σ * 1 ≤ 1 / 100
    linarith
  obtain ⟨a, y, a0, y0, ea, ey⟩ : ∃ (a : ℕ → ℝ) (y : ℕ → X → ℝ), a 0 = 1 ∧ y 0 = 0 ∧ (∀ L, a (L + 1) = a L + w ⬝ᵥ y L) ∧ ∀ L, y (L + 1) = a L • r + B *ᵥ y L :=
    let x (L : ℕ) : ℝ × (X → ℝ) := L.rec (1, 0) fun _ x => (x.1 + w ⬝ᵥ x.2, x.1 • r + B *ᵥ x.2)
    ⟨(x · |>.1), (x · |>.2), rfl, rfl, fun _ => rfl, fun _ => rfl⟩
  have ex L : T ^ L *ᵥ v = a L • v + y L := by
    induction L with
    --> ⊢ T ^ 0 *ᵥ v = a 0 • v + y 0
    | zero => simp [a0, y0]
    --> ih : T ^ L *ᵥ v = a L • v + y L  ⊢ T ^ (L + 1) *ᵥ v = a (L + 1) • v + y (L + 1)
    | succ L ih => simp only [pow_succ', ← mulVec_mulVec, ih, ea, ey, er, eB, mulVec_add, sub_mulVec, mulVec_smul, vecMulVec_mulVec, op_smul_eq_smul]; /-> ⊢ a L • T *ᵥ v + T *ᵥ y L = (a L + w ⬝ᵥ y L) • v + (a L • (T *ᵥ v - v) + (T *ᵥ y L - (w ⬝ᵥ y L) • v)) -/ module
  have sT L : T ^ (L + 1) = vecMulVec (a L • v + y L) w + T ^ L * B := by rw [eB, mul_sub, mul_vecMulVec, ex, add_sub_cancel, pow_succ]
  let P L := 0 < a L ∧ nrm (y L) ≤ 0.995 * k * a L ∧ |w ⬝ᵥ y L| ≤ (1.1 * σ + μ * k) * a L ∧ ‖T ^ L * B‖ ≤ a L
  have step L (h : P L) : P (L + 1) ∧ |w ⬝ᵥ y (L + 1) - a (L + 1) * (w ⬝ᵥ r)| ≤ (0.998 * (μ * k) + 2.5 * σ ^ 2) * a (L + 1) ∧ |trace (T ^ (L + 2)) - a L| ≤ 0.6 * a L := by
    obtain ⟨p, hy, hd, n⟩ := h
    --> p : 0 < a L;  hy : nrm (y L) ≤ 0.995 * k * a L;  hd : |w ⬝ᵥ y L| ≤ (1.1 * σ + μ * k) * a L
    --> n : ‖T ^ L * B‖ ≤ a L
    have d := abs_le.1 (hd.trans (by grw [σ1, e1]))
    --> d : -((1.1 * 1e-4 + 1e-6) * a L) ≤ w ⬝ᵥ y L ∧ w ⬝ᵥ y L ≤ (1.1 * 1e-4 + 1e-6) * a L
    have up : a L ≤ 1.001 * a (L + 1) := by linarith [ea L]
    have p' : 0 < a (L + 1) := by linarith
    have nx : nrm (a L • v + y L) ≤ 2 * a L := by grw [nrm_add, sm (abs_of_pos p).le hv, hy, k1]; /-> ⊢ a L * (5 / 4) + 0.995 * 1e-3 * a L ≤ 2 * a L -/ linarith
    have s1 := mul_le_mul_of_nonneg_left σ1 (mul_nonneg σ0 p'.le); have e0 := mul_nonneg (mul_nonneg μ0 k0) p'.le
    --> s1 : σ * a (L + 1) * σ ≤ σ * a (L + 1) * 1e-4;  e0 : 0 ≤ μ * k * a (L + 1)
    have main : |w ⬝ᵥ y (L + 1) - a (L + 1) * (w ⬝ᵥ r)| ≤ (0.998 * (μ * k) + 2.5 * σ ^ 2) * a (L + 1) := by
      rw [show w ⬝ᵥ y (L + 1) - _ = l ⬝ᵥ y L + (1 - w ⬝ᵥ v - w ⬝ᵥ r) * (w ⬝ᵥ y L) by simp [ea, ey, eB, el, dotProduct_mulVec, vecMul_sub, vecMul_vecMulVec]; /-> ⊢ a L * w ⬝ᵥ r + (w ᵥ* T ⬝ᵥ y L - w ⬝ᵥ v * w ⬝ᵥ y L) - (a L + w ⬝ᵥ y L) * w ⬝ᵥ r = w ᵥ* T ⬝ᵥ y L - w ⬝ᵥ y L + (1 - w ⬝ᵥ v - w ⬝ᵥ r) * w ⬝ᵥ y L -/ ring]
      --> ⊢ |l ⬝ᵥ y L + (1 - w ⬝ᵥ v - w ⬝ᵥ r) * w ⬝ᵥ y L| ≤ (0.998 * (μ * k) + 2.5 * σ ^ 2) * a (L + 1)
      grw [abs_add_le, dot_le_of_le hl hy, abs_mul, abs_sub, hn, hs, hd, up]
      --> ⊢ μ * (0.995 * k * (1.001 * a (L + 1))) + (σ + σ) * ((1.1 * σ + μ * k) * (1.001 * a (L + 1))) ≤ …
      linarith [mul_le_mul_of_nonneg_left σ1 e0, mul_nonneg (sq_nonneg σ) p'.le]
    have hd' : |w ⬝ᵥ y (L + 1)| ≤ (1.1 * σ + μ * k) * a (L + 1) := by
      grw [← sub_add_cancel (w ⬝ᵥ _) (a (L + 1) * (w ⬝ᵥ r)), abs_add_le, abs_mul, hs, abs_of_pos p']
      --> ⊢ |w ⬝ᵥ y (L + 1) - a (L + 1) * w ⬝ᵥ r| + a (L + 1) * σ ≤ (1.1 * σ + μ * k) * a (L + 1)
      linarith [mul_nonneg σ0 p'.le]
    refine ⟨⟨p', ?_, hd', ?_⟩, main, ?_⟩
    --> ⊢ nrm (y (L + 1)) ≤ 0.995 * k * a (L + 1)
    · have op (y : X → ℝ) : nrm (B *ᵥ y) ≤ η * nrm y := vecMul_transpose B y ▸
        (Sch.op_iff.1 ((Sch.hs_iff.2 (by rwa [frob, nrm_le, Fintype.sum_prod_type] at hB)).mono (Nat.zero_le _) le_rfl)).transpose.2 y
      grw [ey, nrm_add, sm (abs_of_pos p).le hr, op, hy, ← ek]
      --> ⊢ a L * (k * (0.99 - η)) + η * (0.995 * k * a L) ≤ 0.995 * k * a (L + 1)
      linarith [mul_le_mul_of_nonneg_left up k0, mul_nonneg k0 p.le, mul_nonneg η0 (mul_nonneg k0 p.le)]
    --> ⊢ ‖T ^ (L + 1) * B‖ ≤ a (L + 1)
    · have (x y : X → ℝ) : ‖vecMulVec x y‖ = nrm (nrm x • y) := by
        rw [frob, nrm_smul, abs_of_nonneg (nrm_nonneg _), nrm, nrm, nrm, ← sqrt_mul (by positivity), Finset.sum_mul_sum, Fintype.sum_prod_type]
        --> ⊢ √(∑ x_1, ∑ y_1, vecMulVec x y (x_1, y_1).1 (x_1, y_1).2 ^ 2) = √(∑ i, ∑ j, x i ^ 2 * y j ^ 2)
        simp only [vecMulVec_apply, mul_pow]
      grw [sT, add_mul, vecMulVec_mul, norm_add_le, norm_mul_le_of_le n (hB.trans η1), this, sm ((abs_of_nonneg (nrm_nonneg _)).trans_le nx) wB]
      --> ⊢ 2 * a L * (1 / 100) + a L * (1 / 2) ≤ a (L + 1)
      linarith
    --> ⊢ |(T ^ (L + 2)).trace - a L| ≤ 0.6 * a L
    · rw [sT, sT, add_mul, vecMulVec_mul, trace_add, trace_add, trace_vecMulVec, trace_vecMulVec, dotProduct_comm, dotProduct_add, dotProduct_smul, smul_eq_mul, abs_le]
      --> ⊢ -(0.6 * a L) ≤ a (L + 1) * w ⬝ᵥ v + w ⬝ᵥ y (L + 1) + ((a L • v + y L) ⬝ᵥ w ᵥ* B + (T ^ L * B * B).trace) - a L ∧ a (L + 1) * w ⬝ᵥ v + w ⬝ᵥ y (L + 1) + ((a L • v + y L) ⬝ᵥ w ᵥ* B + (T ^ L * B * B).trace) - a L ≤ 0.6 * a L
      constructor <;> linarith [abs_le.1 (dot_le_of_le nx wB), abs_le.1 ((abs_trace_le _ _).trans (mul_le_mul n (hB.trans η1) (norm_nonneg _) p.le)),
        abs_le.1 (norm_mul_le_of_le (α := ℝ) (abs_of_pos p').le (hn.trans σ1)), abs_le.1 (hd'.trans (by grw [σ1, e1])), ea L]
  have all L : P L := L.rec (by simp [P, a0, y0]; exact ⟨by positivity, by positivity, by linarith⟩) fun L h => (step L h).1
  exact rate_of_steps hs σ1 (mul_nonneg μ0 k0) e1 (fun L => (all (L + 1)).1) (fun L => by simpa [ea (L + 1)] using (step L (all L)).2.1) fun L => (step _ (all _)).2.2

end Kag

end

section -- K.Value



/-! The free energy, from a tower of sheets, the polymer tables, and two rings. -/
namespace Kag
open Real Filter

theorem limsup_near {f : ℕ → ℝ} {c ε : ℝ} (h : ∀ δ > 0, ∀ᶠ n in atTop, |f n - c| ≤ ε + δ) : |limsup f atTop - c| ≤ ε := …  -- left out, as it's much like another proof

theorem value_near {U : Type} [Fintype U] [DecidableEq U] [Leg U] {S : ℕ → Sheet U} {n M : ℕ} {g : Gates U} {T : Tables} {μ c₀ c₁ ε₀ ε₁ : ℝ} {f₀ f₁ D : ℕ → ℝ}
    (t : Tower S n) (ok : g.OK T) (d : T.Defect M D) (r₀ : Rate f₀ c₀ ε₀) (r₁ : Rate f₁ c₁ ε₁)
    (h : ∀ L [Fact (1 < L)], g.Grows L ∧ g.strip L 0 g.Θ g.A = f₀ L ∧ g.strip L 0 g.Θ g.Θ = f₁ L ∧
      Z (fun _ : Brick L => g.G) = μ ^ L ^ 2 * Z fun _ : Brick L => brick (S (n + 2)).V fun a b => ((S (n + 2)).K a b).re) :
    |value - (2 ^ n * (2 * log (cosh (9 / 16 / 2 ^ n)) + log (cosh (63 / 80 / 2 ^ n))) + log 8 - log μ + c₁ - c₀)| ≤ 4 / 2 ^ n + T.total M D + ε₀ + ε₁ := by
  refine limsup_near fun δ δ0 => ?_
  --> δ : ℝ;  δ0 : δ > 0
  --> ⊢ ∀ᶠ (n_1 : ℕ) in atTop, |log (Problem.partition (n_1 + 1)) / (↑n_1 + 1) ^ 2 - …| ≤ 4 / 2 ^ n + T.total M D + ε₀ + ε₁ + δ
  have p : 0 < δ / 3 := by positivity
  filter_upwards [(tendsto_add_atTop_nat 1).eventually ((eventually_ge_atTop (10 ^ 8)).and <| (r₀ _ p).and <| (r₁ _ p).and <|
    ((tendsto_pow_atTop_atTop_of_one_lt (by norm_num : (1 : ℝ) < 1.001)).eventually_ge_atTop (Fintype.card (U × U))).and (large_mul (100 + |52 * c₀ - 51 * c₁| - 51 * (T.total M D + ε₁ + δ / 3) - 52 * (ε₀ + δ / 3)) p))] with k
  --> k : ℕ
  --> ⊢ 10 ^ 8 ≤ k + 1 ∧ (f₀ (k + 1) ≠ 0 ∧ |log (f₀ (k + 1)) - ↑(k + 1) * c₀| ≤ ↑(k + 1) * (ε₀ + δ / 3)) ∧ (f₁ (k + 1) ≠ 0 ∧ |log (f₁ (k + 1)) - ↑(k + 1) * c₁| ≤ ↑(k + 1) * (ε₁ + δ / 3)) ∧ ↑(Fintype.card (U × U)) ≤ 1.001 ^ (k + 1) ∧ 100 + |52 * c₀ - 51 * c₁| - 51 * (T.total M D + ε₁ + δ / 3) - 52 * (ε₀ + δ / 3) ≤ ↑(k + 1) * (δ / 3) → |log (Problem.partition (k + 1)) / (↑k + 1) ^ 2 - …| ≤ …
  rw [← Nat.cast_succ, Nat.succ_eq_add_one]
  --> ⊢ … → |log (Problem.partition (k + 1)) / ↑(k + 1) ^ 2 - …| ≤ …
  generalize_proofs pf
  --> pf : Nat.AtLeastTwo 3;  pf✝¹⁰ : Nat.AtLeastTwo 100;  pf✝⁹ : Nat.AtLeastTwo 52
  --> pf✝⁸ : Nat.AtLeastTwo 51;  pf✝⁷ : NeZero (k + 1);  pf✝⁶ : Nat.AtLeastTwo 2;  pf✝⁵ : Nat.AtLeastTwo 9
  --> pf✝⁴ : Nat.AtLeastTwo 16;  pf✝³ : Nat.AtLeastTwo 63;  pf✝² : Nat.AtLeastTwo 80
  --> pf✝¹ : Nat.AtLeastTwo 8;  pf✝ : Nat.AtLeastTwo 4
  generalize k + 1 = L at *
  --> L : ℕ;  pf✝ : NeZero L
  --> ⊢ 10 ^ 8 ≤ L ∧ (f₀ L ≠ 0 ∧ |log (f₀ L) - ↑L * c₀| ≤ ↑L * (ε₀ + δ / 3)) ∧ (f₁ L ≠ 0 ∧ |log (f₁ L) - ↑L * c₁| ≤ ↑L * (ε₁ + δ / 3)) ∧ ↑(Fintype.card (U × U)) ≤ 1.001 ^ L ∧ … ≤ ↑L * (δ / 3) → |log (Problem.partition L) / ↑L ^ 2 - …| ≤ …
  rintro ⟨l, ⟨-, a⟩, ⟨-, b⟩, hq, big⟩
  --> l : 10 ^ 8 ≤ L;  a : |log (f₀ L) - ↑L * c₀| ≤ ↑L * (ε₀ + δ / 3)
  --> b : |log (f₁ L) - ↑L * c₁| ≤ ↑L * (ε₁ + δ / 3);  hq : ↑(Fintype.card (U × U)) ≤ 1.001 ^ L
  --> big : 100 + |52 * c₀ - 51 * c₁| - 51 * (T.total M D + ε₁ + δ / 3) - 52 * (ε₀ + δ / 3) ≤ ↑L * (δ / 3)
  have : Fact (1 < L) := ⟨by omega⟩
  obtain ⟨gr, e₀, e₁, z⟩ := h L
  --> gr : g.Grows L;  e₀ : g.strip L 0 g.Θ g.A = f₀ L;  e₁ : g.strip L 0 g.Θ g.Θ = f₁ L
  --> z : (Z fun x => g.G) = μ ^ L ^ 2 * Z fun x => brick (S (n + 2)).V fun a b => ((S (n + 2)).K a b).re
  obtain ⟨ne, x⟩ := ok.torus l d gr hq
  --> ne : (Z fun x => g.G) ≠ 0
  --> x : |log (Z fun x => g.G) - log (g.strip L 0 g.Θ g.A) - (↑L - 51) * (log (g.strip L 0 g.Θ g.Θ) - log (g.strip L 0 g.Θ g.A))| ≤ (↑L - 51) * (↑L * T.total M D) + 100 * ↑L
  rw [z] at ne
  --> ne : (μ ^ L ^ 2 * Z fun x => brick (S (n + 2)).V fun a b => ((S (n + 2)).K a b).re) ≠ 0
  rw [z, e₀, e₁, log_mul (left_ne_zero_of_mul ne) (right_ne_zero_of_mul ne), log_pow, Nat.cast_pow] at x
  --> x : |↑L ^ 2 * log μ + log (Z fun x => brick (S (n + 2)).V fun a b => ((S (n + 2)).K a b).re) - log (f₀ L) - (↑L - 51) * (log (f₁ L) - log (f₀ L))| ≤ …
  have y := t.partition rfl (right_ne_zero_of_mul ne)
  --> y : |↑L ^ 2 * (2 ^ n * (2 * log (cosh (9 / 16 / 2 ^ n)) + log (cosh (63 / 80 / 2 ^ n))) + log 8) + log (Z fun x => brick (S (n + 2)).V fun a b => ((S (n + 2)).K a b).re) - log (Problem.partition L)| ≤ ↑L ^ 2 * (4 / 2 ^ n)
  have l : (52 : ℝ) ≤ L := mod_cast (by omega : 52 ≤ L)
  rw [div_sub' (by positivity), abs_div, abs_sq, div_le_iff₀ (by positivity)]
  --> ⊢ |log (Problem.partition L) - ↑L ^ 2 * …| ≤ (4 / 2 ^ n + T.total M D + ε₀ + ε₁ + δ) * ↑L ^ 2
  have m := abs_le.1 (le_refl |52 * c₀ - 51 * c₁|)
  --> m : -|52 * c₀ - 51 * c₁| ≤ 52 * c₀ - 51 * c₁ ∧ 52 * c₀ - 51 * c₁ ≤ |52 * c₀ - 51 * c₁|
  have a := abs_le.1 (norm_mul_le_of_le (α := ℝ) (abs_of_nonneg (sub_nonneg.2 l)).le a)
  --> a : -((↑L - 52) * (↑L * (ε₀ + δ / 3))) ≤ (↑L - 52) * (log (f₀ L) - ↑L * c₀) ∧ (↑L - 52) * (log (f₀ L) - ↑L * c₀) ≤ (↑L - 52) * (↑L * (ε₀ + δ / 3))
  have b := abs_le.1 (norm_mul_le_of_le (α := ℝ) (abs_of_nonneg (by linarith : (0 : ℝ) ≤ L - 51)).le b)
  --> b : -((↑L - 51) * (↑L * (ε₁ + δ / 3))) ≤ (↑L - 51) * (log (f₁ L) - ↑L * c₁) ∧ (↑L - 51) * (log (f₁ L) - ↑L * c₁) ≤ (↑L - 51) * (↑L * (ε₁ + δ / 3))
  have m₁ := mul_le_mul_of_nonneg_left (add_le_add big m.1) L.cast_nonneg
  --> m₁ : ↑L * (100 + |52 * c₀ - 51 * c₁| - 51 * (T.total M D + ε₁ + δ / 3) - 52 * (ε₀ + δ / 3) + -|52 * c₀ - 51 * c₁|) ≤ ↑L * (↑L * (δ / 3) + (52 * c₀ - 51 * c₁))
  have m₂ := mul_le_mul_of_nonneg_left (add_le_add big m.2) L.cast_nonneg
  --> m₂ : ↑L * (100 + |52 * c₀ - 51 * c₁| - 51 * (T.total M D + ε₁ + δ / 3) - 52 * (ε₀ + δ / 3) + (52 * c₀ - 51 * c₁)) ≤ ↑L * (↑L * (δ / 3) + |52 * c₀ - 51 * c₁|)
  rw [abs_le] at x y ⊢
  --> x : -((↑L - 51) * (↑L * T.total M D) + 100 * ↑L) ≤ … ∧ ↑L ^ 2 * log μ + log (Z fun x => brick (S (n + 2)).V fun a b => ((S (n + 2)).K a b).re) - log (f₀ L) - (↑L - 51) * (log (f₁ L) - log (f₀ L)) ≤ …
  --> y : -(↑L ^ 2 * (4 / 2 ^ n)) ≤ … ∧ ↑L ^ 2 * (2 ^ n * (2 * log (cosh (9 / 16 / 2 ^ n)) + log (cosh (63 / 80 / 2 ^ n))) + log 8) + log (Z fun x => brick (S (n + 2)).V fun a b => ((S (n + 2)).K a b).re) - log (Problem.partition L) ≤ ↑L ^ 2 * (4 / 2 ^ n)
  --> ⊢ -(… * ↑L ^ 2) ≤ log (Problem.partition L) - ↑L ^ 2 * (2 ^ n * (2 * log (cosh (9 / 16 / 2 ^ n)) + log (cosh (63 / 80 / 2 ^ n))) + log 8 - log μ + c₁ - c₀) ∧ log (Problem.partition L) - ↑L ^ 2 * (2 ^ n * (2 * log (cosh (9 / 16 / 2 ^ n)) + log (cosh (63 / 80 / 2 ^ n))) + log 8 - log μ + c₁ - c₀) ≤ (4 / 2 ^ n + T.total M D + ε₀ + ε₁ + δ) * ↑L ^ 2
  constructor <;> linarith

-- Left out here: 21 repetitive declarations (ev, nibbles, ev_map, …, op).
end Kag
namespace Kag
open Finset Function Numerics Matrix
noncomputable section
variable [Checked] {a b c d f i k m n p q t R : ℕ}
theorem _root_.Numerics.Claimed.face (i : Fin 2) (h : Claimed f t 4 (i + 1) 0 4) (π : Pat) :
    FaceLe (fun s => if i = 0 then mps (only π (gate t)) s else (mps (only π (gate t)) s)ᵀ) (given f (enc π)) := by
  have e := (by unfold bitSet; decide : ∀ i : Fin 2, range 4 ∩ bitSet (i + 1) = {i.1} ∧ range 4 \ bitSet (i + 1) = {2, 3, 1 - i.1} ∧ bitSet (i + 1) = {i.1}) i
  --> e : range 4 ∩ bitSet (↑i + 1) = {↑i} ∧ range 4 \ bitSet (↑i + 1) = {2, 3, 1 - ↑i} ∧ bitSet (↑i + 1) = {↑i}
  let g (x : (St × St) × St) (v : ℕ) := if v = 2 then x.1.1 else if v = 3 then x.1.2 else x.2
  refine Sch.op_iff.1 (((h.piece π).get (f := fun x _ => x) (g := g) (fun σ => ⟨σ i, by simp [e.1]⟩) fun σ => ⟨((σ 2, σ 3), σ (1 - i)), ?_⟩).congr fun a b => ?_)
  --> σ : ℕ → St
  --> ⊢ ∀ (j : (St × St) × St), (∀ v ∈ range 4 \ bitSet (↑i + 1), g j v = σ v) ↔ j = ((σ 2, σ 3), σ (1 - ↑i))
  · rw [e.2.1]; /-> ⊢ ∀ (j : (St × St) × St), (∀ v ∈ {2, 3, 1 - ↑i}, g j v = σ v) ↔ j = ((σ 2, σ 3), σ (1 - ↑i)) -/ fin_cases i <;> simp [g, and_assoc]
  --> a : St;  b : (St × St) × St
  --> ⊢ of (fun a b => … b.1 a b.2) a b = mat (bitSet (↑i + 1)) (fun σ => only π (gate t) fun x => σ ↑x) (fun x x_1 => x) g a b
  · rw [e.2.2]; /-> ⊢ … = mat {↑i} … (fun x x_1 => x) g a b -/ fin_cases i <;> refine congrArg (only π _) ?_ <;> simp [funext_iff, Fin.forall_fin_succ, ov, g]

-- Left out here: 18 repetitive declarations («_aux_Proof___macroRules_Kag_tacticUnfold_terms[_,,]_1», onQ_qt, onQ_cases, …, enc_flip).
end
end Kag
namespace Kag
open Finset Numerics Matrix
open scoped Matrix.Norms.Frobenius
noncomputable section
variable [Checked] {d k m o r P : ℕ} {π π' : Pat}
theorem enc_keep (q : ℕ → Prop) [DecidablePred q] : ∑ p ∈ range 4, (if q p then dg (enc π) p else 0) * p3 p = enc (keep (q ·) π) := by
  rw [sum_range, enc_sum (keep _ _)]
  --> ⊢ ∑ i, (if q ↑i then dg (enc π) ↑i else 0) * p3 ↑i = ∑ p, ↑(keep (fun x => q ↑x) π p) * 3 ^ ↑p
  exact sum_congr rfl fun p _ => by by_cases h : q p <;> simp [keep, dg_enc, h, p3]

theorem rate_nonneg : 0 ≤ rate := Real.exp_nonneg _
def tables : Tables :=
  ⟨dmax, mmax, .mk rate rate_nonneg, fun k π => .of (tabb k (enc π)) (if k = 4 then bdefect (Numerics.upend (enc π)) else 0), fun d m j => .of (.exp (lpar d m j 0)) (.exp (lpar d m j 1))⟩
@[simp] theorem coe_rate (h) : (NNReal.mk rate h : ℝ) = rate := rfl

abbrev Parts (f : ℕ → ℝ) (a : Dual) : Prop := f 0 = a.val ∧ f 1 = a.der
theorem Parts.le {f g a b} (x : Parts f a) (y : Parts g b) (h : ∀ i < 2, f i ≤ g i) : a ≤ b := by simp [Dual.le_iff, ← x.1, ← x.2, ← y.1, ← y.2, h]
theorem dpar_eq : Parts (dpar d m k) ((tables.line 1 d m).par k) := by simp [Parts, dpar, Tables.line, tables]
theorem dcell_eq : Parts (dcell d m (enc π)) ((tables.line 1 d m).cell π) := by
  have : kind d m = 4 → m - mmax = 0 := by have := facts.result.range.1; unfold kind; /-> this : 5 ≤ dmax ∧ 5 ≤ mmax  ⊢ (if d = 0 ∨ m = 0 then 0 else if d < 3 then d else min m 4 + 2) = 4 → m - mmax = 0 -/ grind
  by_cases h : kind d m = 4 <;> simp [Parts, dcell, Line.cell, dpar_eq.1, dpar_eq.2, dtab, Tables.line, tables, show Numerics.kind = kind from rfl, h, this, show |(1.001 : ℝ)| = 1.001 by norm_num]
theorem dtoll_eq (s : ℕ) :
    Parts (dtoll s d m (enc π)) (toll (if s = 0 then (tables.line 1 d m).price else fun p => (tables.line 1 (d + p / 2 * 2 - 1) (m + 1 - p / 2 * 2)).price p.rev) π) := by
  generalize e : (if s = 0 then _ else _ : Prices) = y
  --> y : Prices
  --> e : (if s = 0 then (tables.line 1 d m).price else fun p => (tables.line 1 (d + ↑p / 2 * 2 - 1) (m + 1 - ↑p / 2 * 2)).price p.rev) = y
  --> ⊢ Parts (dtoll s d m (enc π)) (toll y π)
  have h (p : Fin 4) : Parts (dprice s d m p (dg (enc π) p)) (if π p = 0 then 1 else y p (π p)) := by
    subst e
    --> ⊢ Parts (dprice s d m (↑p) (dg (enc π) ↑p)) (if π p = 0 then 1 else (if s = 0 then (tables.line 1 d m).price else fun p => (tables.line 1 (d + ↑p / 2 * 2 - 1) (m + 1 - ↑p / 2 * 2)).price p.rev) p (π p))
    by_cases a : π p = 0 <;> by_cases b : s = 0 <;> simp [Parts, dprice, dg_enc, ind, Line.price, a, b, dpar_eq.1, dpar_eq.2]
  simp only [Fin.forall_fin_succ] at h
  simp [Parts, toll, Fin.prod_univ_four, dtoll, dpair, -mul_ite, -ite_mul] at h ⊢
  simp only [h]
  constructor <;> ring
theorem dout_eq : Parts (dout d m (enc π)) ((tables.line 1 d m).out π) := by simp only [Parts, dout, enc_keep]; simp [Line.out, (dtoll_eq 0).1, (dtoll_eq 0).2, dpar_eq.1, dpar_eq.2]

theorem _root_.Numerics.Steps.get (h : Steps d m) : (tables.line 1 d m).Steps fun p => tables.line 1 (d + p / 2 * 2 - 1) (m + 1 - p / 2 * 2) := by
  refine ⟨fun π z => Parts.le ?_ (dtoll_eq 1) (h.step _ (enc_lt π) · · (mt enc_zero.1 z)), fun π => Parts.le (by simp [Parts, (dtoll_eq 0).1, (dtoll_eq 0).2]) dout_eq (h.band _ (enc_lt π))⟩
  --> π : Pat;  z : π ≠ 0
  --> ⊢ Parts (fun x1 => ∑ x ∈ range 81, if ∑ p ∈ range 4, (if dg (enc π) p ≠ 0 then dg x p else 0) * p3 p = enc π then dmove d m x (∑ p ∈ range 4, (if dg (enc π) p = 0 then dg x p else 0) * p3 p) x1 else 0) (∑ π_1 with keep (fun x => π x ≠ 0) π_1 = π, (tables.line 1 d m).cell π_1 * (tables.line 1 d m).out (keep (fun x => π x = 0) π_1))
  have s (f : ℕ → ℝ) : ∑ x ∈ range 81, f x = ∑ π, f (enc π) := (sum_range f).trans ((@finFunctionFinEquiv 3 4).sum_comp _).symm
  simp only [Parts, s, enc_keep, enc_inj, ← sum_filter]
  --> ⊢ ∑ a with keep (fun x => dg (enc π) ↑x ≠ 0) a = π, dmove d m (enc a) (enc (keep (fun x => dg (enc π) ↑x = 0) a)) 0 = ….val ∧ ∑ a with keep (fun x => dg (enc π) ↑x ≠ 0) a = π, dmove d m (enc a) (enc (keep (fun x => dg (enc π) ↑x = 0) a)) 1 = (∑ π_1 with keep (fun x => π x ≠ 0) π_1 = π, (tables.line 1 d m).cell π_1 * (tables.line 1 d m).out (keep (fun x => π x = 0) π_1)).der
  simp [Dual.sum_parts, dmove, dg_enc, dcell_eq.1, dcell_eq.2, dout_eq.1, dout_eq.2]

abbrev patch (P : ℕ) : Patch := ⟨⟨pn P, root P, link P, ppos P, front P, from_ P, width P⟩, pt P, px P⟩

theorem patch_ok (l : P < npatch) : (patch P).OK := by
  have ⟨⟨a, b, e⟩, h⟩ := facts.patches P l
  --> a : root P < pn P;  b : width P (pn P) = 0;  e : pt P (root P) = 20;  h : ∀ k < pn P, CellOK P k
  refine ⟨⟨a, b, (h · · |>.pos), (h · · |>.src), (h · · |>.old), fun k l => by simpa [ind] using (h k l).all⟩, e, (h · · |>.box), (h · · |>.inj), fun k l j m p n => ?_⟩
  --> k : ℕ;  l : k < (patch P).N;  j : ℕ;  m : j < (patch P).N;  p : ℕ;  n : p < 4
  --> ⊢ (patch P).pt j + 1 = (patch P).pt k + p / 2 * 2 ∧ (patch P).px j + 1 = (patch P).px k + (p + 1) / 2 ↔ j = (patch P).link k p
  simpa only [mul_ne_zero_iff, ind_ne] using (congrArg (· ≠ 0) ((h k l).link j m p n)).to_iff

theorem sweep_solves (ok : (patch P).OK) {g : ℕ → ℕ → ℕ → ℝ} {γ : ℕ → Pat → Dual} (eg : ∀ k π, Parts (g k (enc π)) (γ k π)) :
    (patch P).Solves γ fun k s => .of (sweep.W P g (pn P - k) s 0) (sweep.W P g (pn P - k) s 1) := fun k hk s hs => by
  --> ⊢ (fun k s => Dual.of (sweep.W P g (pn P - k) s 0) (sweep.W P g (pn P - k) s 1)) k s = if s = 0 ∧ (patch P).root < k then 1 else ∑ π with ∀ (p : Fin 4), (patch P).link k ↑p < k → ↑(π p) = s / 3 ^ (patch P).pos k ↑p % 3, (patch P).term γ (fun k s => Dual.of (sweep.W P g (pn P - k) s 0) (sweep.W P g (pn P - k) s 1)) k s π
  have pos n s i : |sweep.W P g n s i| = sweep.W P g n s i := by rw [sweep.W]; exact abs_abs _
  have of {x y a} (h : x = Dual.val a ∧ y = a.der) : .of |x| |y| = a := by ext <;> simp [h]
  dsimp only at hk hs ⊢
  --> hk : k ≤ pn P;  hs : s < 3 ^ width P k
  --> ⊢ … = if s = 0 ∧ root P < k then 1 else ∑ π with ∀ (p : Fin 4), link P k ↑p < k → ↑(π p) = s / 3 ^ ppos P k ↑p % 3, { N := pn P, root := root P, link := link P, pos := ppos P, fr := front P, src := from_ P, width := width P }.term γ … k s π
  rw [sweep.W, sweep.W]
  apply of
  simp only [Nat.sub_sub_self hk, show ¬p3 (width P k) ≤ s from hs.not_ge, if_false]
  by_cases h : s = 0 ∧ root P < k
  --> h : s = 0 ∧ root P < k  ⊢ (long)
  · simp [h, ind]
  --> h : ¬(s = 0 ∧ root P < k)  ⊢ (long)
  simp only [if_neg h, Dual.sum_parts]
  obtain ⟨x, e⟩ : ∃ x : ℕ → ℕ, ∀ p, (if link P k p < k then dg s (ppos P k p) else 0) = x p := ⟨_, fun _ => rfl⟩
  have b p : x p + free P k p ≤ 3 ∧ ∀ c : Fin 3, (link P k p < k → c = s / 3 ^ ppos P k p % 3) ↔ x p ≤ c ∧ c < x p + free P k p := by
    rw [← e, free, dg, p3]; /-> ⊢ ((if link P k p < k then s / 3 ^ ppos P k p % 3 else 0) + if link P k p < k then 1 else 3) ≤ 3 ∧ ∀ (c : Fin 3), … ↔ (if link P k p < k then s / 3 ^ ppos P k p % 3 else 0) ≤ ↑c ∧ ↑c < (if link P k p < k then s / 3 ^ ppos P k p % 3 else 0) + if link P k p < k then 1 else 3 -/ split_ifs <;> exact ⟨by omega, by omega⟩
  simp only [e, b, ← sum_product']
  have := (b 0).1; have := (b 1).1; have := (b 2).1; have := (b 3).1
  --> this✝² : x 0 + free P k 0 ≤ 3;  this✝¹ : x 1 + free P k 1 ≤ 3;  this✝ : x 2 + free P k 2 ≤ 3
  --> this : x 3 + free P k 3 ≤ 3  ⊢ (long)
  clear b e
  have n π : (patch P).next k s π = _ + fresh P k (enc π) := .trans (sum_lt fun i _ => by
    --> π : Pat;  i : ℕ;  x✝ : i < (patch P).width (k + 1)
    --> ⊢ (if (patch P).src k i < 4 then ↑(π (Fin.ofNat 4 ((patch P).src k i))) else s / 3 ^ ((patch P).src k i - 4) % 3) * 3 ^ i = (if from_ P k i < 4 then 0 else dg s (from_ P k i - 4)) * p3 i + (if from_ P k i < 4 then dg (enc π) (from_ P k i) else 0) * p3 i
    split_ifs with l
    --> l : (patch P).src k i < 4
    --> ⊢ ↑(π (Fin.ofNat 4 ((patch P).src k i))) * 3 ^ i = 0 * p3 i + dg (enc π) (from_ P k i) * p3 i
    exacts [by simp [dg_enc π ⟨_, l⟩, p3, Fin.natCast_eq_mk l], by simp [dg, p3]]) (sum_add_distrib (f := fun i => (if from_ P k i < 4 then 0 else dg s (from_ P k i - 4)) * p3 i))
  --> n : ∀ (π : Pat), (patch P).next k s π = ∑ x ∈ range ((patch P).width (k + 1)), (if from_ P k x < 4 then 0 else dg s (from_ P k x - 4)) * p3 x + fresh P k (enc π)
  --> ⊢ (long)
  constructor
  all_goals
    refine .symm (sum_nbij' (fun π => (π 0 - x 0, π 1 - x 1, π 2 - x 2, π 3 - x 3)) (fun c p => .ofNat 3 (x p + ![c.1, c.2.1, c.2.2.1, c.2.2.2] p)) ?_ ?_ ?_ ?_ fun π m => ?_)
    iterate 4 intro; simp [Fin.forall_fin_succ, funext_iff, Prod.ext_iff, ← Fin.val_inj]; omega
    simp [Fin.forall_fin_succ] at m
    rw [show ∑ p ∈ range 4, x p * p3 p + _ = enc π by simp [sum_range_succ, p3, enc_eq]; omega, if_neg (Nat.sub_ne_zero_of_lt (ok.plan.lt hk hs h)), ← n]
    simp only [Plan.term, ne_eq, enc_zero, Nat.sub_sub, ↓reduceIte, one_ne_zero]
    split_ifs <;> simp [pos, (eg ..).1, (eg ..).2]

theorem _root_.Numerics.Swept.get {D M a b} {S : Dual} (h : Swept P r D M d m a b) (e : a = S.val ∧ b = S.der) : tables.Swept r D M d m S := by
  have ok := patch_ok h.lt
  --> ok : (patch P).OK
  have pos g n s i : |sweep.W P g n s i| = sweep.W P g n s i := by rw [sweep.W]; exact abs_abs _
  have l := (ite_ne_right_iff.1 (h.le.trans_ne one_ne_zero)).1
  --> l : sweep.W P (fun k x i => if k = root P then droot r d m x i else dloc P k (d + pt P k - 20) (m + 20 - pt P k) x i) (pn P) 0 0 ≤ a ∧ sweep.W P (fun k x i => if k = root P then droot r d m x i else dloc P k (d + pt P k - 20) (m + 20 - pt P k) x i) (pn P) 0 1 ≤ b
  refine ⟨_, _, ok, fun p l => by have := h.ports p l; dsimp only; omega, h.fits, .symm ⟨sweep_solves ok fun k π => ?_, (pos ..).trans_le (l.1.trans_eq e.1), (pos ..).trans_le (l.2.trans_eq e.2)⟩⟩
  --> k : ℕ;  π : Pat
  --> ⊢ Parts (fun i => if k = root P then droot r d m (enc π) i else dloc P k (d + pt P k - 20) (m + 20 - pt P k) (enc π) i) (if k = (patch P).root then tables.root r (tables.line 1 d m) π else have l := tables.line 1 (d + (patch P).pt k - 20) (m + 20 - (patch P).pt k); loc l.cell l.price (fun x => (patch P).link k ↑x < (patch P).N) π)
  simp only [Parts, droot, dloc, enc_keep, enc_zero, Tables.root, loc, nz, ↓reduceIte, one_ne_zero]
  split_ifs <;> simp [ind, dpar_eq.1, dpar_eq.2, dcell_eq.1, dcell_eq.2, (dtoll_eq 0).1, (dtoll_eq 0).2] <;> simp [dtab, tables, Tables.line, show Numerics.kind = kind from rfl]

theorem tables_ok : tables.OK := by
  have h := facts.result
  --> h : Result 10
  have s {r D M} (h : Sweeps r D M) : Tables.All D M fun d m => tables.Swept r D M d m ((tables.line 1 d m).par (5 + r)) := ⟨h.all.1, (h.all.2 · · · · · |>.get dpar_eq)⟩
  refine ⟨h.range.1, h.range.2, by simp [tables, tabb, Dual.ext_iff], by simp +contextual [tables], fun d a m b => ?_, ⟨h.step.1, (h.step.2 · · · · · |>.get)⟩,
    Nat.forall_lt_succ_right.2 ⟨fun r l => ⟨_, _, (h.sweeps.1 r l).big, s (h.sweeps.1 r l)⟩, _, _, h.sweeps.2.big, s h.sweeps.2⟩⟩
  --> d : ℕ;  a : d ≤ tables.D;  m : ℕ;  b : m ≤ tables.M
  --> ⊢ (tables.par d m 14).val ≤ 1 / 2 ∧ 1 + tables.par d m 14 * tables.par d m 0 ≤ tables.par d m 0
  have ⟨x, y⟩ := h.cost d (Nat.lt_succ_of_le a) m (Nat.lt_succ_of_le b)
  --> x : dpar d m 14 0 ≤ 1 / 2
  --> y : ∀ i < 2, (↑(ind i 0) + if i = 0 then dpar d m 14 0 * dpar d m 0 0 else dpar d m 14 0 * dpar d m 0 1 + dpar d m 14 1 * dpar d m 0 0) ≤ dpar d m 0 i
  simpa [Dual.le_iff, ind, dpar_eq.1, dpar_eq.2, Tables.line, a, b] using And.intro x (And.intro (y 0) (y 1))

theorem mps_apart {N N' : Gate St} (a : ∀ s, N s ≠ 0 → cls ∘ s = π) (b : ∀ s, N' s ≠ 0 → cls ∘ s = π') (h : π 1 ≠ π' 0) : dbl (mps N) * dbl (mps N') = 0 := …  -- left out, as it's much like another proof

theorem gates_ok : gates.OK tables := by
  have e π := gate_devs.2.1 ▸ facts.claims.e.hs π
  --> e : ∀ (π : Pat), nrm (only π (gates.Θ - gates.A)) ≤ given f_e (enc π)
  have le {x k π} (h : x ≤ tabb k (enc π)) : x ≤ tables.b k π := h.trans (le_abs_self _)
  have pos c : 0 < omega c := ite_pos one_pos (Real.exp_pos _)
  have split {N} (h : gates.Side N) π : ∃ x, only π (N - Vac) = only π (gate t_dA) + x ∧ nrm x ≤ given f_e (enc π) := by
    rw [gate_devs.1]
    --> ⊢ ∃ x, only π (N - Vac) = only π (gates.A - Vac) + x ∧ nrm x ≤ given f_e (enc π)
    obtain rfl | rfl := h
    --> ⊢ ∃ x, only π (gates.A - Vac) = only π (gates.A - Vac) + x ∧ nrm x ≤ given f_e (enc π)
    exacts [⟨0, by simp, by simpa using (nrm_nonneg _).trans (e π)⟩, ⟨_, by simp [only_sub], e π⟩]
  refine ⟨tables_ok, fun π z a b c => ?_, fun π z a b c => ?_, funext fun π => congrArg (|bside ·|) (enc_flip π), fun π => (congrArg (|bdefect ·|) (enc_flip π)).ge, fun N h π => le ?_,
    fun π => (gate_devs.2.2.1 ▸ facts.claims.dD.op π).mono (le le_rfl), fun π => (gate_devs.2.2.2 ▸ facts.claims.dG.op π).mono ((le_div_iff₀ (by norm_num)).2 (le le_rfl)), fun N N' a b π x y => ?_, le ?_⟩
  --> π : Pat;  z : π ≠ 0;  a : π 0 = 0;  b : π 1 = 0;  c : π 2 = π 3  ⊢ tables.b 1 π = 1
  iterate 2 refine (Nat.abs_cast _).trans (Nat.cast_eq_one.2 ?_); revert π; decide
  --> N : Gate St;  h : gates.Side N;  π : Pat  ⊢ nrm (only π (N - Vac)) ≤ tabb 2 (enc π)
  · obtain ⟨x, s, l⟩ := split h π
    --> x : (Fin 4 → St) → ℝ;  s : only π (N - Vac) = only π (gate t_dA) + x;  l : nrm x ≤ given f_e (enc π)
    grw [s, nrm_add, l, facts.claims.dA.hs]
    --> ⊢ given f_dA (enc π) + given f_e (enc π) ≤ tabb 2 (enc π)
    exact le_max_left ..
  --> N N' : Gate St;  a : gates.Side N;  b : gates.Side N';  π x y : Pat
  --> ⊢ BlockLe (piece x N) (only π (gates.Θ - gates.A)) (piece y N') (nz (tables.b 2) x * tables.b 7 π * nz (tables.b 2) y)
  · have p {N f t} (h : gates.Side N) π (i : Fin 2) (c : Claimed f t 4 (i + 1) 0 4) (d : Lin 2 t t_A t_vac) (l : (given f (enc π) + given f_e (enc π)) / omega (dg (enc π) i) ≤ tabb 2 (enc π)) :
        FaceLe (fun s => if i = 0 then mps (piece π N) s else (mps (piece π N) s)ᵀ) (nz (tables.b 2) π * omega (dg (enc π) i)) := by
      have hs {x : Gate St} {c} (h : nrm x ≤ c) : FaceLe (fun s => if i = 0 then mps x s else (mps x s)ᵀ) c := by
        refine Sch.op_iff.1 ((Sch.hs_iff.2 ((nrm_le.1 h).imp_right (Eq.trans_le (.trans ?_ (sum_mps x))))).mono (Nat.zero_le _) le_rfl)
        --> ⊢ ∑ i_1, ∑ j, of (fun a b => … b.1 a b.2) i_1 j ^ 2 = ∑ s, ∑ p, mps x s p.1 p.2 ^ 2
        split_ifs
        --> h✝ : i = 0
        --> ⊢ ∑ x_1, ∑ x_2, of (fun a b => (fun s => mps x s) b.1 a b.2) x_1 x_2 ^ 2 = ∑ s, ∑ p, mps x s p.1 p.2 ^ 2
        exacts [by resum (a, s, b) (s, a, b); rfl, by resum (b, s, a) (s, a, b); /-> h✝ : ¬i = 0;  x✝ : St × (St × St) × St;  b : St;  s : St × St;  a : St  ⊢ of (fun a b => (mps x b.1)ᵀ a b.2) b (s, a) ^ 2 = mps x s a b ^ 2 -/ rfl]
      by_cases z : π = 0
      --> z : π = 0
      · exact hs (by simp [piece, nz, z, omega, nrm, Vac, enc_zero.2, dg])
      --> z : ¬π = 0
      obtain ⟨x, s, b⟩ := split h π
      --> x : (Fin 4 → St) → ℝ;  s : only π (N - Vac) = only π (gate t_dA) + x;  b : nrm x ≤ given f_e (enc π)
      rw [piece, nz, if_neg z, if_neg z, ← only_dev z, s, show gate t_dA = gate t by ext; /-> x✝ : Fin 4 → St  ⊢ gate t_dA x✝ = gate t x✝ -/ simp only [gate, d.sub, facts.main.dA.sub]]
      --> ⊢ FaceLe (fun s => if i = 0 then mps (only π (gate t) + x) s else (mps (only π (gate t) + x) s)ᵀ) (tables.b 2 π * omega (dg (enc π) ↑i))
      refine OpLe.mono (Sch.op_iff.1 (((Sch.op_iff.2 (c.face i π)).add (Sch.op_iff.2 (hs b))).congr fun _ _ => ?_)) ((div_le_iff₀ (pos _)).1 (le l))
      --> x✝¹ : St;  x✝ : (St × St) × St
      --> ⊢ of (fun a b => … b.1 a b.2) x✝¹ x✝ = ((of fun a b => (fun s => if i = 0 then mps (only π (gate t)) s else (mps (only π (gate t)) s)ᵀ) b.1 a b.2) + of fun a b => (fun s => if i = 0 then mps x s else (mps x s)ᵀ) b.1 a b.2) x✝¹ x✝
      split_ifs <;> rfl
    have o s (h : only π (gates.Θ - gates.A) s ≠ 0) := (ite_ne_right_iff.1 h).1
    --> o : ∀ (s : Fin 4 → St), only π (gates.Θ - gates.A) s ≠ 0 → cls ∘ s = π
    unfold BlockLe
    --> ⊢ ‖dbl (mps (piece x N)) * dbl (mps (only π (gates.Θ - gates.A))) * dbl (mps (piece y N'))‖ ≤ … ^ 2
    obtain l | l := ne_or_eq (x 1) (π 0)
    --> l : x 1 ≠ π 0
    · rw [mps_apart (fun _ => piece_ne) o l, Matrix.zero_mul, norm_zero]; /-> ⊢ 0 ≤ (nz (tables.b 2) x * tables.b 7 π * nz (tables.b 2) y) ^ 2 -/ exact sq_nonneg _
    --> l : x 1 = π 0
    obtain r | r := ne_or_eq (π 1) (y 0)
    --> r : π 1 ≠ y 0
    · rw [mul_assoc, mps_apart o (fun _ => piece_ne) r, Matrix.mul_zero, norm_zero]; exact sq_nonneg _
    --> r : π 1 = y 0
    have a := p a x 1 facts.claims.dR facts.main.dR (le_max_of_le_right (le_max_right ..)); have b := p b y 0 facts.claims.dL facts.main.dL (le_max_of_le_right (le_max_left ..))
    --> a : FaceLe (fun s => if 1 = 0 then mps (piece x N) s else (mps (piece x N) s)ᵀ) (nz (tables.b 2) x * omega (dg (enc x) ↑1))
    --> b : FaceLe (fun s => if 0 = 0 then mps (piece y N') s else (mps (piece y N') s)ᵀ) (nz (tables.b 2) y * omega (dg (enc y) ↑0))
    refine le_trans (blockLe a (e π) b) (pow_le_pow_left₀ (mul_nonneg (mul_nonneg a.1 ((nrm_nonneg _).trans (e π))) b.1) ?_ _)
    --> ⊢ nz (tables.b 2) x * omega (dg (enc x) ↑1) * given f_e (enc π) * (nz (tables.b 2) y * omega (dg (enc y) ↑0)) ≤ nz (tables.b 2) x * tables.b 7 π * nz (tables.b 2) y
    refine le_trans (le_of_eq ?_) (mul_le_mul_of_nonneg_right (mul_le_mul_of_nonneg_left (le (x := bdefect (enc π)) le_rfl) nz_nonneg) nz_nonneg)
    --> ⊢ … = nz (tables.b 2) x * bdefect (enc π) * nz (tables.b 2) y
    simp [bdefect, show ∀ π, dg (enc π) 0 = π 0 ∧ dg (enc π) 1 = π 1 from fun π => ⟨dg_enc π 0, dg_enc π 1⟩, l, r]
    --> ⊢ nz (tables.b 2) x * omega ↑(π 0) * given f_e (enc π) * (nz (tables.b 2) y * omega ↑(y 0)) = nz (tables.b 2) x * (given f_e (enc π) * (omega ↑(π 0) * omega ↑(y 0))) * nz (tables.b 2) y
    ring
  --> ⊢ |(gates.Θ - gates.A) fun x => vac| ≤ tabb 7 (enc 0)
  · simpa [only, cls_comp_zero, tables, tabb, bdefect, enc_zero.2, dg, omega] using (abs_le_nrm _ fun _ => vac).trans (e 0)

theorem _root_.Numerics.Claimed.abs {f t} (h : Claimed f t 0 0 12 0) : |ev t []| ≤ given f 0 := (abs_le_nrm _ ()).trans (h.nrm (fun _ => []) (fun _ => ()) (by simp))
theorem ring_rate {T v w P B wv nu Tv r wT l s a b c d e fB fv fw fn fS fr fl : ℕ} (eP : Con a P v 8451 w 21555) (eB : Lin 2 B T P) (ewv : Con b wv v 8451 w 8451) (en : Lin 2 nu wv t_one)
    (eTv : Con c Tv T 88285446 v 21555) (er : Lin 2 r Tv v) (ewT : Con d wT T 34624566 w 21555) (el : Lin 2 l wT w) (es : Con e s w 8451 r 8451)
    (hB : Claimed fB B 6 0 12 0) (hv : Claimed fv v 3 0 12 0) (hw : Claimed fw w 3 0 12 0) (hn : Claimed fn nu 0 0 12 0) (hr : Claimed fr r 3 0 12 0) (hl : Claimed fl l 3 0 12 0)
    (hs : Claimed fS s 0 0 12 0) (h : RingOK fB fn fS fr fl fv fw) : Rate (fun L => trace (mat3 T ^ L)) (ev s []) (second fB fn fS fr fl) := by
  have n {f t} (h : Claimed f t 3 0 12 0) : nrm (vec3 t) ≤ given f 0 := h.nrm (fun a : St × St × St => [a.1, a.2.1, a.2.2]) fun σ => (σ 0, σ 1, σ 2)
  have e : ev s [] = vec3 w ⬝ᵥ vec3 r := by unfold_terms [es.ev, vec3, dotProduct]
  refine e ▸ eigen (T := mat3 T) (B := mat3 B) ?_ ?_ ?_ ?_ ((n hv).trans h.norms.2.1) ((n hw).trans h.norms.2.2) (le_max_of_le_left ?_) (le_max_of_le_right (e ▸ hs.abs)) (n hr) (n hl) h.norms.1 (h.small.trans (by norm_num))
  --> ⊢ mat3 B = mat3 T - vecMulVec (vec3 v) (vec3 w)
  iterate 3 ext; unfold_terms [mat3, vec3, vecMulVec, mulVec, vecMul, dotProduct, eB.sub, eP.ev, er.sub, eTv.ev, el.sub, ewT.ev]; try simp only [mul_comm]
  --> ⊢ ‖mat3 B‖ ≤ given fB 0
  · exact (frob _).trans_le (hB.nrm (fun a : (St × St × St) × St × St × St => [a.1.1, a.1.2.1, a.1.2.2, a.2.1, a.2.2.1, a.2.2.2]) fun σ => ((σ 0, σ 1, σ 2), σ 3, σ 4, σ 5))
  --> ⊢ |vec3 w ⬝ᵥ vec3 v - 1| ≤ given fn 0
  · refine hn.abs.trans' ?_
    --> ⊢ |vec3 w ⬝ᵥ vec3 v - 1| ≤ |ev nu []|
    unfold_terms [vec3, dotProduct, en.sub, ewv.ev, facts.consts.one.1.ev, facts.consts.one, mul_comm (ev w _)]

theorem bracket : lowb ≤ value ∧ value ≤ upb := by
  have m := facts.main; have c := facts.claims; have r := facts.result
  --> m : Main 0;  c : Claims 0;  r : Result 10
  have v := abs_le.1 (value_near tower gates_ok (D := drift) (r.defect · · |>.get (by norm_num [drift])) (ring_rate m.P0 m.B0 m.wv0 m.nu0 m.Tv0 m.r0 m.wT0 m.l0 m.s0 c.B0 c.v0 c.w0 c.nu0 c.r0 c.l0 c.s0 r.rings.1)
    (ring_rate m.P1 m.B1 m.wv1 m.nu1 m.Tv1 m.r1 m.wT1 m.l1 m.s1 c.B1 c.v1 c.w1 c.nu1 c.r1 c.l1 c.s1 r.rings.2) gates_spec)
  have e := abs_le.1 c.err.abs
  --> e : -given f_err 0 ≤ ev t_err [] ∧ ev t_err [] ≤ given f_err 0
  have b := And.intro r.low r.up
  --> b : lowb ≤ centre - width_ ∧ centre + width_ ≤ upb
  simp only [m.err.sub, m.ds.sub, facts.consts.kap.ev, centre, width_, Tables.total, show (tables.z : ℝ) = rate from rfl, lcosh, ya, yb, Real.cosh_eq, Real.log_pow, Nat.cast_ofNat] at e b v
  --> e : -given f_err 0 ≤ ev t_s1 [] - ev t_s0 [] - sval t_kap ∧ ev t_s1 [] - ev t_s0 [] - sval t_kap ≤ given f_err 0
  constructor <;> linarith only [e, b, v]

end
end Kag

end

theorem main : Facts → Lower (2.83634239316392584830231) :=
  fun h => (@Kag.bracket ⟨h⟩).1
```

## Numerical facts for the upper bound

The proof assumes some finite numerical facts, as the proposition `Facts`, with their definitions in the namespace `Numerics`. They were checked in ball arithmetic by a generated program, which isn't shown.

## Proof for the upper bound

What is the same as in the lower bound's proof, or nearly so, is left out.

```lean
-- Left out here: 1863 repetitive declarations («_aux_Proof___elabRules_command#trim__1», impMap, allMap, …, bracket).

theorem main : Facts → Upper (2.83634239344032407191121) :=
  fun h => (@Kag.bracket ⟨h⟩).2
```
